# AlBH₂O in a plasma: bounds proved in Lean

## Problem

I want rigorous lower and upper bounds on the ground-state energy of the molecule AlBH₂O (SMILES O[B]=[AlH]) in a plasma, in hartree. Between every two charges, 1/r becomes exp(−μr)/r, as in Debye's theory, with μ = 0.16 per bohr. Otherwise the Hamiltonian is the nonrelativistic Coulomb one, with fixed point nuclei, and the energy includes their repulsion. The Lean file below gives their positions in bohr.

## Result

The exact value is between -325.651154 and -321.05843. The bounds differ by 1.4% of the size of the lower one.

## The claim in Lean 4

```lean
import Mathlib

open MeasureTheory

abbrev Space := EuclideanSpace ℝ (Fin 3)

/-- `N` quantum particles: their masses, their potential energy, and a condition on their wave function. -/
structure Particles (N : ℕ) where
  mass : Fin N → ℝ
  potential : (Fin N → Space) → ℝ
  Allowed : ((Fin N → Space) → ℝ) → Prop

def Particles.IsState {N : ℕ} (S : Particles N) (ψ : (Fin N → Space) → ℝ) : Prop :=
  ContDiff ℝ (⊤ : ℕ∞) ψ ∧ HasCompactSupport ψ ∧ S.Allowed ψ ∧ ∫ x, ψ x ^ 2 = 1

noncomputable def kinetic {N : ℕ} (mass : Fin N → ℝ) (ψ : (Fin N → Space) → ℝ)
    (x : Fin N → Space) : ℝ :=
  ∑ i, ∑ k, fderiv ℝ ψ x (Pi.single i (EuclideanSpace.single k 1)) ^ 2 / (2 * mass i)

noncomputable def Particles.energy {N : ℕ} (S : Particles N) (ψ : (Fin N → Space) → ℝ) : ℝ :=
  ∫ x, (kinetic S.mass ψ x + S.potential x * ψ x ^ 2)

noncomputable def Particles.groundEnergy {N : ℕ} (S : Particles N) : ℝ :=
  sInf (S.energy '' {ψ | S.IsState ψ})

/-- The Pauli principle for electrons, of which the first `up` have spin up and the rest spin down. -/
def Pauli {N : ℕ} (up : ℕ) (ψ : (Fin N → Space) → ℝ) : Prop :=
  ∀ i j : Fin N, i ≠ j → (i.val < up ↔ j.val < up) → ∀ x, ψ (x ∘ Equiv.swap i j) = -ψ x

/-- The Coulomb energy of electrons at `x`, among nuclei given as (charge, position). -/
noncomputable def coulomb {N : ℕ} (nuclei : List (ℝ × Space)) (x : Fin N → Space) : ℝ :=
  ∑ i, ((∑ j ∈ Finset.Iio i, 1 / ‖x i - x j‖) - (nuclei.map fun n => n.1 / ‖x i - n.2‖).sum)

/-- The Coulomb repulsion of the nuclei, with each pair counted once. -/
noncomputable def nuclearRepulsion : List (ℝ × Space) → ℝ
  | [] => 0
  | n :: rest => (rest.map fun m => n.1 * m.1 / ‖n.2 - m.2‖).sum + nuclearRepulsion rest

/-- `N` electrons, `up` of them with spin up, among fixed nuclei. -/
noncomputable def molecule (N up : ℕ) (nuclei : List (ℝ × Space)) : Particles N where
  mass _ := 1
  potential x := coulomb nuclei x + nuclearRepulsion nuclei
  Allowed := Pauli up

/-- The same particles, with a further condition on their wave function. -/
def Particles.restrict {N : ℕ} (S : Particles N) (P : ((Fin N → Space) → ℝ) → Prop) : Particles N :=
  { S with Allowed := fun ψ => S.Allowed ψ ∧ P ψ }

/-- The same particles, with `V` added to their potential energy. -/
def Particles.perturb {N : ℕ} (S : Particles N) (V : (Fin N → Space) → ℝ) : Particles N :=
  { S with potential := fun x => S.potential x + V x }

/-- The energy levels, by the min-max principle. They are counted from 0, with multiplicity. -/
noncomputable def Particles.level {N : ℕ} (S : Particles N) (k : ℕ) : ℝ :=
  sInf {E | ∃ ψ : Fin (k + 1) → (Fin N → Space) → ℝ, ∀ c : Fin (k + 1) → ℝ, ∑ a, c a ^ 2 = 1 →
    S.IsState (∑ a, c a • ψ a) ∧ S.energy (∑ a, c a • ψ a) ≤ E}

noncomputable def mean {N : ℕ} (f ψ : (Fin N → Space) → ℝ) : ℝ :=
  ∫ x, f x * ψ x ^ 2

/-- The value of `A` in the ground state, or its least value if there are several: the lower limit of
`A ψ` as the energy of `ψ` tends to the lowest. -/
noncomputable def Particles.groundValue {N : ℕ} (S : Particles N) (A : ((Fin N → Space) → ℝ) → ℝ) : ℝ :=
  sSup {a | ∃ ε > 0, ∀ ψ, S.IsState ψ → S.energy ψ ≤ S.groundEnergy + ε → a ≤ A ψ}

/-- The repulsion of the nuclei, if two unit charges a distance `r` apart have the energy `v r`. -/
noncomputable def screenedRepulsion (v : ℝ → ℝ) : List (ℝ × Space) → ℝ
  | [] => 0
  | n :: rest => (rest.map fun m => n.1 * m.1 * v ‖n.2 - m.2‖).sum + screenedRepulsion v rest

/-- `molecule`, with `v r` in place of every `1 / r`. -/
noncomputable def screened (v : ℝ → ℝ) (N up : ℕ) (nuclei : List (ℝ × Space)) : Particles N where
  mass _ := 1
  potential x := screenedRepulsion v nuclei +
    ∑ i, ((∑ j ∈ Finset.Iio i, v ‖x i - x j‖) - (nuclei.map fun n => n.1 * v ‖x i - n.2‖).sum)
  Allowed := Pauli up

noncomputable def nuclei : List (ℝ × Space) :=
  [(8, !₂[0.179, -0.01, 3.606]), (5, !₂[0.05, -0.217, 1.123]), (13, !₂[-0.012, 0.238, -2.643]),
   (1, !₂[-1.415, 0.085, 4.515]), (1, !₂[-0.113, -2.019, -4.617])]

noncomputable def quantity : ℝ :=
  (screened (fun r => Real.exp (-0.16 * r) / r) 28 14 nuclei).groundEnergy

def Claim (bound : ℝ) : Prop :=
  bound ≤ quantity
```

## Numerical facts

These assertions were checked in ball arithmetic. The proof assumes them, as the proposition `Facts` about exact real numbers, with their definitions in the namespace `Numerics`. A body of `...` stands for an array in the certificate.

```python
# Left out here: 89 repetitive lines, which define qm_gauss_derivative, qm_gauss_coefficient, qm_boys_down, qm_hermite_coulomb, qm_expansion, qm_product, qm_overlap, qm_slopes, qm_triple, qm_cell, qm_below_gaussian, qm_below_shell and more.

def gsq(a: Real, r: Real) -> Real:
    return exp(-a * r ** 2)

def nucZ(a: Nat) -> Real:
    return real(8) if a == 0 else real(5) if a == 1 else real(13) if a == 2 else real(1)

@table(5, 3)
def nucX(a: Nat, k: Nat) -> Real:
    return ((0.179 if k == 0 else -0.01 if k == 1 else 3.606) if a == 0 else
        (0.05 if k == 0 else -0.217 if k == 1 else 1.123) if a == 1 else
        (-0.012 if k == 0 else 0.238 if k == 1 else -2.643) if a == 2 else
        (-1.415 if k == 0 else 0.085 if k == 1 else 4.515) if a == 3 else
        (-0.113 if k == 0 else -2.019 if k == 1 else -4.617))

def nucD(a: Nat, b: Nat) -> Real:
    return sqrt(sum((nucX(a, k) - nucX(b, k)) ** 2 for k in range(3)))

def yuk(r: Real) -> Real:
    return exp(-0.16 * r) / r

nucE = sum(nucZ(a) * nucZ(b) * yuk(nucD(a, b)) for a in range(5) for b in range(a))

# The tangent, in r^2, of the screened potential at r.
def yukTan(r: Real, x: Real) -> Real:
    return yuk(r) * (1 - (0.08 / r + 1 / (2 * r ** 2)) * (x ** 2 - r ** 2))

# Gaussian sums above (with a Hardy term) and below the screened potential.
def ykN() -> Nat: ...
def ykC(j: Nat) -> Real: ...
def ykA(j: Nat) -> Real: ...
def ykH() -> Real: ...
def ykD() -> Real: ...
def ykS() -> Real: ...
def ykM() -> Nat: ...
def ykStep() -> Real: ...

def ykR(i: Nat) -> Real:
    return ykH() * exp(i * ykStep())

@table(ykM() + 1)
def ykV(i: Nat) -> Real:
    r = ykR(i)
    return sum(ykC(j) * gsq(ykA(j), r) for j in range(ykN()))

def ykW(i: Nat) -> Real:
    r = ykR(i)
    return sum(ykC(j) * ykA(j) * gsq(ykA(j), r) for j in range(ykN()))

assert all(0 <= ykC(j) and 0 <= ykA(j) for j in range(ykN()))
assert 0 < ykH() and 0 < ykD() and 0 < ykS()
assert yuk(ykR(ykM())) <= ykD() and ykS() * ykV(ykM()) <= ykD() and ykS() * sum(ykC(j) for j in range(ykN())) <= yuk(ykH())
assert all(yuk(ykR(i)) <= ykV(i) + ykH() / ykR(i + 1) ** 2 + ykD()
    and yuk(ykR(i + 1)) <= ykV(i) - ykW(i) * (ykR(i + 1) ** 2 - ykR(i) ** 2) + ykH() / ykR(i + 1) ** 2 + ykD()
    and ykS() * ykV(i) <= yuk(ykR(i)) + ykD()
    and ykS() * ykV(i + 1) <= yukTan(ykR(i), ykR(i + 1)) + ykD() for i in range(ykM()))

# Homogeneous polynomials (the solid harmonics), as lists of monomials.
def hN() -> Nat: ...
def hL(m: Nat) -> Nat: ...
def hT(m: Nat) -> Nat: ...
def hP(m: Nat, t: Nat, k: Nat) -> Nat: ...
def hCd(m: Nat, t: Nat, k: Nat) -> Real: ...

@table(hN(), 6)
def hC(m: Nat, t: Nat) -> Real:
    return hCd(m, t, 0) + hCd(m, t, 1) + hCd(m, t, 2)

# The screened potential is at most 1 / r - (Gaussians) + uDel().
def uKN() -> Nat: ...
def uKC(j: Nat) -> Real: ...
def uKA(j: Nat) -> Real: ...
def uDel() -> Real: ...
def uGM() -> Nat: ...
def uG0() -> Real: ...
def uGS() -> Real: ...
@table(uGM() + 1)
def uGR(i: Nat) -> Real:
    return uG0() * exp(i * uGS())
def uGauss(r: Real) -> Real:
    return sum(uKC(j) * gsq(uKA(j), r) for j in range(uKN()))
assert all(0 <= uKC(j) and 0 <= uKA(j) for j in range(uKN()))
assert 0 < uGM() and 0 < uG0() and uGauss(0) - uDel() <= 1 / uG0() - yuk(uG0()) and uGauss(uGR(uGM())) <= uDel()
assert all(uGauss(uGR(i)) - uDel() <= 1 / uGR(i + 1) - yuk(uGR(i + 1)) for i in range(uGM()))

# Shells, primitives, contracted functions, shell pairs and Hermite Gaussians.
def uNP() -> Nat: ...
def uNA() -> Nat: ...
def uNSP() -> Nat: ...
def uNH() -> Nat: ...
def uAt(s: Nat) -> Nat: ...
def uExd(s: Nat) -> Real: ...
def uPS(i: Nat) -> Nat: ...
def uPW(i: Nat, k: Nat) -> Nat: ...
def uAL(a: Nat) -> Nat: ...
def uAI(a: Nat, t: Nat) -> Nat: ...
def uAC(a: Nat, t: Nat) -> Real: ...
def uSa(x: Nat) -> Nat: ...
def uSb(x: Nat) -> Nat: ...
def uHS(h: Nat) -> Nat: ...
def uHT(h: Nat, k: Nat) -> Nat: ...
def uTri(a: Nat, b: Nat) -> Nat: ...
def uTrA(x: Nat) -> Nat: ...
def uTrB(x: Nat) -> Nat: ...
def uDL(x: Nat) -> Nat: ...
def uDH(x: Nat, k: Nat) -> Nat: ...
def uDMax() -> Nat: ...
def uV() -> Nat: ...
uM = 14 + uV()
uMM = uM * (uM + 1) // 2
uAA = uNA() * (uNA() + 1) // 2
def uEx(s: Nat) -> Real:
    return uExd(s) if 0 < uExd(s) else 1
assert uM <= uNA() and all(uTri(a, b) < uAA and uTrA(uTri(a, b)) == max(a, b) and uTrB(uTri(a, b)) == min(a, b)
    for a in range(uNA()) for b in range(uNA()))
@table(uNSP())
def uP(x: Nat) -> Real:
    return uEx(uSa(x)) + uEx(uSb(x))
@table(uNSP(), 3)
def uPX(x: Nat, k: Nat) -> Real:
    return (uEx(uSa(x)) * nucX(uAt(uSa(x)), k) + uEx(uSb(x)) * nucX(uAt(uSb(x)), k)) / uP(x)
@table(uNP(), uNP(), 3, 7)
def uE(i: Nat, j: Nat, k: Nat, t: Nat) -> Real:
    return qm_product(uEx(uPS(i)), nucX(uAt(uPS(i)), k), uPW(i, k), uEx(uPS(j)), nucX(uAt(uPS(j)), k), uPW(j, k), t)
def uIs(h: Nat, i: Nat, j: Nat, t: Nat, u: Nat, v: Nat) -> Nat:
    return 1 if uHT(h, 0) == t and uHT(h, 1) == u and uHT(h, 2) == v and uSa(uHS(h)) == uPS(i) and uSb(uHS(h)) == uPS(j) else 0
def uHi(x: Nat, m: Nat, n: Nat) -> Nat:
    return max(uAI(uTrA(x), m), uAI(uTrB(x), n))
def uLo(x: Nat, m: Nat, n: Nat) -> Nat:
    return min(uAI(uTrA(x), m), uAI(uTrB(x), n))
def uOnce(x: Nat, i: Nat, j: Nat, t: Nat, u: Nat, v: Nat) -> Nat:
    return sum(uIs(uDH(x, k), i, j, t, u, v) for k in range(uDL(x)))
assert all(uOnce(x, uHi(x, m, n), uLo(x, m, n), t, u, v) == 1 for x in range(uAA) for m in range(uAL(uTrA(x))) for n in range(uAL(uTrB(x)))
    for t in range(uPW(uHi(x, m, n), 0) + uPW(uLo(x, m, n), 0) + 1) for u in range(uPW(uHi(x, m, n), 1) + uPW(uLo(x, m, n), 1) + 1)
    for v in range(uPW(uHi(x, m, n), 2) + uPW(uLo(x, m, n), 2) + 1))
def uD1(h: Nat, i: Nat, j: Nat) -> Real:
    return sum(uE(i, j, 0, t) * sum(uE(i, j, 1, u) * sum(uE(i, j, 2, v) * uIs(h, i, j, t, u, v)
        for v in range(uPW(i, 2) + uPW(j, 2) + 1)) for u in range(uPW(i, 1) + uPW(j, 1) + 1)) for t in range(uPW(i, 0) + uPW(j, 0) + 1))
@table(uAA, uDMax())
def uD(x: Nat, k: Nat) -> Real:
    return sum(uAC(uTrA(x), m) * sum(uAC(uTrB(x), n) * uD1(uDH(x, k), uHi(x, m, n), uLo(x, m, n))
        for n in range(uAL(uTrB(x)))) for m in range(uAL(uTrA(x)))) if k < uDL(x) else 0

# Two-electron integrals over Hermite Gaussians. The tables are caches, with a direct formula behind each.
def uSL(x: Nat) -> Nat: ...
def uLmax() -> Nat: ...
@table(uNSP(), uNSP(), 3)
def uDX(x: Nat, y: Nat, k: Nat) -> Real:
    return uPX(x, k) - uPX(y, k)
def uD2(x: Nat, y: Nat) -> Real:
    return uDX(x, y, 0) ** 2 + uDX(x, y, 1) ** 2 + uDX(x, y, 2) ** 2
def uXi(p: Real, q: Real) -> Real:
    return p * q / (p + q)
@table(uNSP(), uNSP())
def uBoys(x: Nat, y: Nat) -> Real:
    return boys(uSL(x) + uSL(y), uXi(uP(x), uP(y)) * uD2(x, y)) if y <= x else 0
def uFG(p: Real, a: Real, d: Real, n: Nat) -> Real:
    z = uXi(p, a)
    return sqrt(pi / (p + a)) ** 3 * ((-2 * z) ** n * exp(-z * d))
def uFB(x: Nat, y: Nat, n: Nat, b: Real) -> Real:
    p = uXi(uP(x), uP(y))
    d = uD2(x, y)
    r = sqrt(pi / (uP(x) + uP(y)))
    return 2 * pi ** 2 * r / (uP(x) * uP(y)) * ((-2 * p) ** n * b) - r ** 3 * sum(uKC(j) * uFG(p, uKA(j), d, n) for j in range(uKN()))
def uFd(x: Nat, y: Nat, n: Nat) -> Real:
    s = uXi(uP(x), uP(y)) * uD2(x, y)
    return uFB(x, y, n, qm_boys_down(n, uSL(x) + uSL(y) - n, s, exp(-s), uBoys(x, y)))
@table(uNSP(), uNSP(), uLmax() + 1)
def uFt(x: Nat, y: Nat, n: Nat) -> Real:
    return uFd(x, y, n) if y <= x and n <= uSL(x) + uSL(y) else 0
def uF(x: Nat, y: Nat, n: Nat) -> Real:
    return (uFt(x, y, n) if y <= x else uFt(y, x, n)) if n <= uSL(x) + uSL(y) else uFB(x, y, n, boys(n, uXi(uP(x), uP(y)) * uD2(x, y)))
def uRz(x: Nat, y: Nat, n: Nat, v: Nat) -> Real:
    return uF(x, y, n) if v == 0 else uDX(x, y, 2) * uRz(x, y, n + 1, v - 1) if v == 1 else \
        uDX(x, y, 2) * uRz(x, y, n + 1, v - 1) + (v - 1) * uRz(x, y, n + 1, v - 2)
def uRy(x: Nat, y: Nat, n: Nat, u: Nat, v: Nat) -> Real:
    return uRz(x, y, n, v) if u == 0 else uDX(x, y, 1) * uRy(x, y, n + 1, u - 1, v) if u == 1 else \
        uDX(x, y, 1) * uRy(x, y, n + 1, u - 1, v) + (u - 1) * uRy(x, y, n + 1, u - 2, v)
def uRx(x: Nat, y: Nat, n: Nat, t: Nat, u: Nat, v: Nat) -> Real:
    return uRy(x, y, n, u, v) if t == 0 else uDX(x, y, 0) * uRx(x, y, n + 1, t - 1, u, v) if t == 1 else \
        uDX(x, y, 0) * uRx(x, y, n + 1, t - 1, u, v) + (t - 1) * uRx(x, y, n + 1, t - 2, u, v)
def uRow(y: Nat) -> Nat: ...
def uCol(L: Nat, x: Nat) -> Nat: ...
def uColX(L: Nat, k: Nat) -> Nat: ...
def uCode(t: Nat, u: Nat, v: Nat) -> Nat: ...
def uUncode(c: Nat) -> Nat: ...
def uFind(n: Nat, step: Nat, y: Nat, i: Nat) -> Nat:
    return y if n == 0 else uFind(n - 1, step // 2, y + step if uRow(y + step) <= i else y, i)
def uKey(i: Nat) -> Nat:
    y = uFind(12, 2048, 0, i)
    x = uColX(uSL(y), i - uRow(y))
    return (x * 4096 + y) * 4096 + uUncode(i - uRow(y) - uCol(uSL(y), x))
def uRt(i: Nat) -> Real:
    k = uKey(i)
    return uRx(k // 16777216, k // 4096 % 4096, 0, k // 256 % 16, k // 16 % 16, k % 16)
def uR(x: Nat, y: Nat, t: Nat, u: Nat, v: Nat) -> Real:
    i = uRow(y) + uCol(uSL(y), x) + uCode(t, u, v)
    k = uKey(i)
    return uRt(i) if k // 16777216 == x and k // 4096 % 4096 == y and k // 256 % 16 == t and k // 16 % 16 == u and k % 16 == v else uRx(x, y, 0, t, u, v)
def uRh(g: Nat, y: Nat, t: Nat, u: Nat, v: Nat) -> Real:
    return uR(uHS(g), y, uHT(g, 0) + t, uHT(g, 1) + u, uHT(g, 2) + v)
@table(uNH())
def uSign(h: Nat) -> Real:
    return (-1) ** (uHT(h, 0) + uHT(h, 1) + uHT(h, 2))
def uHalf(h: Nat, x: Nat) -> Real:
    y = uHS(h)
    t = uHT(h, 0)
    u = uHT(h, 1)
    v = uHT(h, 2)
    return uSign(h) * sum(uD(x, k) * uRh(uDH(x, k), y, t, u, v) for k in range(uDL(x)))
def uAO(y: Nat, x: Nat) -> Real:
    return sum(uD(y, k) * uHalf(uDH(y, k), x) for k in range(uDL(y))) if uDL(y) <= uDL(x) else 0
def uI0(y: Nat, x: Nat) -> Real:
    return uAO(y, x) if uDL(y) <= uDL(x) else uAO(x, y)

# The orbitals: sparse combinations, and then Gram-Schmidt.
def uLen1(p: Nat) -> Nat: ...
def uIdd(p: Nat, t: Nat) -> Nat: ...
def uCo1(p: Nat, t: Nat) -> Real: ...
@table(uM, uNA())
def uId1(p: Nat, t: Nat) -> Nat:
    return min(uIdd(p, t), uNA() - 1)
def uS1(i: Nat, j: Nat, k: Nat) -> Real:
    return qm_overlap(uEx(uPS(i)), nucX(uAt(uPS(i)), k), uPW(i, k), uEx(uPS(j)), nucX(uAt(uPS(j)), k), uPW(j, k))
def uT1(i: Nat, j: Nat, k: Nat) -> Real:
    return qm_slopes(uEx(uPS(i)), nucX(uAt(uPS(i)), k), uPW(i, k), uEx(uPS(j)), nucX(uAt(uPS(j)), k), uPW(j, k))
def uPrim(q: Nat, i: Nat, j: Nat) -> Real:
    return prod(uS1(i, j, k) for k in range(3)) if q == 0 else \
        sum(prod(uT1(i, j, m) if m == k else uS1(i, j, m) for m in range(3)) / 2 for k in range(3))
def uHG(h: Nat, z: Real, a: Nat) -> Real:
    return prod(qm_gauss_derivative(uHT(h, k), z, uPX(uHS(h), k) - nucX(a, k)) for k in range(3)) * exp(-z * sum((uPX(uHS(h), k) - nucX(a, k)) ** 2 for k in range(3)))
@table(uNH())
def uHV(h: Nat) -> Real:
    return sum(-(nucZ(a) * ykS()) * sum(ykC(j) * (sqrt(pi / (uP(uHS(h)) + ykA(j))) ** 3 * uHG(h, uXi(uP(uHS(h)), ykA(j)), a))
        for j in range(ykN())) for a in range(5))
@table(2, uNA(), uNA())
def uO0(q: Nat, a: Nat, b: Nat) -> Real:
    return sum(uAC(a, m) * sum(uAC(b, n) * uPrim(q, uAI(a, m), uAI(b, n)) for n in range(uAL(b))) for m in range(uAL(a))) + (
        0 if q == 0 else sum(uD(uTri(a, b), k) * uHV(uDH(uTri(a, b), k)) for k in range(uDL(uTri(a, b)))))
@table(2, uM, uM)
def uO1(q: Nat, a: Nat, b: Nat) -> Real:
    return sum(uCo1(a, m) * sum(uCo1(b, n) * uO0(q, uId1(a, m), uId1(b, n)) for n in range(uLen1(b))) for m in range(uLen1(a)))
@table(uM, uM)
def uW(i: Nat, j: Nat) -> Real:
    return uO1(0, j, i) - sum(uW(k, j) * uW(k, i) / uW(k, k) for k in range(i))
@table(uM, uM)
def uCo2(i: Nat, p: Nat) -> Real:
    return ((real(1) if i == p else 0) - sum(uW(k, i) / sqrt(uW(k, k)) * uCo2(k, p) for k in range(i))) / sqrt(uW(i, i))
assert all(0 < uW(i, i) and all(p <= i or uCo2(i, p) == 0 for p in range(uM)) for i in range(uM))
def uLen2(p: Nat) -> Nat:
    return min(p + 1, uM)
def uId2(p: Nat, t: Nat) -> Nat:
    return t
@table(uM, uM)
def uH(a: Nat, b: Nat) -> Real:
    return sum(uCo2(a, m) * sum(uCo2(b, n) * uO1(1, m, n) for n in range(uLen2(b))) for m in range(uLen2(a)))
def uI1a(y: Nat, p: Nat, b: Nat) -> Real:
    return sum(uCo1(p, t) * uI0(y, uTri(uId1(p, t), b)) for t in range(uLen1(p))) if b < uNA() else 0
def uI1(x: Nat, y: Nat) -> Real:
    p = uTrB(x)
    q = uTrA(x)
    return sum(uCo1(q, s) * uI1a(y, p, uId1(q, s)) for s in range(uLen1(q)))
def uI2a(y: Nat, p: Nat, b: Nat) -> Real:
    return sum(uCo1(p, t) * uI1(y, uTri(uId1(p, t), b)) for t in range(uLen1(p))) if b < uNA() else 0
def uI2(x: Nat, y: Nat) -> Real:
    p = uTrB(x)
    q = uTrA(x)
    return sum(uCo1(q, s) * uI2a(y, p, uId1(q, s)) for s in range(uLen1(q)))
def uI3a(y: Nat, p: Nat, b: Nat) -> Real:
    return sum(uCo2(p, t) * uI2(y, uTri(uId2(p, t), b)) for t in range(uLen2(p))) if b < uM else 0
def uI3(x: Nat, y: Nat) -> Real:
    p = uTrB(x)
    q = uTrA(x)
    return sum(uCo2(q, s) * uI3a(y, p, uId2(q, s)) for s in range(uLen2(q)))
def uI4a(y: Nat, p: Nat, b: Nat) -> Real:
    return sum(uCo2(p, t) * uI3(y, uTri(uId2(p, t), b)) for t in range(uLen2(p))) if b < uM else 0
def uI4(x: Nat, y: Nat) -> Real:
    p = uTrB(x)
    q = uTrA(x)
    return sum(uCo2(q, s) * uI4a(y, p, uId2(q, s)) for s in range(uLen2(q)))

# Configuration interaction with double excitations.
def uGs(p: Nat, q: Nat, r: Nat, s: Nat) -> Real:
    x = uTri(p, q)
    y = uTri(r, s)
    return uI4(max(x, y), min(x, y))
def uTd(i: Nat, j: Nat, a: Nat, b: Nat) -> Real: ...
@table(14, 14, uV(), uV())
def uT(i: Nat, j: Nat, a: Nat, b: Nat) -> Real:
    return uTd(i, j, a, b) + uTd(j, i, b, a)
@table(14, 14, uV(), uV())
def uU(i: Nat, j: Nat, a: Nat, b: Nat) -> Real:
    return 2 * uT(i, j, a, b) - uT(i, j, b, a)
def uFock(p: Nat, q: Nat) -> Real:
    return uH(p, q) + sum(2 * uGs(p, q, k, k) - uGs(p, k, k, q) for k in range(14))
def uE0() -> Real:
    return sum(uH(k, k) + uFock(k, k) for k in range(14))
def uY(i: Nat, j: Nat, a: Nat, b: Nat) -> Real:
    return (uE0() * uU(i, j, a, b) + (2 * uGs(i, 14 + a, j, 14 + b) - uGs(i, 14 + b, j, 14 + a))
        + sum(2 * uFock(14 + c, 14 + a) * uU(i, j, c, b) for c in range(uV())) - sum(2 * uFock(i, k) * uU(k, j, a, b) for k in range(14))
        + sum(uGs(14 + c, 14 + a, 14 + e, 14 + b) * uU(i, j, c, e) for c in range(uV()) for e in range(uV()))
        + sum(uGs(i, k, j, l) * uU(k, l, a, b) for k in range(14) for l in range(14))
        - sum(2 * ((uGs(14 + c, 14 + a, i, k) - 2 * uGs(14 + c, k, i, 14 + a)) * uU(k, j, c, b) + uGs(14 + c, 14 + a, j, k) * uU(i, k, c, b)
            + uGs(14 + c, k, j, 14 + a) * uU(i, k, b, c)) for c in range(uV()) for k in range(14)))
uNorm = 1 + sum(uT(i, j, a, b) * uU(i, j, a, b) for i in range(14) for j in range(14) for a in range(uV()) for b in range(uV()))
def uTY(i: Nat, j: Nat, a: Nat, b: Nat) -> Real:
    return 0 if uT(i, j, a, b) == 0 else uT(i, j, a, b) * uY(i, j, a, b)
def uEn() -> Real:
    return (uE0() + sum((uGs(14 + a, i, 14 + b, j) * uU(i, j, a, b) + uGs(14 + a, j, 14 + b, i) * uU(i, j, b, a)) / 2
    for a in range(uV()) for b in range(uV()) for i in range(14) for j in range(14))
    + sum(uTY(i, j, a, b) for i in range(14) for j in range(14) for a in range(uV()) for b in range(uV())))
# The same again, with tables that are freed afterwards.
def uFast() -> Real:
    @table(uRow(uNSP()))
    def uKeyx(i: Nat) -> Nat:
        y = uFind(12, 2048, 0, i)
        x = uColX(uSL(y), i - uRow(y))
        return (x * 4096 + y) * 4096 + uUncode(i - uRow(y) - uCol(uSL(y), x))
    @table(uRow(uNSP()))
    def uRtx(i: Nat) -> Real:
        k = uKeyx(i)
        return uRx(k // 16777216, k // 4096 % 4096, 0, k // 256 % 16, k // 16 % 16, k % 16)
    def uRR(x: Nat, y: Nat, t: Nat, u: Nat, v: Nat) -> Real:
        i = uRow(y) + uCol(uSL(y), x) + uCode(t, u, v)
        k = uKeyx(i)
        return uRtx(i) if k // 16777216 == x and k // 4096 % 4096 == y and k // 256 % 16 == t and k // 16 % 16 == u and k % 16 == v else uRx(x, y, 0, t, u, v)
    def uRhx(g: Nat, y: Nat, t: Nat, u: Nat, v: Nat) -> Real:
        return uRR(uHS(g), y, uHT(g, 0) + t, uHT(g, 1) + u, uHT(g, 2) + v)
    @table(uNH(), uAA)
    def uHalfx(h: Nat, x: Nat) -> Real:
        y = uHS(h)
        t = uHT(h, 0)
        u = uHT(h, 1)
        v = uHT(h, 2)
        return uSign(h) * sum(uD(x, k) * uRhx(uDH(x, k), y, t, u, v) for k in range(uDL(x)))
    @table(uAA, uAA)
    def uAOx(y: Nat, x: Nat) -> Real:
        return sum(uD(y, k) * uHalfx(uDH(y, k), x) for k in range(uDL(y))) if uDL(y) <= uDL(x) else 0
    def uI0x(y: Nat, x: Nat) -> Real:
        return uAOx(y, x) if uDL(y) <= uDL(x) else uAOx(x, y)
    @table(uAA, uM, uNA())
    def uI1ax(y: Nat, p: Nat, b: Nat) -> Real:
        return sum(uCo1(p, t) * uI0x(y, uTri(uId1(p, t), b)) for t in range(uLen1(p))) if b < uNA() else 0
    @table(uMM, uAA)
    def uI1x(x: Nat, y: Nat) -> Real:
        p = uTrB(x)
        q = uTrA(x)
        return sum(uCo1(q, s) * uI1ax(y, p, uId1(q, s)) for s in range(uLen1(q)))
    @table(uMM, uM, uNA())
    def uI2ax(y: Nat, p: Nat, b: Nat) -> Real:
        return sum(uCo1(p, t) * uI1x(y, uTri(uId1(p, t), b)) for t in range(uLen1(p))) if b < uNA() else 0
    @table(uMM, uMM)
    def uI2x(x: Nat, y: Nat) -> Real:
        p = uTrB(x)
        q = uTrA(x)
        return sum(uCo1(q, s) * uI2ax(y, p, uId1(q, s)) for s in range(uLen1(q)))
    @table(uMM, uM, uM)
    def uI3ax(y: Nat, p: Nat, b: Nat) -> Real:
        return sum(uCo2(p, t) * uI2x(y, uTri(uId2(p, t), b)) for t in range(uLen2(p))) if b < uM else 0
    @table(uMM, uMM)
    def uI3x(x: Nat, y: Nat) -> Real:
        p = uTrB(x)
        q = uTrA(x)
        return sum(uCo2(q, s) * uI3ax(y, p, uId2(q, s)) for s in range(uLen2(q)))
    @table(uMM, uM, uM)
    def uI4ax(y: Nat, p: Nat, b: Nat) -> Real:
        return sum(uCo2(p, t) * uI3x(y, uTri(uId2(p, t), b)) for t in range(uLen2(p))) if b < uM else 0
    @table(uMM, uMM)
    def uI4x(x: Nat, y: Nat) -> Real:
        p = uTrB(x)
        q = uTrA(x)
        return sum(uCo2(q, s) * uI4ax(y, p, uId2(q, s)) for s in range(uLen2(q)))
    # Configuration interaction with double excitations.
    def uGsx(p: Nat, q: Nat, r: Nat, s: Nat) -> Real:
        x = uTri(p, q)
        y = uTri(r, s)
        return uI4x(max(x, y), min(x, y))
    @table(uM, uM)
    def uFockx(p: Nat, q: Nat) -> Real:
        return uH(p, q) + sum(2 * uGsx(p, q, k, k) - uGsx(p, k, k, q) for k in range(14))
    uE0x = sum(uH(k, k) + uFockx(k, k) for k in range(14))
    def uYx(i: Nat, j: Nat, a: Nat, b: Nat) -> Real:
        return (uE0x * uU(i, j, a, b) + (2 * uGsx(i, 14 + a, j, 14 + b) - uGsx(i, 14 + b, j, 14 + a))
            + sum(2 * uFockx(14 + c, 14 + a) * uU(i, j, c, b) for c in range(uV())) - sum(2 * uFockx(i, k) * uU(k, j, a, b) for k in range(14))
            + sum(uGsx(14 + c, 14 + a, 14 + e, 14 + b) * uU(i, j, c, e) for c in range(uV()) for e in range(uV()))
            + sum(uGsx(i, k, j, l) * uU(k, l, a, b) for k in range(14) for l in range(14))
            - sum(2 * ((uGsx(14 + c, 14 + a, i, k) - 2 * uGsx(14 + c, k, i, 14 + a)) * uU(k, j, c, b) + uGsx(14 + c, 14 + a, j, k) * uU(i, k, c, b)
                + uGsx(14 + c, k, j, 14 + a) * uU(i, k, b, c)) for c in range(uV()) for k in range(14)))
    @table(14, 14, uV(), uV())
    def uTYx(i: Nat, j: Nat, a: Nat, b: Nat) -> Real:
        return 0 if uT(i, j, a, b) == 0 else uT(i, j, a, b) * uYx(i, j, a, b)
    uEnx = (uE0x + sum((uGsx(14 + a, i, 14 + b, j) * uU(i, j, a, b) + uGsx(14 + a, j, 14 + b, i) * uU(i, j, b, a)) / 2
        for a in range(uV()) for b in range(uV()) for i in range(14) for j in range(14))
        + sum(uTYx(i, j, a, b) for i in range(14) for j in range(14) for a in range(uV()) for b in range(uV())))
    return uEnx
uConst = nucE + 784 * ykD() + 378 * uDel()
assert 0 < uNorm
uUpper = uConst + uFast() / uNorm

# The long-range kernel, and the reference charges of Onsager's inequality.
def lN() -> Nat: ...
def lCd(j: Nat) -> Real: ...
def lUd(j: Nat) -> Real: ...
def lWd(b: Nat) -> Real: ...
def lQ(a: Nat, b: Nat) -> Real: ...
def lFloor() -> Real: ...
def lC(j: Nat) -> Real:
    return abs(lCd(j))
def lU(j: Nat) -> Real:
    return max(lUd(j), 0.001)
def lW(b: Nat) -> Real:
    return abs(lWd(b))
def lK(w: Real, r: Real) -> Real:
    return sum(lC(j) / sqrt(lU(j) + w) ** 3 * gsq(1 / (lU(j) + w), r) for j in range(lN()))
lE = sum(lQ(a, b) * lK(lW(b) + lW(d), nucD(a, c)) * lQ(c, d) for a in range(5) for b in range(4) for c in range(5) for d in range(4))

# The attractive potential of each atom (q < 5), and a majorant of its inverse (q >= 5).
def aFloor(a: Nat) -> Real: ...
def aRN() -> Nat: ...
def aRC(a: Nat, j: Nat) -> Real: ...
def aRA(a: Nat, j: Nat) -> Real: ...
aNN = ykN() + lN() * 4 + 1
@table(5, aNN)
def aNC(a: Nat, j: Nat) -> Real:
    i = j - ykN()
    return nucZ(a) * ykC(j) if j < ykN() else -lQ(a, i % 4) * (lC(i // 4) / sqrt(lU(i // 4) + lW(i % 4)) ** 3) if i < lN() * 4 else aFloor(a)
@table(aNN)
def aNA(j: Nat) -> Real:
    i = j - ykN()
    return ykA(j) if j < ykN() else 1 / (lU(i // 4) + lW(i % 4)) if i < lN() * 4 else 0

def rM() -> Nat: ...
def rG(a: Nat, i: Nat) -> Real: ...
assert 0 < rM() and all(rG(a, 0) == 0 and rG(a, rM()) == 0 for a in range(6))
@table(5, 21, aNN)
def rP1c(a: Nat, k: Nat, j: Nat) -> Real:
    return (0 if aNA(j) == 0 else aNC(a, j)) * (-(aNA(j))) ** k
@table(5, rM(), aNN)
def rP1e(a: Nat, i: Nat, j: Nat) -> Real:
    return gsq(aNA(j), rG(a, i))
def rP1(a: Nat, i: Nat, k: Nat) -> Real:
    return qm_cell(20, rG(a, i), rG(a, i + 1), k, sum(rP1c(a, k, j) * rP1e(a, i, j) for j in range(aNN)),
        0 if 0 < k and k < 20 else sum(min(0, rP1c(a, k, j) * rP1e(a, i, j)) for j in range(aNN)))
assert all(0 - sum(aNC(a, j) if aNA(j) == 0 else 0 for j in range(aNN)) <= rP1(a, i, 0)
    + sum(min(0, rP1(a, i, k + 1)) for k in range(20)) for a in range(5) for i in range(rM()))
@table(5, 21, aRN() * aNN)
def rP2c(a: Nat, k: Nat, j: Nat) -> Real:
    return (0 if abs(aRA(a, j // aNN)) + aNA(j % aNN) == 0 else aRC(a, j // aNN) * aNC(a, j % aNN)) * (-(abs(aRA(a, j // aNN)) + aNA(j % aNN))) ** k
@table(5, rM(), aRN() * aNN)
def rP2e(a: Nat, i: Nat, j: Nat) -> Real:
    return gsq(abs(aRA(a, j // aNN)) + aNA(j % aNN), rG(a, i))
def rP2(a: Nat, i: Nat, k: Nat) -> Real:
    return qm_cell(20, rG(a, i), rG(a, i + 1), k, sum(rP2c(a, k, j) * rP2e(a, i, j) for j in range(aRN() * aNN)),
        0 if 0 < k and k < 20 else sum(min(0, rP2c(a, k, j) * rP2e(a, i, j)) for j in range(aRN() * aNN)))
assert all(1 - sum(aRC(a, j // aNN) * aNC(a, j % aNN) if abs(aRA(a, j // aNN)) + aNA(j % aNN) == 0 else 0 for j in range(aRN() * aNN)) <= rP2(a, i, 0)
    + sum(min(0, rP2(a, i, k + 1)) for k in range(20)) for a in range(5) for i in range(rM()))

# The short-range kernel, and a majorant of its inverse.
def vRN() -> Nat: ...
def vRC(j: Nat) -> Real: ...
def vRA(j: Nat) -> Real: ...
vN = ykN() + lN() + 1
@table(vN)
def vC(j: Nat) -> Real:
    i = j - ykN()
    return ykS() * ykC(j) if j < ykN() else -(lC(i) / sqrt(lU(i)) ** 3) if i < lN() else lFloor()
@table(vN)
def vA(j: Nat) -> Real:
    i = j - ykN()
    return ykA(j) if j < ykN() else 1 / lU(i) if i < lN() else 0
@table(21, vN)
def rP3c(k: Nat, j: Nat) -> Real:
    return (0 if vA(j) == 0 else vC(j)) * (-(vA(j))) ** k
@table(rM(), vN)
def rP3e(i: Nat, j: Nat) -> Real:
    return gsq(vA(j), rG(5, i))
def rP3(i: Nat, k: Nat) -> Real:
    return qm_cell(20, rG(5, i), rG(5, i + 1), k, sum(rP3c(k, j) * rP3e(i, j) for j in range(vN)),
        0 if 0 < k and k < 20 else sum(min(0, rP3c(k, j) * rP3e(i, j)) for j in range(vN)))
assert all(0 - sum(vC(j) if vA(j) == 0 else 0 for j in range(vN)) <= rP3(i, 0)
    + sum(min(0, rP3(i, k + 1)) for k in range(20))  for i in range(rM()))
@table(27, vRN() * vN)
def rP4c(k: Nat, j: Nat) -> Real:
    return (0 if abs(vRA(j // vN)) + vA(j % vN) == 0 else vRC(j // vN) * vC(j % vN)) * (-(abs(vRA(j // vN)) + vA(j % vN))) ** k
@table(rM(), vRN() * vN)
def rP4e(i: Nat, j: Nat) -> Real:
    return gsq(abs(vRA(j // vN)) + vA(j % vN), rG(5, i))
def rP4(i: Nat, k: Nat) -> Real:
    return qm_cell(26, rG(5, i), rG(5, i + 1), k, sum(rP4c(k, j) * rP4e(i, j) for j in range(vRN() * vN)),
        0 if 0 < k and k < 26 else sum(min(0, rP4c(k, j) * rP4e(i, j)) for j in range(vRN() * vN)))
assert all(1 - sum(vRC(j // vN) * vC(j % vN) if abs(vRA(j // vN)) + vA(j % vN) == 0 else 0 for j in range(vRN() * vN)) <= rP4(i, 0)
    + sum(min(0, rP4(i, k + 1)) for k in range(26))  for i in range(rM()))

# Counting the bound states of each atom, by Riccati's inequality between nodes.
def cTh(a: Nat) -> Real: ...
def cShift() -> Real: ...
def cM() -> Nat: ...
def cGd(i: Nat) -> Real: ...
def cD(a: Nat, l: Nat, i: Nat) -> Real: ...
def cS(a: Nat, l: Nat, j: Nat) -> Real: ...
def cJ(a: Nat, l: Nat, i: Nat) -> Nat: ...
@table(5, 7, cM() + 1)
def cA(a: Nat, l: Nat, i: Nat) -> Real:
    return cS(a, l, 0) if i == 0 else cA(a, l, i - 1) + cD(a, l, i - 1) / 32 if cJ(a, l, i - 1) == 99 else cS(a, l, cJ(a, l, i - 1) + 1)
def cB(a: Nat, l: Nat, i: Nat) -> Real:
    return cA(a, l, i) + cD(a, l, i) / 32
def cNode(a: Nat, l: Nat, j: Nat) -> Nat: ...
def cN(a: Nat, l: Nat) -> Nat: ...
def cG(i: Nat) -> Real:
    return abs(cGd(i))
@table(5, cM())
def cV(a: Nat, i: Nat) -> Real:
    return cShift() - sum(max(aNC(a, j) * gsq(aNA(j), cG(i)), aNC(a, j) * gsq(aNA(j), cG(i + 1))) for j in range(aNN)) / cTh(a)
def cK(a: Nat, l: Nat, i: Nat) -> Real:
    return (cB(a, l, i) - cA(a, l, i)) / (cG(i + 1) - cG(i))
assert cG(0) == 0
assert all(0 < cTh(a) and cN(a, 6) == 0
    and sum(max(aNC(a, j) * gsq(aNA(j), cG(cM())), 0) for j in range(aNN)) / cTh(a) <= cShift() for a in range(5))
assert all(cA(a, l, cM()) <= 0 and all(cG(i) < cG(i + 1)
    and (cB(a, l, i) == cA(a, l, i + 1) or (cJ(a, l, i) < cN(a, l) and cNode(a, l, cJ(a, l, i)) == i + 1))
    and max(cA(a, l, i) ** 2 - cA(a, l, i), cB(a, l, i) ** 2 - cB(a, l, i)) - min(cG(i) * cK(a, l, i), cG(i + 1) * cK(a, l, i))
        <= real(l) * (real(l) + 1) + 2 * min(cG(i) ** 2 * cV(a, i), cG(i + 1) ** 2 * cV(a, i))
    for i in range(cM())) for a in range(5) for l in range(7))
def cCount(a: Nat) -> Nat:
    return sum((2 * l + 1) * cN(a, l) for l in range(6))

# Cartesian primitives, by shell, and their one-dimensional factors.
def oNS() -> Nat: ...
def oNF() -> Nat: ...
def oNP() -> Nat: ...
def oAt(s: Nat) -> Nat: ...
def oExd(s: Nat) -> Real: ...
def oFS(f: Nat) -> Nat: ...
def oFI(f: Nat) -> Nat: ...
def oPS(i: Nat) -> Nat: ...
def oPF(i: Nat, k: Nat) -> Nat: ...
@table(oNS())
def oEx(s: Nat) -> Real:
    return oExd(s) if 0 < oExd(s) else 1
assert all(oFS(oPF(i, k)) == oPS(i) for i in range(oNP()) for k in range(3))

def oDist(a: Nat, s: Nat, u: Nat, k: Nat) -> Real:
    return (oEx(s) * nucX(oAt(s), k) + oEx(u) * nucX(oAt(u), k)) / (oEx(s) + oEx(u)) - nucX(a, k)
@table(3, oNF(), oNF(), 11)
def oE(k: Nat, f: Nat, g: Nat, t: Nat) -> Real:
    return qm_product(oEx(oFS(f)), nucX(oAt(oFS(f)), k), oFI(f), oEx(oFS(g)), nucX(oAt(oFS(g)), k), oFI(g), t)
@table(3, oNF(), 6)
def oE1(k: Nat, f: Nat, t: Nat) -> Real:
    return qm_product(oEx(oFS(f)), nucX(oAt(oFS(f)), k), oFI(f), 0, nucX(oAt(oFS(f)), k), 0, t)
@table(5, oNS(), oNS(), 3)
def oDistT(a: Nat, s: Nat, u: Nat, k: Nat) -> Real:
    return oDist(a, s, u, k)
@table(5, 3, oNF(), oNF(), 11)
def oX(a: Nat, k: Nat, f: Nat, g: Nat, n: Nat) -> Real:
    d = oDistT(a, oFS(f), oFS(g), k)
    return sum(oE(k, f, g, t) * qm_gauss_coefficient(t, n, d) for t in range(oFI(f) + oFI(g) + 1))
@table(3, oNF(), oNF(), 11)
def oXG(k: Nat, f: Nat, g: Nat, n: Nat) -> Real:
    d = nucX(oAt(oFS(f)), k) - nucX(oAt(oFS(g)), k)
    return sum(oE1(k, f, t) * sum(oE1(k, g, s) * ((-1) ** s * qm_gauss_coefficient(t + s, n, d))
        for s in range(oFI(g) + 1)) for t in range(oFI(f) + 1))
@table(3, oNF(), oNF())
def oS1(k: Nat, f: Nat, g: Nat) -> Real:
    return qm_overlap(oEx(oFS(f)), nucX(oAt(oFS(f)), k), oFI(f), oEx(oFS(g)), nucX(oAt(oFS(g)), k), oFI(g))
@table(3, oNF(), oNF())
def oT1(k: Nat, f: Nat, g: Nat) -> Real:
    return qm_slopes(oEx(oFS(f)), nucX(oAt(oFS(f)), k), oFI(f), oEx(oFS(g)), nucX(oAt(oFS(g)), k), oFI(g))

def oKN(q: Nat) -> Nat:
    return aNN if q == 0 else aRN()
def oKC(q: Nat, a: Nat, j: Nat) -> Real:
    return aNC(a, j) if q == 0 else aRC(a, j)
def oKA(q: Nat, a: Nat, j: Nat) -> Real:
    return aNA(j) if q == 0 else abs(aRA(a, j))
def oXi(p: Real, x: Real) -> Real:
    return p * x / (p + x)
@table(2, 5, oNS(), oNS(), aNN)
def oW(q: Nat, a: Nat, s: Nat, u: Nat, j: Nat) -> Real:
    return oKC(q, a, j) * sqrt(pi / (oEx(s) + oEx(u) + oKA(q, a, j))) ** 3 * exp(-oXi(oEx(s) + oEx(u), oKA(q, a, j))
        * (oDistT(a, s, u, 0) ** 2 + oDistT(a, s, u, 1) ** 2 + oDistT(a, s, u, 2) ** 2))
def oZ(q: Nat, a: Nat, s: Nat, u: Nat, j: Nat) -> Real:
    return -2 * oXi(oEx(s) + oEx(u), oKA(q, a, j))
@table(2, 5, oNS(), oNS(), 11)
def oF(q: Nat, a: Nat, s: Nat, u: Nat, n: Nat) -> Real:
    return sum(oW(q, a, s, u, j) * oZ(q, a, s, u, j) ** n for j in range(oKN(q)))
@table(oNS(), oNS(), 11)
def oFG(s: Nat, u: Nat, n: Nat) -> Real:
    return (-2 * oXi(oEx(s), oEx(u))) ** n * boys(n, oXi(oEx(s), oEx(u)) * nucD(oAt(s), oAt(u)) ** 2)
@table(oNS(), oNS())
def oCG(s: Nat, u: Nat) -> Real:
    return 2 * pi ** 2 * sqrt(pi / (oEx(s) + oEx(u))) / (oEx(s) * oEx(u))

def oPot(q: Nat, a: Nat, i: Nat, j: Nat) -> Real:
    f1 = oPF(i, 1)
    g1 = oPF(j, 1)
    f2 = oPF(i, 2)
    g2 = oPF(j, 2)
    s = oPS(i)
    u = oPS(j)
    return sum(oX(a, 0, oPF(i, 0), oPF(j, 0), x) * sum(oX(a, 1, f1, g1, y) * sum(oX(a, 2, f2, g2, z) * oF(q, a, s, u, x + y + z)
        for z in range(oFI(f2) + oFI(g2) + 1)) for y in range(oFI(f1) + oFI(g1) + 1)) for x in range(oFI(oPF(i, 0)) + oFI(oPF(j, 0)) + 1))
def oCoul(i: Nat, j: Nat) -> Real:
    f1 = oPF(i, 1)
    g1 = oPF(j, 1)
    f2 = oPF(i, 2)
    g2 = oPF(j, 2)
    s = oPS(i)
    u = oPS(j)
    return oCG(s, u) * sum(oXG(0, oPF(i, 0), oPF(j, 0), x) * sum(oXG(1, f1, g1, y) * sum(oXG(2, f2, g2, z) * oFG(s, u, x + y + z)
        for z in range(oFI(f2) + oFI(g2) + 1)) for y in range(oFI(f1) + oFI(g1) + 1)) for x in range(oFI(oPF(i, 0)) + oFI(oPF(j, 0)) + 1))
def oOv(i: Nat, j: Nat) -> Real:
    return prod(oS1(k, oPF(i, k), oPF(j, k)) for k in range(3))
def oKin(i: Nat, j: Nat) -> Real:
    return sum(prod(oT1(m, oPF(i, m), oPF(j, m)) if m == k else oS1(m, oPF(i, m), oPF(j, m)) for m in range(3)) / 2 for k in range(3))

def oDel(a: Nat) -> Real: ...
def oTh0() -> Real: ...
@table(5)
def oTh(a: Nat) -> Real:
    return (1 + oDel(a)) * cTh(a)
assert 0 < oTh0() and all(0 < oDel(a) for a in range(5))

def oForm(q: Nat, i: Nat, j: Nat) -> Real:
    return (oTh(q) * (oKin(i, j) + cShift() * oOv(i, j)) + (1 + 1 / oDel(q)) * oPot(0, q, i, j) if q < 5 else
        oPot(1, q - 5, i, j) if q < 10 else oOv(i, j) if q == 10 else oKin(i, j) if q == 11 else oCoul(i, j))
@table(13, oNP(), oNP())
def oPM(q: Nat, i: Nat, j: Nat) -> Real:
    return oForm(q, i, j) if j <= i else 0

# Spherical primitives, and the contracted basis.
def oNY() -> Nat: ...
def oYS(i: Nat) -> Nat: ...
def oYH(i: Nat) -> Nat: ...
def oYP(i: Nat, t: Nat) -> Nat: ...
def oNC() -> Nat: ...
def oCL(j: Nat) -> Nat: ...
def oCId(j: Nat, t: Nat) -> Nat: ...
def oCC(j: Nat, t: Nat) -> Real: ...
def oCI(j: Nat, t: Nat) -> Nat:
    return min(oCId(j, t), oNY() - 1)
assert 0 < oNY() and all(oYP(i, t) < oNP() and oPS(oYP(i, t)) == oYS(i) and all(oFI(oPF(oYP(i, t), k)) == hP(oYH(i), t, k) for k in range(3))
    for i in range(oNY()) for t in range(hT(oYH(i))))
@table(13, oNY(), oNY())
def oYM(q: Nat, i: Nat, j: Nat) -> Real:
    m = oYH(i)
    n = oYH(j)
    return sum(hC(m, t) * sum(hC(n, s) * oPM(q, max(oYP(i, t), oYP(j, s)), min(oYP(i, t), oYP(j, s))) for s in range(hT(n))) for t in range(hT(m)))
@table(13, oNC(), oNY())
def oHM(q: Nat, j: Nat, i: Nat) -> Real:
    return sum(oCC(j, s) * oYM(q, i, oCI(j, s)) for s in range(oCL(j)))
@table(13, oNC(), oNC())
def oCM(q: Nat, i: Nat, j: Nat) -> Real:
    return sum(oCC(i, t) * oHM(q, j, oCI(i, t)) for t in range(oCL(i)))

# Families of test vectors: 0-4 functions, 5-9 their sources, 10 multipliers, 11 and 12 sums of those.
def oNB() -> Nat: ...
def oNK() -> Nat: ...
def oVL(k: Nat) -> Nat: ...
def oVI(k: Nat, t: Nat) -> Nat: ...
def oVd(a: Nat, k: Nat, t: Nat) -> Real: ...
def oVs(a: Nat, k: Nat) -> Real: ...
def oVc(a: Nat, j: Nat) -> Real: ...
def oVr(a: Nat, k: Nat, t: Nat) -> Real:
    return oVd(a, k, t) * oVs(a, k) * oVc(a, oVI(k, t))
@table(11, oNK(), oNC())
def oV0(a: Nat, k: Nat, t: Nat) -> Real:
    return oVr(a, k, t) + (oVr(11, k, t) if a < 5 else 0)
def oVy(k: Nat, t: Nat) -> Real:
    return sum(oTh(a) * oV0(a, k, t) for a in range(5))
def oVp(k: Nat, t: Nat) -> Real:
    return oV0(10, k, t) if oVI(k, t) < oNB() else 0
@table(13, oNK(), oNC())
def oV(a: Nat, k: Nat, t: Nat) -> Real:
    return (oV0(a, k, t) if a < 10 else oVp(k, t) if a == 10 else oVy(k, t) if a == 11 else
        sum(oV0(b + 5, k, t) for b in range(5)) + oVp(k, t) - cShift() * oVy(k, t))
def oQF(r: Nat) -> Nat:
    return r if r < 10 else 10 if r < 16 else r - 5
def oQR(r: Nat) -> Nat:
    return r if r < 10 else r - 10 if r < 15 else 11 if r < 17 else 12
@table(18, oNC(), oNK())
def oPr(r: Nat, i: Nat, l: Nat) -> Real:
    q = oQF(r)
    b = oQR(r)
    return sum(oV(b, l, s) * oCM(q, i, oVI(l, s)) for s in range(oVL(l)))
@table(13, oNK(), oNC())
def oPl(a: Nat, l: Nat, i: Nat) -> Real:
    return (-oPr(a, i, l) if a < 5 else (2 + 2 / oDel(a - 5)) * oPr(a + 5, i, l) - oPr(a, i, l) / oDel(a - 5) if a < 10 else
        (real(2) if i == l else 0) if a == 10 else -oPr(16, i, l) / oTh0() if a == 11 else (2 * oPr(15, i, l) - oPr(17, i, l) / (2 * pi)) / oTh0())
@table(oNK(), oNK())
def oMM(l: Nat, k: Nat) -> Real:
    return sum(sum(oV(a, k, t) * oPl(a, l, oVI(k, t)) for t in range(oVL(k))) for a in range(13))
assert oNB() + sum(cCount(a) for a in range(5)) <= oNK()

# Coupling coefficients of the 25 real harmonics with l <= 4. Only the assertions below are used about them.
def hCGd(L: Nat, m: Nat, n: Nat, M: Nat, k: Nat) -> Real: ...
def hEps(t: Nat, L: Nat) -> Real: ...
def hEpsO() -> Real: ...
@table(9, 25, 25, 17)
def hCG(L: Nat, m: Nat, n: Nat, M: Nat) -> Real:
    return hCGd(L, m, n, M, 0) + hCGd(L, m, n, M, 1) + hCGd(L, m, n, M, 2)
@table(25, 25, 25, 25, 9)
def hB(a: Nat, b: Nat, c: Nat, d: Nat, L: Nat) -> Real:
    return sum(hCG(L, a, b, M) * hCG(L, c, d, M) for M in range(17))
def hPar(L: Nat, a: Nat, b: Nat) -> Nat:
    return (a + b) % 2 if L <= a + b and a <= L + b and b <= L + a else 2
assert 0 <= hEpsO() and all(hL(m) <= 4 and all(hP(m, t, 0) + hP(m, t, 1) + hP(m, t, 2) == hL(m) for t in range(hT(m))) for m in range(25))
assert all(sum(abs(hCG(L, m, n, M)) for L in range(9) for M in range(17)) <= 5 for m in range(25) for n in range(25))
assert all(2 <= hPar(K, a, b) or abs(sum(hCG(L, a * a + m, b * b + n, M) * hCG(K, a * a + m, b * b + n, N)
    for m in range(2 * a + 1) for n in range(2 * b + 1)) - (real(1) if L == K and M == N else 0)) <= hEpsO()
    for L in range(9) for M in range(17) for K in range(9) for N in range(2 * K + 1) for a in range(5) for b in range(5))
assert all(M < 2 * L + 1 or hCG(L, m, n, M) == 0 for L in range(9) for M in range(17) for m in range(25) for n in range(25))

@table(17)
def hMo(n: Nat) -> Real:
    return qm_overlap(1, 0, n, 0, 0, 0)
@table(9, 9, 9)
def hW1(m: Nat, n: Nat, i: Nat) -> Real:
    return choose(n, i) * hMo(n - i) * hMo(m + i)
@table(9, 9, 9, 9, 9, 9, 9)
def hW3(a: Nat, b: Nat, c: Nat, d: Nat, e: Nat, f: Nat, n: Nat) -> Real:
    return sum(hW1(a, d, i) * sum(hW1(b, e, j) * sum(hW1(c, f, k) * (real(1) if i + j + k == n else 0)
        for k in range(f + 1)) for j in range(e + 1)) for i in range(d + 1)) if a + b + c < 9 and d + e + f < 9 else 0
def hPC(m: Nat, n: Nat, t: Nat) -> Real:
    return hC(m, t // hT(n)) * hC(n, t % hT(n))
@table(25, 25, 36, 3)
def hPP(m: Nat, n: Nat, t: Nat, k: Nat) -> Nat:
    return hP(m, t // hT(n), k) + hP(n, t % hT(n), k)
@table(25, 25, 36)
def hPCt(m: Nat, n: Nat, t: Nat) -> Real:
    return hPC(m, n, t) if t < hT(m) * hT(n) else 0
@table(25, 25, 25, 25, 9)
def hAng(a: Nat, b: Nat, c: Nat, d: Nat, n: Nat) -> Real:
    return sum(hPCt(a, c, t) * sum(hPCt(b, d, s) * hW3(hPP(a, c, t, 0), hPP(a, c, t, 1), hPP(a, c, t, 2),
        hPP(b, d, s, 0), hPP(b, d, s, 1), hPP(b, d, s, 2), n) for s in range(hT(b) * hT(d))) for t in range(hT(a) * hT(c)))
def hUse(n: Nat, M: Nat, N: Nat) -> Nat:
    return 1 if n <= N and (n + M) % 2 == 0 and (n + N) % 2 == 0 else 0
assert all(hUse(n, hL(a) + hL(c), hL(b) + hL(d)) == 1 or hAng(a, b, c, d, n) == 0
    for a in range(25) for b in range(25) for c in range(25) for d in range(25) for n in range(9))
def hBm(a: Nat, b: Nat, c: Nat, d: Nat, L: Nat) -> Real:
    return hB(a, b, c, d, L) if hPar(L, hL(a), hL(b)) == hPar(L, hL(c), hL(d)) else 0
def hFam(t: Nat, a: Nat, b: Nat, c: Nat, d: Nat, L: Nat) -> Real:
    return hAng(a, b, c, d, L) if t == 0 else hBm(a, c, d, b, L) if t == 1 else hBm(a, d, c, b, L)
@table(3, 5, 5, 5, 5, 9, 9)
def hRec(t: Nat, a: Nat, b: Nat, c: Nat, d: Nat, L: Nat, K: Nat) -> Real:
    return sum(hFam(t, a * a + i, b * b + j, c * c + k, d * d + l, L) * hB(a * a + i, b * b + j, c * c + k, d * d + l, K)
        for i in range(2 * a + 1) for j in range(2 * b + 1) for k in range(2 * c + 1) for l in range(2 * d + 1)) / (2 * K + 1) \
        if hPar(K, a, b) == hPar(K, c, d) and hPar(K, a, b) < 2 else 0
assert all(abs(hFam(t, a, b, c, d, L) - sum(hRec(t, hL(a), hL(b), hL(c), hL(d), L, K) * hB(a, b, c, d, K) for K in range(9))) <= hEps(t, L)
    for t in range(3) for a in range(25) for b in range(25) for c in range(25) for d in range(25) for L in range(9))
def hSg(L: Nat, p: Nat) -> Real:
    return 1 if p == L % 2 else -1
assert all(hCGd(L, n, m, M, k) == hSg(L, hPar(L, hL(m), hL(n))) * hCGd(L, m, n, M, k)
    for L in range(9) for m in range(25) for n in range(25) for M in range(17) for k in range(3))

# One atomic fragment. Shell faNS() and orbital faN() are phantoms, which border the G matrix.
def faAt() -> Nat: ...
def faN() -> Nat: ...
def faNS() -> Nat: ...
def faNE() -> Nat: ...
def faSh(p: Nat) -> Nat: ...
def faH(p: Nat) -> Nat: ...
def faL(a: Nat) -> Nat: ...
def faEx(e: Nat) -> Real: ...
def faCo(a: Nat, e: Nat) -> Real: ...
def faGam() -> Real: ...
def faOff() -> Real: ...
def faEta() -> Real: ...
def faRho(t: Nat, L: Nat) -> Real: ...
def faRhoR() -> Real: ...
def faSize(L: Nat, b: Nat) -> Nat: ...
def faMax() -> Nat: ...
def faPa(L: Nat, b: Nat, i: Nat) -> Nat: ...
def faPb(L: Nat, b: Nat, i: Nat) -> Nat: ...
def faPos(L: Nat, a: Nat, b: Nat) -> Nat: ...
@table(9, faNS() + 1, faNS() + 1)
def faPar(L: Nat, a: Nat, b: Nat) -> Nat:
    return hPar(L, faL(a), faL(b))
assert 0 < faGam() and all(faGam() / 4 < faEx(e) for e in range(faNE()))
assert all(faSh(p) < faNS() and faH(p) < 25 and hL(faH(p)) == faL(faSh(p)) for p in range(faN()))
assert all(faL(a) < 5 and all(sum(1 if faSh(p) == a and faH(p) == m else 0 for p in range(faN()))
    == sum(1 if faL(a) * faL(a) + k == m else 0 for k in range(2 * faL(a) + 1)) for m in range(25)) for a in range(faNS()))
assert all(faPa(L, b, i) < faNS() and faPb(L, b, i) < faNS() and faPar(L, faPa(L, b, i), faPb(L, b, i)) == b
    and faPos(L, faPa(L, b, i), faPb(L, b, i)) == i for L in range(9) for b in range(2) for i in range(faSize(L, b)))
assert all(2 <= faPar(L, a, b) or (faPos(L, a, b) < faSize(L, faPar(L, a, b)) and faPa(L, faPar(L, a, b), faPos(L, a, b)) == a
    and faPb(L, faPar(L, a, b), faPos(L, a, b)) == b) for L in range(9) for a in range(faNS()) for b in range(faNS()))

# Integrals of the inverse kernel.
faNJ = 2 * vRN()
faNEE = faNE() * faNE()
def faKg(n: Nat) -> Real:
    return 0 if n == 0 else faGam()
def faKd(n: Nat) -> Real:
    return 1.000001 * (1 if n == 0 else exp(-faOff()))
@table(faNJ)
def faKc(j: Nat) -> Real:
    return faKd(j // vRN()) * vRC(j % vRN())
@table(faNJ)
def faKa(j: Nat) -> Real:
    return abs(vRA(j % vRN())) + faKg(j // vRN()) / 4
def faKp(e: Nat, j: Nat) -> Real:
    return faEx(e // faNE()) + faEx(e % faNE()) - faKg(j // vRN()) / 2
@table(faNEE, faNEE, faNJ)
def faKs(e: Nat, f: Nat, j: Nat) -> Real:
    return 1 / sqrt(faKp(e, j) + faKa(j) * faKp(f, j) / (faKp(f, j) + faKa(j)))
@table(faNEE, faNJ)
def faKu(f: Nat, j: Nat) -> Real:
    return 1 / sqrt(faKp(f, j) + faKa(j))
@table(faNEE, faNEE, 9, faNJ)
def faKsp(e: Nat, f: Nat, M: Nat, j: Nat) -> Real:
    return faKs(e, f, j) ** (M + 3)
@table(faNEE, 9, faNJ)
def faKup(f: Nat, N: Nat, j: Nat) -> Real:
    return faKc(j) * faKu(f, j) ** (N + 3)
@table(faNEE, faNEE, 9, faNJ)
def faKtp(e: Nat, f: Nat, n: Nat, j: Nat) -> Real:
    return (faKa(j) * faKs(e, f, j) * faKu(f, j)) ** n
@table(faNEE, faNEE, 9, 9, 9)
def faPr(e: Nat, f: Nat, n: Nat, M: Nat, N: Nat) -> Real:
    return sum(faKsp(e, f, M, j) * faKup(f, N, j) * faKtp(e, f, n, j) for j in range(faNJ)) if hUse(n, M, N) == 1 else 0
@table(faNS(), faNS(), faNEE)
def faCC(a: Nat, c: Nat, e: Nat) -> Real:
    return faCo(a, e // faNE()) * faCo(c, e % faNE())
@table(9, 9, faNS(), faNS(), faNEE)
def faT1(n: Nat, M: Nat, b: Nat, d: Nat, e: Nat) -> Real:
    N = faL(b) + faL(d)
    return sum(faCC(b, d, f) * faPr(e, f, n, M, N) for f in range(faNEE)) if hUse(n, M, N) == 1 else 0
@table(faNS(), faNS(), faNS(), faNS(), 9)
def faRad(b: Nat, d: Nat, a: Nat, c: Nat, n: Nat) -> Real:
    M = faL(a) + faL(c)
    return sum(faCC(a, c, e) * faT1(n, M, b, d, e) for e in range(faNEE)) if hUse(n, M, faL(b) + faL(d)) == 1 else 0
def faR(K: Nat, a: Nat, b: Nat, c: Nat, d: Nat) -> Real:
    return sum(hRec(0, faL(a), faL(b), faL(c), faL(d), n, K) * faRad(b, d, a, c, n) for n in range(9)) \
        if faPar(K, a, b) == faPar(K, c, d) and faPar(K, a, b) < 2 else 0

# The sums of squares: t = 0 is Q, t = 1 is the singlet G, and t = 2 is the triplet G.
def faRank(t: Nat, L: Nat, b: Nat) -> Nat: ...
def faRmax() -> Nat: ...
def faFo(t: Nat, L: Nat, b: Nat, k: Nat) -> Nat: ...
def faFd(i: Nat) -> Real: ...
def faFe(i: Nat) -> Real: ...
def faFr(t: Nat, L: Nat, b: Nat, i: Nat) -> Real: ...
def faRep(L: Nat, b: Nat, i: Nat) -> Nat: ...
def faSg(L: Nat, b: Nat, i: Nat) -> Real: ...
def faSym(L: Nat, b: Nat) -> Nat: ...
@table(3, 9, 2, faMax(), faRmax())
def faF(t: Nat, L: Nat, b: Nat, i: Nat, k: Nat) -> Real:
    x = faFo(t, L, b, k) + (faRep(L, b, i) if t == 0 else i)
    return (faFd(x) + 256 * faFe(x)) * faFr(t, L, b, i) * (faSg(L, b, i) if t == 0 and faSym(L, b) <= k else 1) \
        if k < faRank(t, L, b) and i <= faSize(L, b) else 0
@table(3, 9, 2, faMax(), faMax())
def faZT(t: Nat, L: Nat, b: Nat, i: Nat, j: Nat) -> Real:
    return sum(faF(t, L, b, i, k) * faF(t, L, b, j, k) for k in range(faRank(t, L, b))) if j <= i and i <= faSize(L, b) else 0
def faZ(t: Nat, L: Nat, a: Nat, b: Nat, c: Nat, d: Nat) -> Real:
    p = faPar(L, a, b)
    return faZT(t, L, p, max(faPos(L, a, b), faPos(L, c, d)), min(faPos(L, a, b), faPos(L, c, d))) if p == faPar(L, c, d) and p < 2 else 0
def faW0(K: Nat, a: Nat, b: Nat, c: Nat, d: Nat) -> Real:
    return (faZ(0, K, a, b, c, d) + sum(hRec(1, faL(a), faL(b), faL(c), faL(d), L, K) * (faZ(1, L, a, c, d, b) - faZ(2, L, a, c, d, b)) for L in range(9))
        - 2 * sum(hRec(2, faL(a), faL(b), faL(c), faL(d), L, K) * faZ(2, L, a, d, c, b) for L in range(9)))
def faW(K: Nat, a: Nat, b: Nat, c: Nat, d: Nat) -> Real:
    return (faW0(K, a, b, c, d) + faW0(K, b, a, d, c)) / 2
assert all(abs(faRad(b, d, a, c, L)) <= faRho(0, L) and abs(faZ(1, L, a, b, c, d) - faZ(2, L, a, b, c, d)) <= faRho(1, L)
    and abs(faZ(2, L, a, b, c, d)) <= faRho(2, L) and abs(faR(L, a, b, c, d)) <= faRhoR()
    for a in range(faNS()) for b in range(faNS()) for c in range(faNS()) for d in range(faNS()) for L in range(9))
assert show(25 * sum(faRho(0, L) * hEps(0, L) for L in range(9)) * real(faN()) ** 4
    + 153 ** 2 * real(faNS()) ** 4 * faRhoR() * hEpsO() * (2 + 153 * hEpsO())) <= faEta()

# Bazley's inner projection lies above the two-body part of the squares.
def faXo(L: Nat, b: Nat) -> Nat: ...
def faXn(L: Nat, b: Nat) -> Nat: ...
def faXd(i: Nat) -> Real: ...
def faXe(i: Nat) -> Real: ...
def faXr(L: Nat, b: Nat, i: Nat) -> Real: ...
def faXv(i: Nat) -> Real:
    return faXd(i) + 256 * faXe(i)
@table(9, 2, faMax(), faMax())
def faX(L: Nat, b: Nat, i: Nat, j: Nat) -> Real:
    u = max(faRep(L, b, i), faRep(L, b, j))
    v = min(faRep(L, b, i), faRep(L, b, j))
    return faXr(L, b, i) * faXr(L, b, j) * (faXv(faXo(L, b) + u * faXn(L, b) + v)
        + faSg(L, b, i) * faSg(L, b, j) * faXv(faXo(L, b) + v * faXn(L, b) + u + 1)) if max(i, j) < faSize(L, b) else 0
@table(9, 2, faMax(), faMax())
def faRB(L: Nat, b: Nat, i: Nat, j: Nat) -> Real:
    return faR(L, faPa(L, b, i), faPb(L, b, i), faPa(L, b, j), faPb(L, b, j)) if max(i, j) < faSize(L, b) else 0
@table(9, 2, faMax(), faMax())
def faA(L: Nat, b: Nat, i: Nat, j: Nat) -> Real:
    return (faRB(L, b, i, j) + faRB(L, b, j, i)) / 2 + (faEta() if i == j else 0)
@table(9, 2, faMax(), faMax())
def faAX(L: Nat, b: Nat, j: Nat, k: Nat) -> Real:
    return sum(faX(L, b, j, l) * faA(L, b, k, l) for l in range(faSize(L, b))) if max(j, k) < faSize(L, b) else 0
@table(9, 2, faMax(), faMax())
def faP(L: Nat, b: Nat, i: Nat, j: Nat) -> Real:
    return sum(faX(L, b, i, k) * faAX(L, b, j, k) for k in range(faSize(L, b))) if j <= i and i < faSize(L, b) else 0
assert all(psd(faSize(3 * u + v, b), lambda i, j: 2 * faX(3 * u + v, b, i, j) - faP(3 * u + v, b, max(i, j), min(i, j))
    - faW(3 * u + v, faPa(3 * u + v, b, i), faPb(3 * u + v, b, i), faPa(3 * u + v, b, j), faPb(3 * u + v, b, j)))
    for u in range(3) for v in range(3) for b in range(2))

def faZL(t: Nat, p: Nat, q: Nat, r: Nat, s: Nat) -> Real:
    a = faSh(p)
    b = faSh(q)
    c = faSh(r)
    d = faSh(s)
    e = faH(p)
    f = faH(q)
    g = faH(r)
    h = faH(s)
    return sum(faZ(t, L, a, b, c, d) * hB(e, f, g, h, L) if faPar(L, a, b) == faPar(L, c, d) and faPar(L, a, b) < 2 else 0 for L in range(9))
@table(faN(), faN())
def faK(p: Nat, r: Nat) -> Real:
    return sum(2 * (faZL(0, q, p, q, r) + faZL(0, p, q, r, q)) - faZL(0, q, p, r, q) - faZL(0, p, q, q, r) - faZL(1, p, q, r, q)
        - 3 * faZL(2, p, q, r, q) for q in range(faN())) - 2 * faZL(1, faN(), 0, p, r)
faE = show(sum(4 * faZL(0, p, q, p, q) - 2 * faZL(0, p, q, q, p) for p in range(faN()) for q in range(faN())) + faZL(1, faN(), 0, faN(), 0)
    + 4 * (sum(faRho(1, L) * hEps(1, L) for L in range(9)) + 2 * sum(faRho(2, L) * hEps(2, L) for L in range(9))) * real(faN()) ** 4)

# One atomic fragment. Shell foNS() and orbital foN() are phantoms, which border the G matrix.
def foAt() -> Nat: ...
def foN() -> Nat: ...
def foNS() -> Nat: ...
def foNE() -> Nat: ...
def foSh(p: Nat) -> Nat: ...
def foH(p: Nat) -> Nat: ...
def foL(a: Nat) -> Nat: ...
def foEx(e: Nat) -> Real: ...
def foCo(a: Nat, e: Nat) -> Real: ...
def foGam() -> Real: ...
def foOff() -> Real: ...
def foEta() -> Real: ...
def foRho(t: Nat, L: Nat) -> Real: ...
def foRhoR() -> Real: ...
def foSize(L: Nat, b: Nat) -> Nat: ...
def foMax() -> Nat: ...
def foPa(L: Nat, b: Nat, i: Nat) -> Nat: ...
def foPb(L: Nat, b: Nat, i: Nat) -> Nat: ...
def foPos(L: Nat, a: Nat, b: Nat) -> Nat: ...
@table(9, foNS() + 1, foNS() + 1)
def foPar(L: Nat, a: Nat, b: Nat) -> Nat:
    return hPar(L, foL(a), foL(b))
assert 0 < foGam() and all(foGam() / 4 < foEx(e) for e in range(foNE()))
assert all(foSh(p) < foNS() and foH(p) < 25 and hL(foH(p)) == foL(foSh(p)) for p in range(foN()))
assert all(foL(a) < 5 and all(sum(1 if foSh(p) == a and foH(p) == m else 0 for p in range(foN()))
    == sum(1 if foL(a) * foL(a) + k == m else 0 for k in range(2 * foL(a) + 1)) for m in range(25)) for a in range(foNS()))
assert all(foPa(L, b, i) < foNS() and foPb(L, b, i) < foNS() and foPar(L, foPa(L, b, i), foPb(L, b, i)) == b
    and foPos(L, foPa(L, b, i), foPb(L, b, i)) == i for L in range(9) for b in range(2) for i in range(foSize(L, b)))
assert all(2 <= foPar(L, a, b) or (foPos(L, a, b) < foSize(L, foPar(L, a, b)) and foPa(L, foPar(L, a, b), foPos(L, a, b)) == a
    and foPb(L, foPar(L, a, b), foPos(L, a, b)) == b) for L in range(9) for a in range(foNS()) for b in range(foNS()))

# Integrals of the inverse kernel.
foNJ = 2 * vRN()
foNEE = foNE() * foNE()
def foKg(n: Nat) -> Real:
    return 0 if n == 0 else foGam()
def foKd(n: Nat) -> Real:
    return 1.000001 * (1 if n == 0 else exp(-foOff()))
@table(foNJ)
def foKc(j: Nat) -> Real:
    return foKd(j // vRN()) * vRC(j % vRN())
@table(foNJ)
def foKa(j: Nat) -> Real:
    return abs(vRA(j % vRN())) + foKg(j // vRN()) / 4
def foKp(e: Nat, j: Nat) -> Real:
    return foEx(e // foNE()) + foEx(e % foNE()) - foKg(j // vRN()) / 2
@table(foNEE, foNEE, foNJ)
def foKs(e: Nat, f: Nat, j: Nat) -> Real:
    return 1 / sqrt(foKp(e, j) + foKa(j) * foKp(f, j) / (foKp(f, j) + foKa(j)))
@table(foNEE, foNJ)
def foKu(f: Nat, j: Nat) -> Real:
    return 1 / sqrt(foKp(f, j) + foKa(j))
@table(foNEE, foNEE, 9, foNJ)
def foKsp(e: Nat, f: Nat, M: Nat, j: Nat) -> Real:
    return foKs(e, f, j) ** (M + 3)
@table(foNEE, 9, foNJ)
def foKup(f: Nat, N: Nat, j: Nat) -> Real:
    return foKc(j) * foKu(f, j) ** (N + 3)
@table(foNEE, foNEE, 9, foNJ)
def foKtp(e: Nat, f: Nat, n: Nat, j: Nat) -> Real:
    return (foKa(j) * foKs(e, f, j) * foKu(f, j)) ** n
@table(foNEE, foNEE, 9, 9, 9)
def foPr(e: Nat, f: Nat, n: Nat, M: Nat, N: Nat) -> Real:
    return sum(foKsp(e, f, M, j) * foKup(f, N, j) * foKtp(e, f, n, j) for j in range(foNJ)) if hUse(n, M, N) == 1 else 0
@table(foNS(), foNS(), foNEE)
def foCC(a: Nat, c: Nat, e: Nat) -> Real:
    return foCo(a, e // foNE()) * foCo(c, e % foNE())
@table(9, 9, foNS(), foNS(), foNEE)
def foT1(n: Nat, M: Nat, b: Nat, d: Nat, e: Nat) -> Real:
    N = foL(b) + foL(d)
    return sum(foCC(b, d, f) * foPr(e, f, n, M, N) for f in range(foNEE)) if hUse(n, M, N) == 1 else 0
@table(foNS(), foNS(), foNS(), foNS(), 9)
def foRad(b: Nat, d: Nat, a: Nat, c: Nat, n: Nat) -> Real:
    M = foL(a) + foL(c)
    return sum(foCC(a, c, e) * foT1(n, M, b, d, e) for e in range(foNEE)) if hUse(n, M, foL(b) + foL(d)) == 1 else 0
def foR(K: Nat, a: Nat, b: Nat, c: Nat, d: Nat) -> Real:
    return sum(hRec(0, foL(a), foL(b), foL(c), foL(d), n, K) * foRad(b, d, a, c, n) for n in range(9)) \
        if foPar(K, a, b) == foPar(K, c, d) and foPar(K, a, b) < 2 else 0

# The sums of squares: t = 0 is Q, t = 1 is the singlet G, and t = 2 is the triplet G.
def foRank(t: Nat, L: Nat, b: Nat) -> Nat: ...
def foRmax() -> Nat: ...
def foFo(t: Nat, L: Nat, b: Nat, k: Nat) -> Nat: ...
def foFd(i: Nat) -> Real: ...
def foFe(i: Nat) -> Real: ...
def foFr(t: Nat, L: Nat, b: Nat, i: Nat) -> Real: ...
def foRep(L: Nat, b: Nat, i: Nat) -> Nat: ...
def foSg(L: Nat, b: Nat, i: Nat) -> Real: ...
def foSym(L: Nat, b: Nat) -> Nat: ...
@table(3, 9, 2, foMax(), foRmax())
def foF(t: Nat, L: Nat, b: Nat, i: Nat, k: Nat) -> Real:
    x = foFo(t, L, b, k) + (foRep(L, b, i) if t == 0 else i)
    return (foFd(x) + 256 * foFe(x)) * foFr(t, L, b, i) * (foSg(L, b, i) if t == 0 and foSym(L, b) <= k else 1) \
        if k < foRank(t, L, b) and i <= foSize(L, b) else 0
@table(3, 9, 2, foMax(), foMax())
def foZT(t: Nat, L: Nat, b: Nat, i: Nat, j: Nat) -> Real:
    return sum(foF(t, L, b, i, k) * foF(t, L, b, j, k) for k in range(foRank(t, L, b))) if j <= i and i <= foSize(L, b) else 0
def foZ(t: Nat, L: Nat, a: Nat, b: Nat, c: Nat, d: Nat) -> Real:
    p = foPar(L, a, b)
    return foZT(t, L, p, max(foPos(L, a, b), foPos(L, c, d)), min(foPos(L, a, b), foPos(L, c, d))) if p == foPar(L, c, d) and p < 2 else 0
def foW0(K: Nat, a: Nat, b: Nat, c: Nat, d: Nat) -> Real:
    return (foZ(0, K, a, b, c, d) + sum(hRec(1, foL(a), foL(b), foL(c), foL(d), L, K) * (foZ(1, L, a, c, d, b) - foZ(2, L, a, c, d, b)) for L in range(9))
        - 2 * sum(hRec(2, foL(a), foL(b), foL(c), foL(d), L, K) * foZ(2, L, a, d, c, b) for L in range(9)))
def foW(K: Nat, a: Nat, b: Nat, c: Nat, d: Nat) -> Real:
    return (foW0(K, a, b, c, d) + foW0(K, b, a, d, c)) / 2
assert all(abs(foRad(b, d, a, c, L)) <= foRho(0, L) and abs(foZ(1, L, a, b, c, d) - foZ(2, L, a, b, c, d)) <= foRho(1, L)
    and abs(foZ(2, L, a, b, c, d)) <= foRho(2, L) and abs(foR(L, a, b, c, d)) <= foRhoR()
    for a in range(foNS()) for b in range(foNS()) for c in range(foNS()) for d in range(foNS()) for L in range(9))
assert show(25 * sum(foRho(0, L) * hEps(0, L) for L in range(9)) * real(foN()) ** 4
    + 153 ** 2 * real(foNS()) ** 4 * foRhoR() * hEpsO() * (2 + 153 * hEpsO())) <= foEta()

# Bazley's inner projection lies above the two-body part of the squares.
def foXo(L: Nat, b: Nat) -> Nat: ...
def foXn(L: Nat, b: Nat) -> Nat: ...
def foXd(i: Nat) -> Real: ...
def foXe(i: Nat) -> Real: ...
def foXr(L: Nat, b: Nat, i: Nat) -> Real: ...
def foXv(i: Nat) -> Real:
    return foXd(i) + 256 * foXe(i)
@table(9, 2, foMax(), foMax())
def foX(L: Nat, b: Nat, i: Nat, j: Nat) -> Real:
    u = max(foRep(L, b, i), foRep(L, b, j))
    v = min(foRep(L, b, i), foRep(L, b, j))
    return foXr(L, b, i) * foXr(L, b, j) * (foXv(foXo(L, b) + u * foXn(L, b) + v)
        + foSg(L, b, i) * foSg(L, b, j) * foXv(foXo(L, b) + v * foXn(L, b) + u + 1)) if max(i, j) < foSize(L, b) else 0
@table(9, 2, foMax(), foMax())
def foRB(L: Nat, b: Nat, i: Nat, j: Nat) -> Real:
    return foR(L, foPa(L, b, i), foPb(L, b, i), foPa(L, b, j), foPb(L, b, j)) if max(i, j) < foSize(L, b) else 0
@table(9, 2, foMax(), foMax())
def foA(L: Nat, b: Nat, i: Nat, j: Nat) -> Real:
    return (foRB(L, b, i, j) + foRB(L, b, j, i)) / 2 + (foEta() if i == j else 0)
@table(9, 2, foMax(), foMax())
def foAX(L: Nat, b: Nat, j: Nat, k: Nat) -> Real:
    return sum(foX(L, b, j, l) * foA(L, b, k, l) for l in range(foSize(L, b))) if max(j, k) < foSize(L, b) else 0
@table(9, 2, foMax(), foMax())
def foP(L: Nat, b: Nat, i: Nat, j: Nat) -> Real:
    return sum(foX(L, b, i, k) * foAX(L, b, j, k) for k in range(foSize(L, b))) if j <= i and i < foSize(L, b) else 0
assert all(psd(foSize(3 * u + v, b), lambda i, j: 2 * foX(3 * u + v, b, i, j) - foP(3 * u + v, b, max(i, j), min(i, j))
    - foW(3 * u + v, foPa(3 * u + v, b, i), foPb(3 * u + v, b, i), foPa(3 * u + v, b, j), foPb(3 * u + v, b, j)))
    for u in range(3) for v in range(3) for b in range(2))

def foZL(t: Nat, p: Nat, q: Nat, r: Nat, s: Nat) -> Real:
    a = foSh(p)
    b = foSh(q)
    c = foSh(r)
    d = foSh(s)
    e = foH(p)
    f = foH(q)
    g = foH(r)
    h = foH(s)
    return sum(foZ(t, L, a, b, c, d) * hB(e, f, g, h, L) if foPar(L, a, b) == foPar(L, c, d) and foPar(L, a, b) < 2 else 0 for L in range(9))
@table(foN(), foN())
def foK(p: Nat, r: Nat) -> Real:
    return sum(2 * (foZL(0, q, p, q, r) + foZL(0, p, q, r, q)) - foZL(0, q, p, r, q) - foZL(0, p, q, q, r) - foZL(1, p, q, r, q)
        - 3 * foZL(2, p, q, r, q) for q in range(foN())) - 2 * foZL(1, foN(), 0, p, r)
foE = show(sum(4 * foZL(0, p, q, p, q) - 2 * foZL(0, p, q, q, p) for p in range(foN()) for q in range(foN())) + foZL(1, foN(), 0, foN(), 0)
    + 4 * (sum(foRho(1, L) * hEps(1, L) for L in range(9)) + 2 * sum(foRho(2, L) * hEps(2, L) for L in range(9))) * real(foN()) ** 4)

# One atomic fragment. Shell fbNS() and orbital fbN() are phantoms, which border the G matrix.
def fbAt() -> Nat: ...
def fbN() -> Nat: ...
def fbNS() -> Nat: ...
def fbNE() -> Nat: ...
def fbSh(p: Nat) -> Nat: ...
def fbH(p: Nat) -> Nat: ...
def fbL(a: Nat) -> Nat: ...
def fbEx(e: Nat) -> Real: ...
def fbCo(a: Nat, e: Nat) -> Real: ...
def fbGam() -> Real: ...
def fbOff() -> Real: ...
def fbEta() -> Real: ...
def fbRho(t: Nat, L: Nat) -> Real: ...
def fbRhoR() -> Real: ...
def fbSize(L: Nat, b: Nat) -> Nat: ...
def fbMax() -> Nat: ...
def fbPa(L: Nat, b: Nat, i: Nat) -> Nat: ...
def fbPb(L: Nat, b: Nat, i: Nat) -> Nat: ...
def fbPos(L: Nat, a: Nat, b: Nat) -> Nat: ...
@table(9, fbNS() + 1, fbNS() + 1)
def fbPar(L: Nat, a: Nat, b: Nat) -> Nat:
    return hPar(L, fbL(a), fbL(b))
assert 0 < fbGam() and all(fbGam() / 4 < fbEx(e) for e in range(fbNE()))
assert all(fbSh(p) < fbNS() and fbH(p) < 25 and hL(fbH(p)) == fbL(fbSh(p)) for p in range(fbN()))
assert all(fbL(a) < 5 and all(sum(1 if fbSh(p) == a and fbH(p) == m else 0 for p in range(fbN()))
    == sum(1 if fbL(a) * fbL(a) + k == m else 0 for k in range(2 * fbL(a) + 1)) for m in range(25)) for a in range(fbNS()))
assert all(fbPa(L, b, i) < fbNS() and fbPb(L, b, i) < fbNS() and fbPar(L, fbPa(L, b, i), fbPb(L, b, i)) == b
    and fbPos(L, fbPa(L, b, i), fbPb(L, b, i)) == i for L in range(9) for b in range(2) for i in range(fbSize(L, b)))
assert all(2 <= fbPar(L, a, b) or (fbPos(L, a, b) < fbSize(L, fbPar(L, a, b)) and fbPa(L, fbPar(L, a, b), fbPos(L, a, b)) == a
    and fbPb(L, fbPar(L, a, b), fbPos(L, a, b)) == b) for L in range(9) for a in range(fbNS()) for b in range(fbNS()))

# Integrals of the inverse kernel.
fbNJ = 2 * vRN()
fbNEE = fbNE() * fbNE()
def fbKg(n: Nat) -> Real:
    return 0 if n == 0 else fbGam()
def fbKd(n: Nat) -> Real:
    return 1.000001 * (1 if n == 0 else exp(-fbOff()))
@table(fbNJ)
def fbKc(j: Nat) -> Real:
    return fbKd(j // vRN()) * vRC(j % vRN())
@table(fbNJ)
def fbKa(j: Nat) -> Real:
    return abs(vRA(j % vRN())) + fbKg(j // vRN()) / 4
def fbKp(e: Nat, j: Nat) -> Real:
    return fbEx(e // fbNE()) + fbEx(e % fbNE()) - fbKg(j // vRN()) / 2
@table(fbNEE, fbNEE, fbNJ)
def fbKs(e: Nat, f: Nat, j: Nat) -> Real:
    return 1 / sqrt(fbKp(e, j) + fbKa(j) * fbKp(f, j) / (fbKp(f, j) + fbKa(j)))
@table(fbNEE, fbNJ)
def fbKu(f: Nat, j: Nat) -> Real:
    return 1 / sqrt(fbKp(f, j) + fbKa(j))
@table(fbNEE, fbNEE, 9, fbNJ)
def fbKsp(e: Nat, f: Nat, M: Nat, j: Nat) -> Real:
    return fbKs(e, f, j) ** (M + 3)
@table(fbNEE, 9, fbNJ)
def fbKup(f: Nat, N: Nat, j: Nat) -> Real:
    return fbKc(j) * fbKu(f, j) ** (N + 3)
@table(fbNEE, fbNEE, 9, fbNJ)
def fbKtp(e: Nat, f: Nat, n: Nat, j: Nat) -> Real:
    return (fbKa(j) * fbKs(e, f, j) * fbKu(f, j)) ** n
@table(fbNEE, fbNEE, 9, 9, 9)
def fbPr(e: Nat, f: Nat, n: Nat, M: Nat, N: Nat) -> Real:
    return sum(fbKsp(e, f, M, j) * fbKup(f, N, j) * fbKtp(e, f, n, j) for j in range(fbNJ)) if hUse(n, M, N) == 1 else 0
@table(fbNS(), fbNS(), fbNEE)
def fbCC(a: Nat, c: Nat, e: Nat) -> Real:
    return fbCo(a, e // fbNE()) * fbCo(c, e % fbNE())
@table(9, 9, fbNS(), fbNS(), fbNEE)
def fbT1(n: Nat, M: Nat, b: Nat, d: Nat, e: Nat) -> Real:
    N = fbL(b) + fbL(d)
    return sum(fbCC(b, d, f) * fbPr(e, f, n, M, N) for f in range(fbNEE)) if hUse(n, M, N) == 1 else 0
@table(fbNS(), fbNS(), fbNS(), fbNS(), 9)
def fbRad(b: Nat, d: Nat, a: Nat, c: Nat, n: Nat) -> Real:
    M = fbL(a) + fbL(c)
    return sum(fbCC(a, c, e) * fbT1(n, M, b, d, e) for e in range(fbNEE)) if hUse(n, M, fbL(b) + fbL(d)) == 1 else 0
def fbR(K: Nat, a: Nat, b: Nat, c: Nat, d: Nat) -> Real:
    return sum(hRec(0, fbL(a), fbL(b), fbL(c), fbL(d), n, K) * fbRad(b, d, a, c, n) for n in range(9)) \
        if fbPar(K, a, b) == fbPar(K, c, d) and fbPar(K, a, b) < 2 else 0

# The sums of squares: t = 0 is Q, t = 1 is the singlet G, and t = 2 is the triplet G.
def fbRank(t: Nat, L: Nat, b: Nat) -> Nat: ...
def fbRmax() -> Nat: ...
def fbFo(t: Nat, L: Nat, b: Nat, k: Nat) -> Nat: ...
def fbFd(i: Nat) -> Real: ...
def fbFe(i: Nat) -> Real: ...
def fbFr(t: Nat, L: Nat, b: Nat, i: Nat) -> Real: ...
def fbRep(L: Nat, b: Nat, i: Nat) -> Nat: ...
def fbSg(L: Nat, b: Nat, i: Nat) -> Real: ...
def fbSym(L: Nat, b: Nat) -> Nat: ...
@table(3, 9, 2, fbMax(), fbRmax())
def fbF(t: Nat, L: Nat, b: Nat, i: Nat, k: Nat) -> Real:
    x = fbFo(t, L, b, k) + (fbRep(L, b, i) if t == 0 else i)
    return (fbFd(x) + 256 * fbFe(x)) * fbFr(t, L, b, i) * (fbSg(L, b, i) if t == 0 and fbSym(L, b) <= k else 1) \
        if k < fbRank(t, L, b) and i <= fbSize(L, b) else 0
@table(3, 9, 2, fbMax(), fbMax())
def fbZT(t: Nat, L: Nat, b: Nat, i: Nat, j: Nat) -> Real:
    return sum(fbF(t, L, b, i, k) * fbF(t, L, b, j, k) for k in range(fbRank(t, L, b))) if j <= i and i <= fbSize(L, b) else 0
def fbZ(t: Nat, L: Nat, a: Nat, b: Nat, c: Nat, d: Nat) -> Real:
    p = fbPar(L, a, b)
    return fbZT(t, L, p, max(fbPos(L, a, b), fbPos(L, c, d)), min(fbPos(L, a, b), fbPos(L, c, d))) if p == fbPar(L, c, d) and p < 2 else 0
def fbW0(K: Nat, a: Nat, b: Nat, c: Nat, d: Nat) -> Real:
    return (fbZ(0, K, a, b, c, d) + sum(hRec(1, fbL(a), fbL(b), fbL(c), fbL(d), L, K) * (fbZ(1, L, a, c, d, b) - fbZ(2, L, a, c, d, b)) for L in range(9))
        - 2 * sum(hRec(2, fbL(a), fbL(b), fbL(c), fbL(d), L, K) * fbZ(2, L, a, d, c, b) for L in range(9)))
def fbW(K: Nat, a: Nat, b: Nat, c: Nat, d: Nat) -> Real:
    return (fbW0(K, a, b, c, d) + fbW0(K, b, a, d, c)) / 2
assert all(abs(fbRad(b, d, a, c, L)) <= fbRho(0, L) and abs(fbZ(1, L, a, b, c, d) - fbZ(2, L, a, b, c, d)) <= fbRho(1, L)
    and abs(fbZ(2, L, a, b, c, d)) <= fbRho(2, L) and abs(fbR(L, a, b, c, d)) <= fbRhoR()
    for a in range(fbNS()) for b in range(fbNS()) for c in range(fbNS()) for d in range(fbNS()) for L in range(9))
assert show(25 * sum(fbRho(0, L) * hEps(0, L) for L in range(9)) * real(fbN()) ** 4
    + 153 ** 2 * real(fbNS()) ** 4 * fbRhoR() * hEpsO() * (2 + 153 * hEpsO())) <= fbEta()

# Bazley's inner projection lies above the two-body part of the squares.
def fbXo(L: Nat, b: Nat) -> Nat: ...
def fbXn(L: Nat, b: Nat) -> Nat: ...
def fbXd(i: Nat) -> Real: ...
def fbXe(i: Nat) -> Real: ...
def fbXr(L: Nat, b: Nat, i: Nat) -> Real: ...
def fbXv(i: Nat) -> Real:
    return fbXd(i) + 256 * fbXe(i)
@table(9, 2, fbMax(), fbMax())
def fbX(L: Nat, b: Nat, i: Nat, j: Nat) -> Real:
    u = max(fbRep(L, b, i), fbRep(L, b, j))
    v = min(fbRep(L, b, i), fbRep(L, b, j))
    return fbXr(L, b, i) * fbXr(L, b, j) * (fbXv(fbXo(L, b) + u * fbXn(L, b) + v)
        + fbSg(L, b, i) * fbSg(L, b, j) * fbXv(fbXo(L, b) + v * fbXn(L, b) + u + 1)) if max(i, j) < fbSize(L, b) else 0
@table(9, 2, fbMax(), fbMax())
def fbRB(L: Nat, b: Nat, i: Nat, j: Nat) -> Real:
    return fbR(L, fbPa(L, b, i), fbPb(L, b, i), fbPa(L, b, j), fbPb(L, b, j)) if max(i, j) < fbSize(L, b) else 0
@table(9, 2, fbMax(), fbMax())
def fbA(L: Nat, b: Nat, i: Nat, j: Nat) -> Real:
    return (fbRB(L, b, i, j) + fbRB(L, b, j, i)) / 2 + (fbEta() if i == j else 0)
@table(9, 2, fbMax(), fbMax())
def fbAX(L: Nat, b: Nat, j: Nat, k: Nat) -> Real:
    return sum(fbX(L, b, j, l) * fbA(L, b, k, l) for l in range(fbSize(L, b))) if max(j, k) < fbSize(L, b) else 0
@table(9, 2, fbMax(), fbMax())
def fbP(L: Nat, b: Nat, i: Nat, j: Nat) -> Real:
    return sum(fbX(L, b, i, k) * fbAX(L, b, j, k) for k in range(fbSize(L, b))) if j <= i and i < fbSize(L, b) else 0
assert all(psd(fbSize(3 * u + v, b), lambda i, j: 2 * fbX(3 * u + v, b, i, j) - fbP(3 * u + v, b, max(i, j), min(i, j))
    - fbW(3 * u + v, fbPa(3 * u + v, b, i), fbPb(3 * u + v, b, i), fbPa(3 * u + v, b, j), fbPb(3 * u + v, b, j)))
    for u in range(3) for v in range(3) for b in range(2))

def fbZL(t: Nat, p: Nat, q: Nat, r: Nat, s: Nat) -> Real:
    a = fbSh(p)
    b = fbSh(q)
    c = fbSh(r)
    d = fbSh(s)
    e = fbH(p)
    f = fbH(q)
    g = fbH(r)
    h = fbH(s)
    return sum(fbZ(t, L, a, b, c, d) * hB(e, f, g, h, L) if fbPar(L, a, b) == fbPar(L, c, d) and fbPar(L, a, b) < 2 else 0 for L in range(9))
@table(fbN(), fbN())
def fbK(p: Nat, r: Nat) -> Real:
    return sum(2 * (fbZL(0, q, p, q, r) + fbZL(0, p, q, r, q)) - fbZL(0, q, p, r, q) - fbZL(0, p, q, q, r) - fbZL(1, p, q, r, q)
        - 3 * fbZL(2, p, q, r, q) for q in range(fbN())) - 2 * fbZL(1, fbN(), 0, p, r)
fbE = show(sum(4 * fbZL(0, p, q, p, q) - 2 * fbZL(0, p, q, q, p) for p in range(fbN()) for q in range(fbN())) + fbZL(1, fbN(), 0, fbN(), 0)
    + 4 * (sum(fbRho(1, L) * hEps(1, L) for L in range(9)) + 2 * sum(fbRho(2, L) * hEps(2, L) for L in range(9))) * real(fbN()) ** 4)

# The fragments' orbitals are the first members of the contracted basis.
faStart = 0
assert all(oCL(faStart + p) == faNE() and all(oCC(faStart + p, e) == faCo(faSh(p), e) and (faCo(faSh(p), e) == 0
    or (oAt(oYS(oCI(faStart + p, e))) == faAt() and oEx(oYS(oCI(faStart + p, e))) == faEx(e) and oYH(oCI(faStart + p, e)) == faH(p)))
    for e in range(faNE())) for p in range(faN()))
assert psd(faN(), lambda p, q: (real(1) if p == q else 0) - oCM(10, faStart + p, faStart + q))
def faKK(k: Nat, l: Nat) -> Real:
    return (faK(k - faStart, l - faStart) if faStart <= l and l < faStart + faN() else 0) if faStart <= k and k < faStart + faN() else 0
foStart = faN()
assert all(oCL(foStart + p) == foNE() and all(oCC(foStart + p, e) == foCo(foSh(p), e) and (foCo(foSh(p), e) == 0
    or (oAt(oYS(oCI(foStart + p, e))) == foAt() and oEx(oYS(oCI(foStart + p, e))) == foEx(e) and oYH(oCI(foStart + p, e)) == foH(p)))
    for e in range(foNE())) for p in range(foN()))
assert psd(foN(), lambda p, q: (real(1) if p == q else 0) - oCM(10, foStart + p, foStart + q))
def foKK(k: Nat, l: Nat) -> Real:
    return (foK(k - foStart, l - foStart) if foStart <= l and l < foStart + foN() else 0) if foStart <= k and k < foStart + foN() else 0
fbStart = faN() + foN()
assert all(oCL(fbStart + p) == fbNE() and all(oCC(fbStart + p, e) == fbCo(fbSh(p), e) and (fbCo(fbSh(p), e) == 0
    or (oAt(oYS(oCI(fbStart + p, e))) == fbAt() and oEx(oYS(oCI(fbStart + p, e))) == fbEx(e) and oYH(oCI(fbStart + p, e)) == fbH(p)))
    for e in range(fbNE())) for p in range(fbN()))
assert psd(fbN(), lambda p, q: (real(1) if p == q else 0) - oCM(10, fbStart + p, fbStart + q))
def fbKK(k: Nat, l: Nat) -> Real:
    return (fbK(k - fbStart, l - fbStart) if fbStart <= l and l < fbStart + fbN() else 0) if fbStart <= k and k < fbStart + fbN() else 0
assert faN() + foN() + fbN() <= oNB()

# The fragments' shares of the repulsion add up to at most 1.
def zSep(g: Real, h: Real, a: Nat, b: Nat) -> Real:
    return g * h / (g + h) * nucD(a, b) ** 2
assert (faOff() + fbOff() <= zSep(faGam(), fbGam(), faAt(), fbAt()) and foOff() + fbOff() <= zSep(foGam(), fbGam(), foAt(), fbAt())
    and 1000000000000 <= exp(zSep(faGam(), foGam(), faAt(), foAt()) - faOff() - foOff()))

# Filling the levels.
def zR() -> Nat: ...
def zL(k: Nat, r: Nat) -> Real: ...
@table(oNB(), oNB())
def zM(k: Nat, l: Nat) -> Real:
    return sum(zL(k, r) * zL(l, r) for r in range(zR()))
def zF(k: Nat, l: Nat) -> Real:
    return (faKK(k, l) + foKK(k, l) + fbKK(k, l)) / 2 + zM(k, l)
assert psd(oNK(), lambda k, l: oMM(l, k) + (zF(k, l) if k < oNB() and l < oNB() else 0) - (0.000000001 if k == l else 0))
assert oTh0() + sum(oTh(a) for a in range(5)) + 224 * ykH() <= 1
zMu = sum(aFloor(a) - oTh(a) * cShift() for a in range(5))
zLower = (nucE - 1162 * ykD() - 378 * lFloor() - 14 * lK(0, 0) - lE / 2 + 28 * zMu
    - 2 * sum(zM(k, l) * oCM(10, k, l) for k in range(oNB()) for l in range(oNB())) - (faE + foE + fbE) / 2)

assert -325.651154 <= show(zLower)
assert show(uUpper) < -321.05843
```

## Proof

Comments that start with `-->` or `/->` are Lean's own output: what is new in the first goal and its hypotheses before the next tactic, apart from very long entries. In them, … is a subterm that hasn't changed since that goal or hypothesis was last shown.

```lean
-- Left out here: 1372 repetitive declarations (Config, unit, unitOf, …, Facts).
section
noncomputable section
namespace S
open Real Finset QM Numerics

/-- A sum of Gaussians. -/
def gs (n : ℕ) (c a : ℕ → ℝ) (r : ℝ) : ℝ := ∑ j ∈ range n, c j * exp (-a j * r ^ 2)

def ctr (a : ℕ) : Space := !₂[nucX a 0, nucX a 1, nucX a 2]

theorem ctr_apply (a : ℕ) (k : Fin 3) : ctr a k = nucX a k := by fin_cases k <;> rfl

theorem nsq (x : Space) : ‖x‖ ^ 2 = x 0 ^ 2 + x 1 ^ 2 + x 2 ^ 2 := by
  rw [EuclideanSpace.real_norm_sq_eq, Fin.sum_univ_three]

theorem ctr_dist (a b : ℕ) : ‖ctr a - ctr b‖ = nucD a b := by
  rw [← sqrt_sq (norm_nonneg _), nsq]
  --> ⊢ √((ctr a - ctr b).ofLp 0 ^ 2 + (ctr a - ctr b).ofLp 1 ^ 2 + (ctr a - ctr b).ofLp 2 ^ 2) = nucD a b
  simp [nucD, sum_range_succ, ctr]

theorem gauss_le_one {a : ℝ} (h : 0 ≤ a) (r : ℝ) : exp (-a * r ^ 2) ≤ 1 :=
  exp_le_one_iff.2 (by nlinarith [sq_nonneg r])

theorem slow_gs {E : Type*} [NormedAddCommGroup E] [NormedSpace ℝ E] [MeasurableSpace E] [BorelSpace E] {n : ℕ} {c a : ℕ → ℝ}
    (ha : ∀ j < n, 0 ≤ a j) {r : E → ℝ} (hr : Measurable r) : Slow fun x => gs n c a (r x) := by
  refine Slow.of_bounded (by unfold gs; fun_prop) (∑ j ∈ range n, |c j|) fun x => ?_
  refine (abs_sum_le_sum_abs _ _).trans (sum_le_sum fun j hj => ?_)
  rw [abs_mul, abs_exp]
  exact mul_le_of_le_one_right (abs_nonneg _) (gauss_le_one (ha j (mem_range.1 hj)) _)

theorem gs_tan {n : ℕ} {c a : ℕ → ℝ} (h : ∀ j < n, 0 ≤ c j) (r x : ℝ) :
    gs n c a r - gs n (fun j => c j * a j) a r * (x ^ 2 - r ^ 2) ≤ gs n c a x := by
  simp only [gs, sum_mul, ← sum_sub_distrib]
  --> ⊢ ∑ x_1 ∈ range n, (c x_1 * rexp (-a x_1 * r ^ 2) - c x_1 * a x_1 * rexp (-a x_1 * r ^ 2) * (x ^ 2 - r ^ 2)) ≤ ∑ j ∈ range n, c j * rexp (-a j * x ^ 2)
  refine sum_le_sum fun j hj => ?_
  --> j : ℕ;  hj : j ∈ range n
  --> ⊢ c j * rexp (-a j * r ^ 2) - c j * a j * rexp (-a j * r ^ 2) * (x ^ 2 - r ^ 2) ≤ c j * rexp (-a j * x ^ 2)
  have h1 := add_one_le_exp (-a j * (x ^ 2 - r ^ 2))
  --> h1 : -a j * (x ^ 2 - r ^ 2) + 1 ≤ rexp (-a j * (x ^ 2 - r ^ 2))
  rw [show -a j * x ^ 2 = -a j * r ^ 2 + -a j * (x ^ 2 - r ^ 2) by ring, exp_add]
  --> ⊢ … ≤ c j * (rexp (-a j * r ^ 2) * rexp (-a j * (x ^ 2 - r ^ 2)))
  nlinarith [mul_le_mul_of_nonneg_left h1 (mul_nonneg (h j (mem_range.1 hj)) (exp_pos (-a j * r ^ 2)).le)]

theorem gauss_anti {a r x : ℝ} (h : 0 ≤ a) (hr : 0 ≤ r) (hx : r ≤ x) : exp (-a * x ^ 2) ≤ exp (-a * r ^ 2) :=
  exp_le_exp.2 (by nlinarith [pow_le_pow_left₀ hr hx 2])

theorem gs_anti {n : ℕ} {c a : ℕ → ℝ} (h : ∀ j < n, 0 ≤ c j ∧ 0 ≤ a j) {r x : ℝ} (hr : 0 ≤ r) (hx : r ≤ x) :
    gs n c a x ≤ gs n c a r :=
  sum_le_sum fun j hj => mul_le_mul_of_nonneg_left (gauss_anti (h j (mem_range.1 hj)).2 hr hx) (h j (mem_range.1 hj)).1

theorem yuk_tan {r x : ℝ} (hr : 0 < r) (hx : 0 < x) : yukTan r x ≤ yuk x := by
  have e : yuk x = yuk r * exp (-0.16 * (x - r) - log (x / r)) := by
    unfold yuk
    --> ⊢ rexp (-0.16 * x) / x = rexp (-0.16 * r) / r * rexp (-0.16 * (x - r) - log (x / r))
    rw [exp_sub, exp_log (by positivity), mul_sub, exp_sub]
    --> ⊢ rexp (-0.16 * x) / x = rexp (-0.16 * r) / r * (rexp (-0.16 * x) / rexp (-0.16 * r) / (x / r))
    field_simp
  have h1 := add_one_le_exp (-0.16 * (x - r) - log (x / r))
  --> h1 : -0.16 * (x - r) - log (x / r) + 1 ≤ rexp (-0.16 * (x - r) - log (x / r))
  have h2 := log_le_sub_one_of_pos (div_pos hx hr)
  --> h2 : log (x / r) ≤ x / r - 1
  have h3 : (0.08 / r + 1 / (2 * r ^ 2)) * (x ^ 2 - r ^ 2) =
      0.16 * (x - r) + (x / r - 1) + (0.08 / r + 1 / (2 * r ^ 2)) * (x - r) ^ 2 := by field_simp; /-> ⊢ (8e-2 * r * 2 + 1) * (x ^ 2 - r ^ 2) = (x - r) * (r * 2 * (r * 0.16 + 1) + (8e-2 * r * 2 + 1) * (x - r)) -/ ring
  have h4 : 0 ≤ (0.08 / r + 1 / (2 * r ^ 2)) * (x - r) ^ 2 := by positivity
  rw [e, yukTan]
  --> ⊢ yuk r * (1 - (8e-2 / r + 1 / (2 * r ^ 2)) * (x ^ 2 - r ^ 2)) ≤ yuk r * rexp (-0.16 * (x - r) - log (x / r))
  exact mul_le_mul_of_nonneg_left (by linarith) (by unfold yuk; /-> ⊢ 0 ≤ rexp (-0.16 * r) / r -/ positivity)

theorem yuk_anti {r x : ℝ} (hr : 0 < r) (hx : r ≤ x) : yuk x ≤ yuk r :=
  div_le_div₀ (exp_pos _).le (exp_le_exp.2 (by linarith)) hr hx

theorem yuk_abs {r : ℝ} (hr : 0 ≤ r) : |yuk r| ≤ 1 / r := by
  rw [yuk, abs_of_nonneg (by positivity)]
  exact div_le_div_of_nonneg_right (exp_le_one_iff.2 (by linarith)) hr

theorem between {a b x p q : ℝ} (h1 : a ≤ x) (h2 : x ≤ b) (ha : p + q * (a - x) ≤ 0) (hb : p + q * (b - x) ≤ 0) :
    p ≤ 0 := by
  rcases le_total 0 q with h | h <;> nlinarith

def yg (r : ℝ) : ℝ := gs ykN ykC ykA r

theorem yuk_bounds (F : Base.Facts) {x : ℝ} (hx : 0 < x) :
    yuk x ≤ yg x + ykH * (1 / x ^ 2) + ykD ∧ ykS * yg x - ykD ≤ yuk x := by
  obtain ⟨hc, ⟨hH, hD, hS⟩, ⟨e1, e2, e3⟩, cell, -⟩ := F
  --> hc : ∀ j < ykN, 0 ≤ ykC j ∧ 0 ≤ ykA j;  hH : 0 < ykH;  hD : 0 < ykD;  hS : 0 < ykS
  --> e1 : yuk (ykR ykM) ≤ ykD;  e2 : ykS * ykV ykM ≤ ykD;  e3 : ykS * ∑ j ∈ range ykN, ykC j ≤ yuk ykH
  --> cell : ∀ i < ykM, yuk (ykR i) ≤ ykV i + ykH / ykR (i + 1) ^ 2 + ykD ∧ yuk (ykR (i + 1)) ≤ ykV i - ykW i * (ykR (i + 1) ^ 2 - ykR i ^ 2) + ykH / ykR (i + 1) ^ 2 + ykD ∧ ykS * ykV i ≤ yuk (ykR i) + ykD ∧ ykS * ykV (i + 1) ≤ yukTan (ykR i) (ykR (i + 1)) + ykD
  have hV (i) : ykV i = yg (ykR i) := rfl
  have hR (i) : 0 < ykR i := by unfold ykR; /-> ⊢ 0 < ykH * rexp (↑i * ykStep) -/ positivity
  have g0 : 0 ≤ yg x := sum_nonneg fun j hj => mul_nonneg (hc j (mem_range.1 hj)).1 (exp_pos _).le
  have p0 : 0 ≤ ykH * (1 / x ^ 2) := by positivity
  simp only [hV] at e2 cell
  --> e2 : ykS * yg (ykR ykM) ≤ ykD
  --> cell : ∀ i < ykM, yuk (ykR i) ≤ yg (ykR i) + ykH / ykR (i + 1) ^ 2 + ykD ∧ yuk (ykR (i + 1)) ≤ yg (ykR i) - … + ykH / ykR (i + 1) ^ 2 + ykD ∧ ykS * yg (ykR i) ≤ yuk (ykR i) + ykD ∧ ykS * yg (ykR (i + 1)) ≤ yukTan (ykR i) (ykR (i + 1)) + ykD
  rcases le_total x ykH with h | h
  --> h : x ≤ ykH
  · have a1 := (le_abs_self _).trans (yuk_abs hx.le)
    --> a1 : yuk x ≤ 1 / x
    have a2 : 1 / x ≤ ykH * (1 / x ^ 2) := by field_simp; /-> ⊢ x ≤ ykH -/ linarith
    have a3 : yg x ≤ ∑ j ∈ range ykN, ykC j := (gs_anti hc le_rfl hx.le).trans (by simp [gs])
    exact ⟨by linarith, by nlinarith [yuk_anti hx h]⟩
  --> h : ykH ≤ x
  rcases le_or_gt (ykR ykM) x with h' | h'
  --> h' : ykR ykM ≤ x
  · have a3 : yg x ≤ yg _ := gs_anti hc (hR _).le h'
    --> a3 : yg x ≤ yg (ykR ykM)
    have : 0 ≤ yuk x := by unfold yuk; /-> ⊢ 0 ≤ rexp (-0.16 * x) / x -/ positivity
    exact ⟨by linarith [yuk_anti (hR _) h'], by nlinarith⟩
  --> h' : x < ykR ykM
  obtain ⟨i, hi, l, u⟩ := exists_mesh_cell (m := ykM) (x := x) ykR
    (Nat.pos_of_ne_zero fun h0 => by
      --> h0 : ykM = 0  ⊢ False
      simp [h0, ykR] at h'
      --> h' : x < ykH
      linarith) ⟨by simpa [ykR] using h, h'.le⟩
  --> i : ℕ;  hi : i < ykM;  l : ykR i ≤ x;  u : x ≤ ykR (i + 1)
  obtain ⟨c1, c2, c3, c4⟩ := cell i hi
  --> c1 : yuk (ykR i) ≤ yg (ykR i) + ykH / ykR (i + 1) ^ 2 + ykD
  --> c2 : yuk (ykR (i + 1)) ≤ yg (ykR i) - ykW i * (ykR (i + 1) ^ 2 - ykR i ^ 2) + ykH / ykR (i + 1) ^ 2 + ykD
  --> c3 : ykS * yg (ykR i) ≤ yuk (ykR i) + ykD
  --> c4 : ykS * yg (ykR (i + 1)) ≤ yukTan (ykR i) (ykR (i + 1)) + ykD
  have l2 := pow_le_pow_left₀ (hR i).le l 2
  --> l2 : ykR i ^ 2 ≤ x ^ 2
  have u2 := pow_le_pow_left₀ hx.le u 2
  --> u2 : x ^ 2 ≤ ykR (i + 1) ^ 2
  have gt (r y : ℝ) : yg r - gs ykN (fun j => ykC j * ykA j) ykA r * (y ^ 2 - r ^ 2) ≤ yg y :=
    gs_tan (fun j hj => (hc j hj).1) r y
  constructor
  --> ⊢ yuk x ≤ yg x + ykH * (1 / x ^ 2) + ykD
  · have t1 := yuk_tan hx (hR i)
    --> t1 : yukTan x (ykR i) ≤ yuk (ykR i)
    have t2 := yuk_tan hx (hR (i + 1))
    --> t2 : yukTan x (ykR (i + 1)) ≤ yuk (ykR (i + 1))
    have t3 : yg (ykR i) - ykW i * _ ≤ _ := gt (ykR i) x
    --> t3 : yg (ykR i) - ykW i * (x ^ 2 - ykR i ^ 2) ≤ yg x
    have t4 : ykH / ykR (i + 1) ^ 2 ≤ ykH * (1 / x ^ 2) := by rw [mul_one_div]; /-> ⊢ ykH / ykR (i + 1) ^ 2 ≤ ykH / x ^ 2 -/ gcongr
    unfold yukTan at t1 t2
    --> t1 : yuk x * (1 - (8e-2 / x + 1 / (2 * x ^ 2)) * (ykR i ^ 2 - x ^ 2)) ≤ yuk (ykR i)
    --> t2 : yuk x * (1 - (8e-2 / x + 1 / (2 * x ^ 2)) * (ykR (i + 1) ^ 2 - x ^ 2)) ≤ yuk (ykR (i + 1))
    have := between (p := yuk x - (yg (ykR i) - ykW i * (x ^ 2 - ykR i ^ 2) + ykH / ykR (i + 1) ^ 2 + ykD))
      (q := ykW i - yuk x * (0.08 / x + 1 / (2 * x ^ 2))) l2 u2 (by linarith) (by linarith)
    --> this : yuk x - (yg (ykR i) - ykW i * (x ^ 2 - ykR i ^ 2) + ykH / ykR (i + 1) ^ 2 + ykD) ≤ 0
    linarith
  --> ⊢ ykS * yg x - ykD ≤ yuk x
  · have t1 := mul_le_mul_of_nonneg_left (gt x (ykR i)) hS.le
    --> t1 : ykS * (yg x - gs ykN (fun j => ykC j * ykA j) ykA x * (ykR i ^ 2 - x ^ 2)) ≤ ykS * yg (ykR i)
    have t2 := mul_le_mul_of_nonneg_left (gt x (ykR (i + 1))) hS.le
    --> t2 : ykS * (yg x - gs ykN (fun j => ykC j * ykA j) ykA x * (ykR (i + 1) ^ 2 - x ^ 2)) ≤ ykS * yg (ykR (i + 1))
    have t3 := yuk_tan (hR i) hx
    --> t3 : yukTan (ykR i) x ≤ yuk x
    unfold yukTan at t3 c4
    --> c4 : ykS * yg (ykR (i + 1)) ≤ yuk (ykR i) * (1 - (8e-2 / ykR i + 1 / (2 * ykR i ^ 2)) * (ykR (i + 1) ^ 2 - ykR i ^ 2)) + ykD
    --> t3 : yuk (ykR i) * (1 - (8e-2 / ykR i + 1 / (2 * ykR i ^ 2)) * (x ^ 2 - ykR i ^ 2)) ≤ yuk x
    generalize (0.08 / ykR i + 1 / (2 * ykR i ^ 2)) = k at t3 c4
    --> k : ℝ;  t3 : yuk (ykR i) * (1 - k * (x ^ 2 - ykR i ^ 2)) ≤ yuk x
    --> c4 : ykS * yg (ykR (i + 1)) ≤ yuk (ykR i) * (1 - k * (ykR (i + 1) ^ 2 - ykR i ^ 2)) + ykD
    have := between (p := ykS * yg x - ykD - yuk (ykR i) * (1 - k * (x ^ 2 - ykR i ^ 2)))
      (q := yuk (ykR i) * k - ykS * gs ykN (fun j => ykC j * ykA j) ykA x) l2 u2 (by linarith) (by linarith)
    --> this : ykS * yg x - ykD - yuk (ykR i) * (1 - k * (x ^ 2 - ykR i ^ 2)) ≤ 0
    linarith

def Sys : Particles 28 := screened yuk 28 14 nuclei

theorem quantity_eq : quantity = Sys.groundEnergy := rfl

theorem nuclei_eq : nuclei = nucleiOf 5 nucZ nucX := rfl

theorem sys_potential (x : Config 28) : Sys.potential x =
    nucE + ∑ i, ((∑ j ∈ Iio i, yuk ‖x i - x j‖) - ∑ a ∈ range 5, nucZ a * yuk ‖x i - ctr a‖) := by
  have h : screenedRepulsion yuk nuclei = nucE := by
    rw [show nuclei = [(nucZ 0, ctr 0), (nucZ 1, ctr 1), (nucZ 2, ctr 2), (nucZ 3, ctr 3), (nucZ 4, ctr 4)] from rfl]
    --> ⊢ screenedRepulsion yuk [(nucZ 0, ctr 0), (nucZ 1, ctr 1), (nucZ 2, ctr 2), (nucZ 3, ctr 3), (nucZ 4, ctr 4)] = nucE
    have (a b : ℕ) : nucD a b = ‖ctr b - ctr a‖ := by rw [norm_sub_rev, ctr_dist]
    simp only [screenedRepulsion, nucE, sum_range_succ, this, List.map, List.sum_cons, List.sum_nil, sum_range_zero]
    ring
  simp only [Sys, screened, h]
  --> ⊢ nucE + ∑ i, (∑ j < i, yuk ‖x i - x j‖ - (List.map (fun n => n.1 * yuk ‖x i - n.2‖) nuclei).sum) = …
  simp only [nuclei_eq, sum_nucleiOf]
  --> ⊢ nucE + ∑ x_1, (∑ j < x_1, yuk ‖x x_1 - x j‖ - ∑ x_2 ∈ range 5, nucZ x_2 * yuk ‖x x_1 - !₂[nucX x_2 0, nucX x_2 1, nucX x_2 2]‖) = …
  rfl

theorem mild_yuk {N : ℕ} {A : Config N → Space} (h : Energy.Separation A) (hA : Measurable A) :
    Mild fun x => yuk ‖A x‖ :=
  (h.mild 1).mono (Measurable.aestronglyMeasurable (by unfold yuk; fun_prop)) fun x =>
    (yuk_abs (norm_nonneg _)).trans (le_abs_self _)

theorem sys_regular : Regular Sys := by
  refine Mild.regular ?_ (fun _ => one_pos) (sector_pauli 14)
  rw [funext sys_potential]
  exact (Mild.const _).add (Mild.sum _ fun i => (Mild.sum _ fun j => mild_yuk (Energy.pair i j) (by fun_prop)).sub
    (Mild.sum _ fun a => (mild_yuk (Energy.nucleus i _) (by fun_prop)).const_mul _))

theorem nucZ_pos (a : ℕ) : 0 ≤ nucZ a := by unfold nucZ; /-> ⊢ 0 ≤ if a = 0 then 8 else if a = 1 then 5 else if a = 2 then 13 else 1 -/ split_ifs <;> norm_num

theorem nucZ_sum : ∑ a ∈ range 5, nucZ a = 28 := by norm_num [sum_range_succ, nucZ]

/-- A bilinear form on trial functions. -/
def Bil (B : (Space → ℝ) → (Space → ℝ) → ℝ) : Prop :=
  ∀ (n m : ℕ) (c d : ℕ → ℝ) (u w : ℕ → Space → ℝ), (∀ i, Trial (u i)) → (∀ j, Trial (w j)) →
    B (fun x => ∑ i ∈ range n, c i * u i x) (fun x => ∑ j ∈ range m, d j * w j x) =
      ∑ i ∈ range n, c i * ∑ j ∈ range m, d j * B (u i) (w j)

def pot (V f g : Space → ℝ) : ℝ := ∫ x, V x * (f x * g x)
def ov (f g : Space → ℝ) : ℝ := ∫ x, f x * g x
def kin (f g : Space → ℝ) : ℝ := form₁ (fun _ => 0) f g
def coul (f g : Space → ℝ) : ℝ := ∫ x, ∫ y, f x * g y / ‖x - y‖

theorem sum_swap3 (s t : Finset ℕ) (c d : ℕ → ℝ) (A : ℕ → ℕ → ℝ) :
    ∑ i ∈ s, ∑ j ∈ t, c i * A i j * d j = ∑ i ∈ s, c i * ∑ j ∈ t, d j * A i j := by
  simp only [mul_sum]; exact sum_congr rfl fun i _ => sum_congr rfl fun j _ => by ring

theorem bil_form {V : Space → ℝ} (hV : Weight V) : Bil (form₁ V) := fun n m c d u w hu hw => by
  --> ⊢ (form₁ V (fun x => ∑ i ∈ range n, c i * u i x) fun x => ∑ j ∈ range m, d j * w j x) = ∑ i ∈ range n, c i * ∑ j ∈ range m, d j * form₁ V (u i) (w j)
  rw [form₁_sum_sum hV _ _ _ _ (fun i _ => hu i) fun j _ => hw j, sum_swap3]

theorem bil_kin : Bil kin := bil_form (Weight.const 0)

theorem form_split {V f g : Space → ℝ} (hV : Weight V) (hf : Trial f) (hg : Trial g) :
    form₁ V f g = kin f g + pot V f g := by
  rw [kin, form₁_eq hV hf hg, form₁_eq (Weight.const 0) hf hg]; simp [pot]

theorem trial_comb {u : ℕ → Space → ℝ} (hu : ∀ i, Trial (u i)) (n : ℕ) (c : ℕ → ℝ) :
    Trial fun x => ∑ i ∈ range n, c i * u i x := Trial.sum _ fun i _ => (hu i).const_mul _

theorem bil_pot {V : Space → ℝ} (hV : Weight V) : Bil (pot V) := fun n m c d u w hu hw => by
  --> ⊢ (pot V (fun x => ∑ i ∈ range n, c i * u i x) fun x => ∑ j ∈ range m, d j * w j x) = ∑ i ∈ range n, c i * ∑ j ∈ range m, d j * pot V (u i) (w j)
  have := bil_form hV n m c d u w hu hw
  --> this : (form₁ V (fun x => ∑ i ∈ range n, c i * u i x) fun x => ∑ j ∈ range m, d j * w j x) = ∑ i ∈ range n, c i * ∑ j ∈ range m, d j * form₁ V (u i) (w j)
  rw [form_split hV (trial_comb hu _ _) (trial_comb hw _ _), bil_kin n m c d u w hu hw] at this
  --> this : (∑ i ∈ range n, c i * ∑ j ∈ range m, d j * kin (u i) (w j) + pot V … fun x => ∑ i ∈ range m, d i * w i x) = …
  simp only [form_split hV (hu _) (hw _), mul_add, sum_add_distrib] at this
  --> this : … = ∑ i ∈ range n, c i * ∑ j ∈ range m, d j * kin (u i) (w j) + ∑ x ∈ range n, c x * ∑ x_1 ∈ range m, d x_1 * pot V (u x) (w x_1)
  linarith

theorem bil_ov : Bil ov := by
  have : ov = pot fun _ => 1 := by ext f g; /-> f g : Space → ℝ  ⊢ ov f g = pot (fun x => 1) f g -/ simp [ov, pot]
  --> this : ov = pot fun x => 1
  rw [this]; /-> ⊢ Bil (pot fun x => 1) -/ exact bil_pot (Weight.const 1)

theorem bil_coul : Bil coul := fun n m c d u w hu hw =>
  repulsion_sum_sum _ _ _ _ (fun i _ => (hu i).rapid) fun j _ => (hw j).rapid

theorem sum_trunc {n m : ℕ} (h : n ≤ m) {f : ℕ → ℝ} (hf : ∀ i, n ≤ i → f i = 0) :
    ∑ i ∈ range n, f i = ∑ i ∈ range m, f i :=
  sum_subset (range_mono h) fun i _ hi => hf i (by simpa using hi)

theorem abs_sum_le_of {n : ℕ} {f : ℕ → ℝ} {C : ℝ} (h : ∀ i < n, |f i| ≤ C) : |∑ i ∈ range n, f i| ≤ n * C :=
  (abs_sum_le_sum_abs _ _).trans (by simpa using sum_le_sum (s := range n) fun i hi => h i (mem_range.1 hi))

theorem abs_mul_le_of {a b A B : ℝ} (h : |a| ≤ A) (g : |b| ≤ B) : |a * b| ≤ A * B := by
  rw [abs_mul]; exact mul_le_mul h g (abs_nonneg _) ((abs_nonneg _).trans h)

def gcell (N n : ℕ) (c a : ℕ → ℝ) (r R : ℝ) (k : ℕ) : ℝ :=
  ∑ j ∈ range n, qm_below_gaussian (if a j = 0 then 0 else c j) (a j) N r R k

theorem gs_check {N n m : ℕ} {c a g : ℕ → ℝ} {B : ℝ} (ha : ∀ j < n, 0 ≤ a j) (hm : 0 < m) (g0 : g 0 = 0) (gm : g m = 0)
    (h : ∀ i < m, B - ∑ j ∈ range n, (if a j = 0 then c j else 0) ≤ gcell N n c a (g i) (g (i + 1)) 0 +
      ∑ k ∈ range N, min 0 (gcell N n c a (g i) (g (i + 1)) (k + 1))) {x : ℝ} (hx : 0 < x) : B ≤ gs n c a x := by
  have := Minorant.le (g := g) (Minorant.sum fun j hj => minorant_gaussian (if a j = 0 then 0 else c j) (ha j hj))
    h hm g0.ge hx (g0.le.trans hx.le) (.inl gm)
  --> this : (B - ∑ j ∈ range n, if a j = 0 then c j else 0) ≤ ∑ j ∈ range n, (if a j = 0 then 0 else c j) * rexp (-a j * x ^ 2)
  refine (sub_le_iff_le_add.1 this).trans (le_of_eq ?_)
  --> ⊢ (∑ j ∈ range n, (if a j = 0 then 0 else c j) * rexp (-a j * x ^ 2) + ∑ j ∈ range n, if a j = 0 then c j else 0) = gs n c a x
  rw [← sum_add_distrib]
  --> ⊢ ∑ x_1 ∈ range n, ((if a x_1 = 0 then 0 else c x_1) * rexp (-a x_1 * x ^ 2) + if a x_1 = 0 then c x_1 else 0) = gs n c a x
  refine sum_congr rfl fun j _ => ?_
  --> j : ℕ;  x✝ : j ∈ range n
  --> ⊢ ((if a j = 0 then 0 else c j) * rexp (-a j * x ^ 2) + if a j = 0 then c j else 0) = c j * rexp (-a j * x ^ 2)
  split_ifs with e <;> simp [e]

theorem gs_mul (n m : ℕ) (c a d b : ℕ → ℝ) (r : ℝ) :
    gs (n * m) (fun j => c (j / m) * d (j % m)) (fun j => a (j / m) + b (j % m)) r = gs n c a r * gs m d b r := by
  unfold gs
  rw [sum_range_div_mod n m fun i j => c i * d j * exp (-(a i + b j) * r ^ 2), sum_mul_sum]
  refine sum_congr rfl fun i _ => sum_congr rfl fun j _ => ?_
  rw [neg_add, add_mul, exp_add]; ring

def sph (A : Space) (a : ℝ) (m : ℕ) (x : Space) : ℝ :=
  ∑ t ∈ range (hT m), hC m t * gto a A (fun k => hP m t k) x

theorem trial_sph {a : ℝ} (h : 0 < a) (A : Space) (m : ℕ) : Trial (sph A a m) :=
  trial_comb (fun _ => trial_gto h) _ _

end S
end
end

-- Module Cid
section
noncomputable section
namespace S.Cid
open Finset

def d {X : Type} [DecidableEq X] (x y : X) : ℝ := if x = y then 1 else 0
theorem d_comm {X : Type} [DecidableEq X] (x y : X) : d x y = d y x := by simp [d, eq_comm]

section
variable {I A E : Type} [Fintype I] [Fintype A] [DecidableEq I] [DecidableEq A] [AddCommGroup E] [Module ℝ E]

structure Car (a c : I ⊕ A → Module.End ℝ E) (Φ : E) : Prop where
  r1 : ∀ x y u, a (.inr x) (c (.inr y) u) = d x y • u - c (.inr y) (a (.inr x) u)
  r2 : ∀ x y u, a (.inr x) (a (.inl y) u) = -a (.inl y) (a (.inr x) u)
  r3 : ∀ x y u, c (.inl x) (a (.inl y) u) = d x y • u - a (.inl y) (c (.inl x) u)
  r4 : ∀ x y u, c (.inl x) (c (.inr y) u) = -c (.inr y) (c (.inl x) u)
  r5 : ∀ x y u, a (.inl x) (c (.inr y) u) = -c (.inr y) (a (.inl x) u)
  r6 : ∀ x, a (.inr x) Φ = 0
  r7 : ∀ x, c (.inl x) Φ = 0

def alt (θ : I → I → A → A → ℝ) (i j : I) (x y : A) : ℝ := θ i j x y - θ j i x y - θ i j y x + θ j i y x

structure Amp (a c : I ⊕ A → Module.End ℝ E) (Φ : E) (ℓ : E →ₗ[ℝ] ℝ) (t : I → I → A → A → ℝ) : Prop where
  v0 : ℓ Φ = 1
  v1 : ∀ x i, ℓ (c (.inr x) (a (.inl i) Φ)) = 0
  v2 : ∀ x y i j, ℓ (c (.inr x) (c (.inr y) (a (.inl j) (a (.inl i) Φ)))) = t i j x y
  v3 : ∀ x y z u, ℓ (c (.inr x) (c (.inr y) (c (.inr z) u))) = 0

def X1 (t : I → I → A → A → ℝ) (i j : I) (x y : A) : I ⊕ A → I ⊕ A → ℝ
  | .inl p, .inl r => -(d p i * t r j x y) - d p j * t i r x y
  | .inr p, .inr r => d r x * t i j p y + d r y * t i j x p
  | _, _ => 0

def X2 (t : I → I → A → A → ℝ) (i j : I) (x y : A) : I ⊕ A → I ⊕ A → I ⊕ A → I ⊕ A → ℝ
  | .inl p, .inl q, .inl r, .inl s => d s q * (d r p * (t i j x y / 2)) - d s q * (d p i * t r j x y) - d s q * (d p j * t i r x y) +
      d p i * (d q j * (t r s x y / 2))
  | .inr p, .inl q, .inr r, .inl s => d s q * (d r x * t i j p y) + d s q * (d r y * t i j x p) - d r x * (d q i * t s j p y) -
      d r x * (d q j * t i s p y) - d r y * (d q i * t s j x p) - d r y * (d q j * t i s x p)
  | .inr p, .inr q, .inr r, .inr s => d r x * (d s y * (t i j p q / 2))
  | .inl p, .inl q, .inr r, .inr s => d r x * (d s y * (d p i * d q j))
  | _, _, _, _ => 0

def X0 (t : I → I → A → A → ℝ) : I ⊕ A → I ⊕ A → I ⊕ A → I ⊕ A → ℝ
  | .inl p, .inl q, .inl r, .inl s => d s q * (d r p * (1 / 2))
  | .inr p, .inr q, .inl r, .inl s => t r s p q / 4
  | _, _, _, _ => 0

def N1 : I ⊕ A → I ⊕ A → ℝ
  | .inl p, .inl r => d r p
  | _, _ => 0

theorem sum_alt {J : Type} [Fintype J] {w : J → J → J → J → ℝ} (hw : ∀ p q r s, w p q r s = w q p s r) (X : J → J → J → J → ℝ) :
    (∑ p, ∑ q, ∑ r, ∑ s, w p q r s * (X p q r s - X q p r s - X p q s r + X q p s r)) / 2 =
      ∑ p, ∑ q, ∑ r, ∑ s, (w p q r s - w p q s r) * X p q r s := by
  have s1 (F : J → J → J → J → ℝ) : ∑ p, ∑ q, ∑ r, ∑ s, F p q r s = ∑ p, ∑ q, ∑ r, ∑ s, F q p r s := sum_comm
  have s2 (F : J → J → J → J → ℝ) : ∑ p, ∑ q, ∑ r, ∑ s, F p q r s = ∑ p, ∑ q, ∑ r, ∑ s, F p q s r :=
    sum_congr rfl fun _ _ => sum_congr rfl fun _ _ => sum_comm
  have s3 (F : J → J → J → J → ℝ) : ∑ p, ∑ q, ∑ r, ∑ s, w p q r s * F p q r s = ∑ p, ∑ q, ∑ r, ∑ s, w p q r s * F q p s r := by
    rw [s1, s2]
    --> ⊢ ∑ p, ∑ q, ∑ r, ∑ s, w q p s r * F q p s r = ∑ p, ∑ q, ∑ r, ∑ s, w p q r s * F q p s r
    exact sum_congr rfl fun p _ => sum_congr rfl fun q _ => sum_congr rfl fun r _ => sum_congr rfl fun s _ => by rw [hw]
  simp only [mul_add, mul_sub, sub_mul, sum_add_distrib, sum_sub_distrib]
  --> ⊢ (∑ x, ∑ x_1, ∑ x_2, ∑ x_3, w x x_1 x_2 x_3 * X x x_1 x_2 x_3 - ∑ x, ∑ x_1, ∑ x_2, ∑ x_3, w x x_1 x_2 x_3 * X x_1 x x_2 x_3 - ∑ x, ∑ x_1, ∑ x_2, ∑ x_3, w x x_1 x_2 x_3 * X x x_1 x_3 x_2 + ∑ x, ∑ x_1, ∑ x_2, ∑ x_3, w x x_1 x_2 x_3 * X x_1 x x_3 x_2) / 2 = ∑ x, ∑ x_1, ∑ x_2, ∑ x_3, w x x_1 x_2 x_3 * X x x_1 x_2 x_3 - ∑ x, ∑ x_1, ∑ x_2, ∑ x_3, w x x_1 x_3 x_2 * X x x_1 x_2 x_3
  linarith [s3 X, s3 fun p q r s => X p q s r, s2 fun p q r s => w p q s r * X p q r s]

variable (h : I ⊕ A → I ⊕ A → ℝ) (w G : I ⊕ A → I ⊕ A → I ⊕ A → I ⊕ A → ℝ) (t : I → I → A → A → ℝ)

def E0 : ℝ := ∑ k, (h (.inl k) (.inl k) + ∑ l, G (.inl k) (.inl l) (.inl k) (.inl l) * (1 / 2))
def fock (p q : I ⊕ A) : ℝ := h p q + ∑ k, G p (.inl k) q (.inl k)
def sig (i j : I) (x y : A) : ℝ :=
  E0 h G * t i j x y + G (.inl i) (.inl j) (.inr x) (.inr y) +
  ∑ p, (fock h G (.inr p) (.inr x) * t i j p y + fock h G (.inr p) (.inr y) * t i j x p) -
  ∑ k, (fock h G (.inl i) (.inl k) * t k j x y + fock h G (.inl j) (.inl k) * t i k x y) +
  ∑ p, ∑ q, G (.inr p) (.inr q) (.inr x) (.inr y) * (t i j p q / 2) +
  ∑ k, ∑ l, G (.inl i) (.inl j) (.inl k) (.inl l) * (t k l x y / 2) -
  ∑ p, ∑ k, (G (.inr p) (.inl i) (.inr x) (.inl k) * t k j p y + G (.inr p) (.inl j) (.inr x) (.inl k) * t i k p y +
    G (.inr p) (.inl i) (.inr y) (.inl k) * t k j x p + G (.inr p) (.inl j) (.inr y) (.inl k) * t i k x p)

def Ham (a c : I ⊕ A → Module.End ℝ E) : Module.End ℝ E :=
  ∑ p, ∑ q, h p q • (c p * a q) + (1 / 2 : ℝ) • ∑ p, ∑ q, ∑ r, ∑ s, w p q r s • (c p * c q * a s * a r)

variable {a c : I ⊕ A → Module.End ℝ E} {Φ : E}

theorem ham_apply (ℓ : E →ₗ[ℝ] ℝ) (u : E) : ℓ (Ham h w a c u) =
    ∑ p, ∑ q, h p q * ℓ (c p (a q u)) + (∑ p, ∑ q, ∑ r, ∑ s, w p q r s * ℓ (c p (c q (a s (a r u))))) / 2 := by
  simp only [Ham, LinearMap.add_apply, LinearMap.smul_apply, LinearMap.sum_apply, map_add, map_sum, map_smul, smul_eq_mul,
    Module.End.mul_apply]
  --> ⊢ ∑ x, ∑ x_1, h x x_1 * ℓ ((c x) ((a x_1) u)) + 1 / 2 * ∑ x, ∑ x_1, ∑ x_2, ∑ x_3, w x x_1 x_2 x_3 * ℓ ((c x) ((c x_1) ((a x_3) ((a x_2) u)))) = ∑ x, ∑ x_1, h x x_1 * ℓ ((c x) ((a x_1) u)) + (∑ x, ∑ x_1, ∑ x_2, ∑ x_3, w x x_1 x_2 x_3 * ℓ ((c x) ((c x_1) ((a x_3) ((a x_2) u))))) / 2
  ring

theorem ham_zero (C : Car a c Φ) {ℓ : E →ₗ[ℝ] ℝ} {θ : I → I → A → A → ℝ} (L : Amp a c Φ ℓ (alt θ))
    (hw : ∀ p q r s, w p q r s = w q p s r) (hG : ∀ p q r s, w p q r s - w p q s r = G p q r s) :
    ℓ (Ham h w a c Φ) = E0 h G + ∑ x, ∑ y, ∑ i, ∑ j, G (.inr x) (.inr y) (.inl i) (.inl j) * (alt θ i j x y / 4) := by
  have e1 (p q) : ℓ (c p (a q Φ)) = N1 p q := by
    rcases p with p | p <;> rcases q with q | q <;> simp [C.r3, C.r6, C.r7, L.v0, L.v1, N1, d_comm]
  have e2 (p q r s) : ℓ (c p (c q (a s (a r Φ)))) = X0 (alt θ) p q r s - X0 (alt θ) q p r s - X0 (alt θ) p q s r + X0 (alt θ) q p s r := by
    rcases p with p | p <;> rcases q with q | q <;> rcases r with r | r <;> rcases s with s | s <;>
    simp only [C.r1, C.r2, C.r3, C.r4, C.r5, C.r6, C.r7, L.v0, L.v1, L.v2, map_sub, map_neg, map_smul, map_zero, smul_eq_mul, X0, alt, d_comm] <;> ring
  rw [ham_apply]
  --> ⊢ ∑ p, ∑ q, h p q * ℓ ((c p) ((a q) Φ)) + (∑ p, ∑ q, ∑ r, ∑ s, w p q r s * ℓ ((c p) ((c q) ((a s) ((a r) Φ))))) / 2 = …
  simp only [e1, e2, sum_alt hw, hG]
  --> ⊢ ∑ x, ∑ x_1, h x x_1 * N1 x x_1 + ∑ x, ∑ x_1, ∑ x_2, ∑ x_3, G x x_1 x_2 x_3 * X0 (alt θ) x x_1 x_2 x_3 = …
  simp [X0, N1, d, E0, sum_add_distrib, add_assoc]

theorem ham_double (C : Car a c Φ) {ℓ : E →ₗ[ℝ] ℝ} {θ : I → I → A → A → ℝ} (L : Amp a c Φ ℓ (alt θ))
    (hw : ∀ p q r s, w p q r s = w q p s r) (hG : ∀ p q r s, w p q r s - w p q s r = G p q r s) (i j : I) (x y : A) :
    ℓ (Ham h w a c (c (.inr x) (c (.inr y) (a (.inl j) (a (.inl i) Φ))))) = sig h G (alt θ) i j x y := by
  have e1 (p q) : ℓ (c p (a q (c (.inr x) (c (.inr y) (a (.inl j) (a (.inl i) Φ)))))) = N1 p q * alt θ i j x y + X1 (alt θ) i j x y p q := by
    rcases p with p | p <;> rcases q with q | q <;>
    simp only [C.r1, C.r2, C.r3, C.r4, C.r5, C.r6, C.r7, L.v0, L.v1, L.v2, L.v3, map_sub, map_neg, map_smul, map_zero, smul_eq_mul, X1, N1, alt, d_comm] <;> ring
  have e2 (p q r s) : ℓ (c p (c q (a s (a r (c (.inr x) (c (.inr y) (a (.inl j) (a (.inl i) Φ)))))))) =
      X2 (alt θ) i j x y p q r s - X2 (alt θ) i j x y q p r s - X2 (alt θ) i j x y p q s r + X2 (alt θ) i j x y q p s r := by
    rcases p with p | p <;> rcases q with q | q <;> rcases r with r | r <;> rcases s with s | s <;>
    simp only [C.r1, C.r2, C.r3, C.r4, C.r5, C.r6, C.r7, L.v0, L.v1, L.v2, L.v3, map_sub, map_neg, map_smul, map_zero, smul_eq_mul, X2, alt, d_comm] <;> ring
  rw [ham_apply]
  --> ⊢ ∑ p, ∑ q, h p q * ℓ ((c p) ((a q) …)) + (∑ p, ∑ q, ∑ r, ∑ s, w p q r s * ℓ ((c p) ((c q) ((a s) ((a r) ((c (Sum.inr x)) ((c (Sum.inr y)) ((a (Sum.inl j)) ((a (Sum.inl i)) Φ))))))))) / 2 = sig h G (alt θ) i j x y
  simp only [e1, e2, sum_alt hw, hG]
  --> ⊢ ∑ x_1, ∑ x_2, h x_1 x_2 * (N1 x_1 x_2 * alt θ i j x y + X1 (alt θ) i j x y x_1 x_2) + ∑ x_1, ∑ x_2, ∑ x_3, ∑ x_4, G x_1 x_2 x_3 x_4 * X2 (alt θ) i j x y x_1 x_2 x_3 x_4 = sig h G (alt θ) i j x y
  generalize alt θ = t
  --> t : I → I → A → A → ℝ
  --> ⊢ ∑ x_1, ∑ x_2, h x_1 x_2 * (N1 x_1 x_2 * t i j x y + X1 t i j x y x_1 x_2) + ∑ x_1, ∑ x_2, ∑ x_3, ∑ x_4, G x_1 x_2 x_3 x_4 * X2 t i j x y x_1 x_2 x_3 x_4 = sig h G t i j x y
  simp [X2, X1, N1, d, E0, sig, fock, mul_add, mul_sub, add_mul, sum_mul, sum_add_distrib, sum_sub_distrib, div_eq_inv_mul, mul_assoc]
  rw [sum_comm (f := fun k l => G (.inl i) (.inl k) (.inl l) (.inl k) * t l j x y),
    sum_comm (f := fun k l => G (.inl j) (.inl k) (.inl l) (.inl k) * t i l x y)]
  ring

def wav (a c : I ⊕ A → Module.End ℝ E) (Φ : E) (θ : I → I → A → A → ℝ) : E :=
  Φ + ∑ i, ∑ j, ∑ x, ∑ y, θ i j x y • c (.inr x) (c (.inr y) (a (.inl j) (a (.inl i) Φ)))

theorem amp_wav (C : Car a c Φ) (B : LinearMap.BilinForm ℝ E) (b1 : ∀ p u v, B (c p u) v = B u (a p v))
    (b2 : ∀ p u v, B (a p u) v = B u (c p v)) (b0 : B Φ Φ = 1) (θ : I → I → A → A → ℝ) : Amp a c Φ (B (wav a c Φ θ)) (alt θ) := by
  have z (x u) : B Φ (c (.inr x) u) = 0 := by rw [← b2, C.r6]; /-> ⊢ (B 0) u = 0 -/ simp
  have e (u) : B (wav a c Φ θ) u = B Φ u + ∑ i, ∑ j, ∑ x, ∑ y, θ i j x y * B Φ (c (.inl i) (c (.inl j) (a (.inr y) (a (.inr x) u)))) := by
    simp only [wav, map_add, map_sum, map_smul, LinearMap.add_apply, LinearMap.sum_apply, LinearMap.smul_apply, smul_eq_mul, b1, b2]
  constructor <;> intros <;>
    simp only [e, C.r1, C.r2, C.r3, C.r4, C.r5, C.r6, C.r7, z, b0, map_sub, map_neg, map_smul, map_zero, smul_eq_mul]
  --> ⊢ 1 + ∑ x, ∑ x_1, ∑ x_2, ∑ x_3, θ x x_1 x_2 x_3 * 0 = 1
  · simp
  --> x✝ : A;  i✝ : I  ⊢ 0 + ∑ x, ∑ x_1, ∑ x_2, ∑ x_3, θ x x_1 x_2 x_3 * (d x_2 x✝ * -0 - -0) = 0
  · simp
  --> x✝ y✝ : A;  i✝ j✝ : I
  --> ⊢ 0 + ∑ x, ∑ x_1, ∑ x_2, ∑ x_3, θ x x_1 x_2 x_3 * (d x_2 x✝ * (d x_3 y✝ * (d x_1 j✝ * (d x i✝ * 1 - 0) - (d x_1 i✝ * (d x j✝ * 1 - 0) - 0)) - - -0) - (d x_2 y✝ * (d x_3 x✝ * (d x_1 j✝ * (d x i✝ * 1 - 0) - (d x_1 i✝ * (d x j✝ * 1 - 0) - 0)) - - -0) - - -0)) = alt θ i✝ j✝ x✝ y✝
  · simp [d, alt, mul_sub, sum_sub_distrib]; /-> ⊢ θ i✝ j✝ x✝ y✝ - θ j✝ i✝ x✝ y✝ - (θ i✝ j✝ y✝ x✝ - θ j✝ i✝ y✝ x✝) = θ i✝ j✝ x✝ y✝ - θ j✝ i✝ x✝ y✝ - θ i✝ j✝ y✝ x✝ + θ j✝ i✝ y✝ x✝ -/ ring
  --> x✝ y✝ z✝ : A
  --> ⊢ 0 + ∑ x, ∑ x_1, ∑ x_2, ∑ x_3, θ x x_1 x_2 x_3 * (d x_2 x✝ * (d x_3 y✝ * - -0 - (d x_3 z✝ * - -0 - - - - -0)) - (d x_2 y✝ * (d x_3 x✝ * - -0 - (d x_3 z✝ * - -0 - - - - -0)) - (d x_2 z✝ * (d x_3 x✝ * - -0 - (d x_3 y✝ * - -0 - - - - -0)) - (d x_3 x✝ * - - - -0 - (d x_3 y✝ * - - - -0 - (d x_3 z✝ * - - - -0 - - - - - - -0)))))) = 0
  · simp
end

section
variable (v : ℕ) (h : ℕ → ℕ → ℝ) (g T : ℕ → ℕ → ℕ → ℕ → ℝ)
def cU (i j a b : ℕ) : ℝ := 2 * T i j a b - T i j b a
def cF (p q : ℕ) : ℝ := h p q + ∑ k ∈ range 14, (2 * g p q k k - g p k k q)
def cE : ℝ := ∑ k ∈ range 14, (h k k + cF h g k k)
def cY (i j a b : ℕ) : ℝ :=
  cE h g * cU T i j a b + (2 * g i (14 + a) j (14 + b) - g i (14 + b) j (14 + a)) +
  ∑ c ∈ range v, 2 * cF h g (14 + c) (14 + a) * cU T i j c b - ∑ k ∈ range 14, 2 * cF h g i k * cU T k j a b +
  ∑ c ∈ range v, ∑ e ∈ range v, g (14 + c) (14 + a) (14 + e) (14 + b) * cU T i j c e +
  ∑ k ∈ range 14, ∑ l ∈ range 14, g i k j l * cU T k l a b -
  ∑ c ∈ range v, ∑ k ∈ range 14, 2 * ((g (14 + c) (14 + a) i k - 2 * g (14 + c) k i (14 + a)) * cU T k j c b +
    g (14 + c) (14 + a) j k * cU T i k c b + g (14 + c) k j (14 + a) * cU T i k b c)
def cNorm : ℝ := 1 + ∑ i ∈ range 14, ∑ j ∈ range 14, ∑ a ∈ range v, ∑ b ∈ range v, T i j a b * cU T i j a b
def cEn : ℝ := cE h g + ∑ a ∈ range v, ∑ b ∈ range v, ∑ i ∈ range 14, ∑ j ∈ range 14,
    (g (14 + a) i (14 + b) j * cU T i j a b + g (14 + a) j (14 + b) i * cU T i j b a) / 2 +
  ∑ i ∈ range 14, ∑ j ∈ range 14, ∑ a ∈ range v, ∑ b ∈ range v, T i j a b * cY v h g T i j a b

abbrev Ix (o : ℕ) := (Fin o × Fin 2) ⊕ (Fin v × Fin 2)
variable {v} {o : ℕ}
def sp : Ix v o → ℕ | .inl p => p.1 | .inr p => o + p.1
def sg : Ix v o → Fin 2 | .inl p => p.2 | .inr p => p.2
def hh (p q : Ix v o) : ℝ := d (sg p) (sg q) * h (sp p) (sp q)
def ww (p q r s : Ix v o) : ℝ := d (sg p) (sg r) * d (sg q) (sg s) * g (sp p) (sp r) (sp q) (sp s)
def GG (p q r s : Ix v o) : ℝ := ww g p q r s - ww g p q s r
def th (i j : Fin o × Fin 2) (x y : Fin v × Fin 2) : ℝ := d i.2 x.2 * d j.2 y.2 * (T i.1 j.1 x.1 y.1 / 2)

theorem dv : d (0 : Fin 2) 0 = 1 ∧ d (1 : Fin 2) 1 = 1 ∧ d (0 : Fin 2) 1 = 0 ∧ d (1 : Fin 2) 0 = 0 := by simp [d]

theorem sum_sp {n : ℕ} (f : Fin n × Fin 2 → ℝ) : ∑ p, f p = ∑ p : Fin n, (f (p, 0) + f (p, 1)) := by
  simp only [Fintype.sum_prod_type, Fin.sum_univ_two]

theorem fock_eq (p q : Ix v 14) : fock (hh h) (GG g) p q = d (sg p) (sg q) * cF h g (sp p) (sp q) := by
  rw [fock, cF, sum_sp, Finset.sum_range, mul_add, mul_sum, hh]
  --> ⊢ d (sg p) (sg q) * h (sp p) (sp q) + ∑ p_1, (GG g p (Sum.inl (p_1, 0)) q (Sum.inl (p_1, 0)) + GG g p (Sum.inl (p_1, 1)) q (Sum.inl (p_1, 1))) = d (sg p) (sg q) * h (sp p) (sp q) + ∑ i, d (sg p) (sg q) * (2 * g (sp p) (sp q) ↑i ↑i - g (sp p) (↑i) (↑i) (sp q))
  refine congrArg _ (sum_congr rfl fun k _ => ?_)
  --> k : Fin 14;  x✝ : k ∈ univ
  --> ⊢ GG g p (Sum.inl (k, 0)) q (Sum.inl (k, 0)) + GG g p (Sum.inl (k, 1)) q (Sum.inl (k, 1)) = d (sg p) (sg q) * (2 * g (sp p) (sp q) ↑k ↑k - g (sp p) (↑k) (↑k) (sp q))
  have e1 (x) : sg (.inl x : Ix v 14) = x.2 := rfl
  have e2 (x) : sp (.inl x : Ix v 14) = x.1 := rfl
  simp only [GG, ww, e1, e2]
  --> ⊢ d (sg p) (sg q) * d 0 0 * g (sp p) (sp q) ↑k ↑k - d (sg p) 0 * d 0 (sg q) * g (sp p) (↑k) (↑k) (sp q) + (d (sg p) (sg q) * d 1 1 * g (sp p) (sp q) ↑k ↑k - d (sg p) 1 * d 1 (sg q) * g (sp p) (↑k) (↑k) (sp q)) = …
  generalize sg p = a
  --> a : Fin 2
  --> ⊢ d a (sg q) * d 0 0 * g (sp p) (sp q) ↑k ↑k - d a 0 * d 0 (sg q) * g (sp p) (↑k) (↑k) (sp q) + (d a (sg q) * d 1 1 * g (sp p) (sp q) ↑k ↑k - d a 1 * d 1 (sg q) * g (sp p) (↑k) (↑k) (sp q)) = d a (sg q) * …
  generalize sg q = b
  --> b : Fin 2
  --> ⊢ d a b * d 0 0 * g (sp p) (sp q) ↑k ↑k - d a 0 * d 0 b * g (sp p) (↑k) (↑k) (sp q) + (d a b * d 1 1 * g (sp p) (sp q) ↑k ↑k - d a 1 * d 1 b * g (sp p) (↑k) (↑k) (sp q)) = d a b * …
  fin_cases a <;> fin_cases b <;> simp [d] <;> ring

theorem E0_eq : E0 (hh (v := v) (o := 14) h) (GG g) = cE h g := by
  have (k : Fin 14 × Fin 2) : hh (v := v) (o := 14) h (.inl k) (.inl k) + ∑ l, GG (v := v) g (.inl k) (.inl l) (.inl k) (.inl l) * (1 / 2) =
      (hh (v := v) h (.inl k) (.inl k) + fock (hh (v := v) h) (GG g) (.inl k) (.inl k)) / 2 := by rw [fock, ← sum_mul]; /-> ⊢ hh h (Sum.inl k) (Sum.inl k) + (∑ i, GG g (Sum.inl k) (Sum.inl i) (Sum.inl k) (Sum.inl i)) * (1 / 2) = (hh h (Sum.inl k) (Sum.inl k) + (hh h (Sum.inl k) (Sum.inl k) + ∑ k_1, GG g (Sum.inl k) (Sum.inl k_1) (Sum.inl k) (Sum.inl k_1))) / 2 -/ ring
  simp only [E0, this, fock_eq]
  --> ⊢ ∑ x, (hh h (Sum.inl x) (Sum.inl x) + d (sg (Sum.inl x)) (sg (Sum.inl x)) * cF h g (sp (Sum.inl x)) (sp (Sum.inl x))) / 2 = cE h g
  rw [cE, sum_sp, Finset.sum_range]
  --> ⊢ ∑ p, ((hh h (Sum.inl (p, 0)) (Sum.inl (p, 0)) + d (sg (Sum.inl (p, 0))) (sg (Sum.inl (p, 0))) * cF h g (sp (Sum.inl (p, 0))) (sp (Sum.inl (p, 0)))) / 2 + (hh h (Sum.inl (p, 1)) (Sum.inl (p, 1)) + d (sg (Sum.inl (p, 1))) (sg (Sum.inl (p, 1))) * cF h g (sp (Sum.inl (p, 1))) (sp (Sum.inl (p, 1)))) / 2) = ∑ i, (h ↑i ↑i + cF h g ↑i ↑i)
  exact sum_congr rfl fun k _ => by simp [hh, d, sp]

theorem sig_eq (hT : ∀ i j a b, T i j a b = T j i b a) (hg : ∀ p q r s, g p q r s = g r s p q) (i j : Fin 14) (a b : Fin v) :
    ∑ σ : Fin 2, ∑ τ : Fin 2, sig (hh h) (GG g) (alt (th T)) (i, σ) (j, τ) (a, σ) (b, τ) = cY v h g T i j a b + cY v h g T j i b a := by
  have sh (a b c d e f g a' b' c' d' e' f' g' : ℝ) : a + b + c - d + e + f - g + (a' + b' + c' - d' + e' + f' - g') =
    (a + a') + (b + b') + (c + c') - (d + d') + (e + e') + (f + f') - (g + g') := by ring
  rw [cY, cY, sh]
  simp only [sig, E0_eq, fock_eq, sum_add_distrib (s := (univ : Finset (Fin 2))), sum_sub_distrib (s := (univ : Finset (Fin 2)))]
  refine congrArg₂ _ (congrArg₂ _ (congrArg₂ _ (congrArg₂ _ (congrArg₂ _ (congrArg₂ _ ?_ ?_) ?_) ?_) ?_) ?_) ?_
  --> ⊢ ∑ x, ∑ x_1, cE h g * alt (th T) (i, x) (j, x_1) (a, x) (b, x_1) = cE h g * cU T ↑i ↑j ↑a ↑b + cE h g * cU T ↑j ↑i ↑b ↑a
  all_goals
    simp only [Fin.sum_univ_two, sum_sp, Finset.sum_range, ← sum_add_distrib]
    repeat refine sum_congr rfl fun _ _ => ?_
    simp only [GG, ww, cU, alt, th, sp, sg, dv.1, dv.2.1, dv.2.2.1, dv.2.2.2, hT, hg]
    ring

theorem th_sum (F : Fin 14 × Fin 2 → Fin 14 × Fin 2 → Fin v × Fin 2 → Fin v × Fin 2 → ℝ) :
    ∑ i, ∑ j, ∑ x, ∑ y, th T i j x y * F i j x y =
      ∑ i : Fin 14, ∑ j : Fin 14, ∑ a : Fin v, ∑ b : Fin v, T i j a b * ((∑ σ : Fin 2, ∑ τ : Fin 2, F (i, σ) (j, τ) (a, σ) (b, τ)) / 2) := by
  simp only [Fin.sum_univ_two, sum_sp, ← sum_add_distrib]
  refine sum_congr rfl fun _ _ => sum_congr rfl fun _ _ => sum_congr rfl fun _ _ => sum_congr rfl fun _ _ => ?_
  --> x✝⁷ : Fin 14;  x✝⁶ : x✝⁷ ∈ univ;  x✝⁵ : Fin 14;  x✝⁴ : x✝⁵ ∈ univ;  x✝³ : Fin v;  x✝² : x✝³ ∈ univ
  --> x✝¹ : Fin v;  x✝ : x✝¹ ∈ univ  ⊢ (long)
  simp only [th, dv.1, dv.2.1, dv.2.2.1, dv.2.2.2]; ring

def ix (p : Ix v 14) : ℕ := 2 * sp p + sg p

open QM QM.CI in
theorem exists_cid (hT : ∀ i j a b, T i j a b = T j i b a) (hg : ∀ p q r s, g p q r s = g r s p q) (c0 : ℝ) :
    ∃ u ∈ sector (2 * (14 + v)) (· % 2) 14 14, dot (2 * (14 + v)) u u = cNorm v T ∧
      CI.element (2 * (14 + v)) (· % 2) c0 (fun p q => h (p / 2) (q / 2)) (fun p q r s => g (p / 2) (q / 2) (r / 2) (s / 2)) u u =
        c0 * cNorm v T + cEn v h g T := by
  have lt (p : Ix v 14) : ix p < 2 * (14 + v) := by rcases p with ⟨p, s⟩ | ⟨p, s⟩ <;> simp only [ix, sp, sg] <;> omega
  have md (p : Ix v 14) : ix p % 2 = sg p := by unfold ix; /-> ⊢ (2 * sp p + ↑(sg p)) % 2 = ↑(sg p) -/ omega
  have dvv (p : Ix v 14) : ix p / 2 = sp p := by unfold ix; /-> ⊢ (2 * sp p + ↑(sg p)) / 2 = sp p -/ omega
  have inj (p q : Ix v 14) : ix p = ix q ↔ p = q := by
    rcases p with ⟨p, s⟩ | ⟨p, s⟩ <;> rcases q with ⟨q, t⟩ | ⟨q, t⟩ <;> simp [ix, sp, sg] <;> omega
  have s2 (n : ℕ) (f : ℕ → ℝ) : ∑ p ∈ range (2 * n), f p = ∑ p ∈ range n, (f (2 * p) + f (2 * p + 1)) := by
    induction n with
    --> ⊢ ∑ p ∈ range (2 * 0), f p = ∑ p ∈ range 0, (f (2 * p) + f (2 * p + 1))
    | zero => simp
    --> ih : ∑ p ∈ range (2 * n), f p = ∑ p ∈ range n, (f (2 * p) + f (2 * p + 1))
    --> ⊢ ∑ p ∈ range (2 * (n + 1)), f p = ∑ p ∈ range (n + 1), (f (2 * p) + f (2 * p + 1))
    | succ n ih => rw [mul_add, sum_range_succ, sum_range_succ, sum_range_succ, ih, add_assoc]
  have sm (f : ℕ → ℝ) : ∑ p ∈ range (2 * (14 + v)), f p = ∑ p : Ix v 14, f (ix p) := by
    rw [s2, sum_range_add, Fintype.sum_sum_type, sum_sp, sum_sp, Finset.sum_range, Finset.sum_range]; /-> ⊢ ∑ i, (f (2 * ↑i) + f (2 * ↑i + 1)) + ∑ i, (f (2 * (14 + ↑i)) + f (2 * (14 + ↑i) + 1)) = ∑ p, (f (ix (Sum.inl (p, 0))) + f (ix (Sum.inl (p, 1)))) + ∑ p, (f (ix (Sum.inr (p, 0))) + f (ix (Sum.inr (p, 1)))) -/ rfl
  have C : Car (fun p : Ix v 14 => ann (ix p)) (fun p => cre (ix p)) (basis (range 28)) := by
    refine ⟨fun x y u => ?_, fun x y u => ann_ann .., fun x y u => ?_, fun x y u => cre_cre .., fun x y u => ?_, fun x => ?_, fun x => ?_⟩
    --> x y : Fin v × Fin 2;  u : Vec
    --> ⊢ (ann (ix (Sum.inr x))) ((cre (ix (Sum.inr y))) u) = d x y • u - (cre (ix (Sum.inr y))) ((ann (ix (Sum.inr x))) u)
    · simp [ann_cre, inj, d]
    --> x y : Fin 14 × Fin 2;  u : Vec
    --> ⊢ (cre (ix (Sum.inl x))) ((ann (ix (Sum.inl y))) u) = d x y • u - (ann (ix (Sum.inl y))) ((cre (ix (Sum.inl x))) u)
    · simp [ann_cre, inj, d, eq_comm]
    --> x : Fin 14 × Fin 2;  y : Fin v × Fin 2;  u : Vec
    --> ⊢ (ann (ix (Sum.inl x))) ((cre (ix (Sum.inr y))) u) = -(cre (ix (Sum.inr y))) ((ann (ix (Sum.inl x))) u)
    · simp [ann_cre, inj]
    --> x : Fin v × Fin 2  ⊢ (ann (ix (Sum.inr x))) (basis (range 28)) = 0
    · rw [ann_basis, if_neg]; simp only [mem_range, ix, sp, sg]; /-> ⊢ ¬2 * (14 + ↑x.1) + ↑x.2 < 28 -/ omega
    --> x : Fin 14 × Fin 2  ⊢ (cre (ix (Sum.inl x))) (basis (range 28)) = 0
    · rw [cre_basis, if_pos]; simp only [mem_range, ix, sp, sg]; /-> ⊢ 2 * ↑x.1 + ↑x.2 < 28 -/ omega
  have sub : range 28 ⊆ range (2 * (14 + v)) := range_mono (by omega)
  have b2 (p : Ix v 14) (u w) : dot (2 * (14 + v)) (ann (ix p) u) w = dot (2 * (14 + v)) u (cre (ix p) w) := by
    rw [dot_comm, ← dot_cre (lt p), dot_comm]
  have L := amp_wav C (dot (2 * (14 + v))) (fun p u w => dot_cre (lt p) u w) b2 (by rw [dot_basis sub]; simp [basis]) (th T)
  --> L : Amp (fun p => ann (ix p)) (fun p => cre (ix p)) (basis (range 28)) ((dot (2 * (14 + v))) (wav (fun p => ann (ix p)) (fun p => cre (ix p)) (basis (range 28)) (th T))) (alt (th T))
  have m0 : basis (range 28) ∈ sector (2 * (14 + v)) (· % 2) 14 14 := basis_mem ⟨sub, by decide, by decide, by decide⟩
  have ap (ℓ : CI.Vec →ₗ[ℝ] ℝ) : ℓ (wav (fun p : Ix v 14 => ann (ix p)) (fun p => cre (ix p)) (basis (range 28)) (th T)) =
      ℓ (basis (range 28)) + ∑ i, ∑ j, ∑ x, ∑ y, th T i j x y *
        ℓ (cre (ix (.inr x)) (cre (ix (v := v) (.inr y)) (ann (ix (v := v) (.inl j)) (ann (ix (v := v) (.inl i)) (basis (range 28)))))) := by
    simp only [wav, map_add, map_sum, map_smul, smul_eq_mul]
  refine ⟨wav (fun p : Ix v 14 => ann (ix p)) (fun p => cre (ix p)) (basis (range 28)) (th T), ?_, ?_⟩
  --> ⊢ wav (fun p => ann (ix p)) (fun p => cre (ix p)) (basis (range 28)) (th T) ∈ …
  · refine add_mem m0 (sum_mem fun i _ => sum_mem fun j _ => sum_mem fun x _ => sum_mem fun y _ => ?_)
    --> i : Fin 14 × Fin 2;  x✝³ : i ∈ univ;  j : Fin 14 × Fin 2;  x✝² : j ∈ univ;  x : Fin v × Fin 2
    --> x✝¹ : x ∈ univ;  y : Fin v × Fin 2;  x✝ : y ∈ univ
    --> ⊢ th T i j x y • ((fun p => cre (ix p)) (Sum.inr x)) (((fun p => cre (ix p)) (Sum.inr y)) (((fun p => ann (ix p)) (Sum.inl j)) (((fun p => ann (ix p)) (Sum.inl i)) (basis (range 28))))) ∈ …
    by_cases h1 : i.2 = x.2
    swap; /-> h1 : ¬i.2 = x.2 -/ · simp [th, d, h1]
    --> h1 : i.2 = x.2
    by_cases h2 : j.2 = y.2
    swap; /-> h2 : ¬j.2 = y.2 -/ · simp [th, d, h2]
    --> h2 : j.2 = y.2
    refine Submodule.smul_mem _ _ ?_
    --> ⊢ ((fun p => cre (ix p)) (Sum.inr x)) (((fun p => cre (ix p)) (Sum.inr y)) (((fun p => ann (ix p)) (Sum.inl j)) (((fun p => ann (ix p)) (Sum.inl i)) (basis (range 28))))) ∈ sector (2 * (14 + v)) (fun x => x % 2) 14 14
    have := excite_mem (p := ix (.inr x)) (q := ix (v := v) (.inl i)) (excite_mem (p := ix (.inr y)) (q := ix (v := v) (.inl j)) m0 (lt _)
      (by simp only [md, sg, h2])) (lt _) (by simp only [md, sg, h1])
    --> this : (cre (ix (Sum.inr x))) ((ann (ix (Sum.inl i))) ((cre (ix (Sum.inr y))) ((ann (ix (Sum.inl j))) (basis (range 28))))) ∈ sector (2 * (14 + v)) (fun x => x % 2) 14 14
    rwa [C.r5, ann_ann, map_neg, map_neg, map_neg, neg_neg] at this
  generalize wav (fun p : Ix v 14 => ann (ix p)) (fun p => cre (ix p)) (basis (range 28)) (th T) = u at L ap
  --> u : Vec
  --> L : Amp (fun p => ann (ix p)) (fun p => cre (ix p)) (basis (range 28)) ((dot (2 * (14 + v))) u) (alt (th T))
  --> ap : ∀ (ℓ : Vec →ₗ[ℝ] ℝ), ℓ u = …
  have nm : dot (2 * (14 + v)) u u = cNorm v T := by
    rw [ap]
    --> ⊢ ((dot (2 * (14 + v))) u) (basis (range 28)) + ∑ i, ∑ j, ∑ x, ∑ y, th T i j x y * ((dot (2 * (14 + v))) u) ((cre (ix (Sum.inr x))) ((cre (ix (Sum.inr y))) ((ann (ix (Sum.inl j))) ((ann (ix (Sum.inl i))) (basis (range 28)))))) = cNorm v T
    simp only [L.v0, L.v2]
    --> ⊢ 1 + ∑ x, ∑ x_1, ∑ x_2, ∑ x_3, th T x x_1 x_2 x_3 * alt (th T) x x_1 x_2 x_3 = cNorm v T
    rw [th_sum, cNorm]
    --> ⊢ 1 + ∑ i, ∑ j, ∑ a, ∑ b, T ↑i ↑j ↑a ↑b * ((∑ σ, ∑ τ, alt (th T) (i, σ) (j, τ) (a, σ) (b, τ)) / 2) = 1 + ∑ i ∈ range 14, ∑ j ∈ range 14, ∑ a ∈ range v, ∑ b ∈ range v, T i j a b * cU T i j a b
    simp only [Finset.sum_range]
    --> ⊢ … = 1 + ∑ i, ∑ i_1, ∑ i_2, ∑ i_3, T ↑i ↑i_1 ↑i_2 ↑i_3 * cU T ↑i ↑i_1 ↑i_2 ↑i_3
    refine congrArg _ (sum_congr rfl fun _ _ => sum_congr rfl fun _ _ => sum_congr rfl fun _ _ => sum_congr rfl fun _ _ => congrArg _ ?_)
    --> x✝⁷ : Fin 14;  x✝⁶ : x✝⁷ ∈ univ;  x✝⁵ : Fin 14;  x✝⁴ : x✝⁵ ∈ univ;  x✝³ : Fin v;  x✝² : x✝³ ∈ univ
    --> x✝¹ : Fin v;  x✝ : x✝¹ ∈ univ
    --> ⊢ (∑ σ, ∑ τ, alt (th T) (x✝⁷, σ) (x✝⁵, τ) (x✝³, σ) (x✝¹, τ)) / 2 = cU T ↑x✝⁷ ↑x✝⁵ ↑x✝³ ↑x✝¹
    simp only [Fin.sum_univ_two, cU, alt, th, dv.1, dv.2.1, dv.2.2.1, dv.2.2.2, hT]; ring
  refine ⟨nm, ?_⟩
  --> ⊢ element (2 * (14 + v)) (fun x => x % 2) c0 (fun p q => h (p / 2) (q / 2)) (fun p q r s => g (p / 2) (q / 2) (r / 2) (s / 2)) u u = c0 * cNorm v T + cEn v h g T
  rw [CI.element, nm, add_assoc]
  congr 1
  have hw (p q r s : Ix v 14) : ww g p q r s = ww g q p s r := by rw [ww, ww, hg]; /-> ⊢ d (sg p) (sg r) * d (sg q) (sg s) * g (sp q) (sp s) (sp p) (sp r) = d (sg q) (sg s) * d (sg p) (sg r) * g (sp q) (sp s) (sp p) (sp r) -/ ring
  trans (dot (2 * (14 + v)) u).comp (Ham (hh h) (ww g) (fun p : Ix v 14 => ann (ix p)) fun p => cre (ix p)) u
  · rw [LinearMap.comp_apply, ham_apply]
    simp only [sm, md, dvv, b2, Fin.val_inj]
    congr 1
    --> ⊢ ∑ x, ∑ x_1, (if sg x = sg x_1 then h (sp x) (sp x_1) else 0) * ((dot (2 * (14 + v))) u) ((cre (ix x)) ((ann (ix x_1)) u)) = ∑ p, ∑ q, hh h p q * ((dot (2 * (14 + v))) u) ((cre (ix p)) ((ann (ix q)) u))
    · simp only [hh, d, ite_mul, one_mul, zero_mul]
    --> ⊢ (∑ x, ∑ x_1, ∑ x_2, ∑ x_3, (if sg x = sg x_1 ∧ sg x_2 = sg x_3 then g (sp x) (sp x_1) (sp x_2) (sp x_3) else 0) * ((dot (2 * (14 + v))) u) ((cre (ix x)) ((cre (ix x_2)) ((ann (ix x_3)) ((ann (ix x_1)) u))))) / 2 = (∑ p, ∑ q, ∑ r, ∑ s, ww g p q r s * ((dot (2 * (14 + v))) u) ((cre (ix p)) ((cre (ix q)) ((ann (ix s)) ((ann (ix r)) u))))) / 2
    congr 1
    --> ⊢ ∑ x, … = ∑ p, …
    refine sum_congr rfl fun p _ => sum_comm.trans (sum_congr rfl fun q _ => sum_congr rfl fun r _ => sum_congr rfl fun s _ => ?_)
    --> p : Ix v 14;  x✝³ : p ∈ univ;  q : Ix v 14;  x✝² : q ∈ univ;  r : Ix v 14;  x✝¹ : r ∈ univ
    --> s : Ix v 14;  x✝ : s ∈ univ
    --> ⊢ (if sg p = sg r ∧ sg q = sg s then g (sp p) (sp r) (sp q) (sp s) else 0) * … = ww g p q r s * ((dot (2 * (14 + v))) u) ((cre (ix p)) ((cre (ix q)) ((ann (ix s)) ((ann (ix r)) u))))
    simp only [ww, d, ite_mul, one_mul, zero_mul, ite_and]
  --> ⊢ ((dot (2 * (14 + v))) u ∘ₗ Ham (hh h) (ww g) (fun p => ann (ix p)) fun p => cre (ix p)) u = cEn v h g T
  rw [ap]
  --> ⊢ … (basis (range 28)) + ∑ i, ∑ j, ∑ x, ∑ y, th T i j x y * ((dot (2 * (14 + v))) u ∘ₗ Ham (hh h) (ww g) (fun p => ann (ix p)) fun p => cre (ix p)) ((cre (ix (Sum.inr x))) ((cre (ix (Sum.inr y))) ((ann (ix (Sum.inl j))) ((ann (ix (Sum.inl i))) (basis (range 28)))))) = cEn v h g T
  simp only [LinearMap.comp_apply, ham_zero _ _ (GG g) C L hw fun _ _ _ _ => rfl, ham_double _ _ (GG g) C L hw fun _ _ _ _ => rfl]
  --> ⊢ E0 (hh h) (GG g) + ∑ x, ∑ y, ∑ i, ∑ j, GG g (Sum.inr x) (Sum.inr y) (Sum.inl i) (Sum.inl j) * (alt (th T) i j x y / 4) + ∑ x, ∑ x_1, ∑ x_2, ∑ x_3, th T x x_1 x_2 x_3 * sig (hh h) (GG g) (alt (th T)) x x_1 x_2 x_3 = cEn v h g T
  rw [th_sum, E0_eq, cEn]
  --> ⊢ cE h g + … + ∑ i, ∑ j, ∑ a, ∑ b, T ↑i ↑j ↑a ↑b * ((∑ σ, ∑ τ, sig (hh h) (GG g) (alt (th T)) (i, σ) (j, τ) (a, σ) (b, τ)) / 2) = cE h g + ∑ a ∈ range v, ∑ b ∈ range v, ∑ i ∈ range 14, ∑ j ∈ range 14, (g (14 + a) i (14 + b) j * cU T i j a b + g (14 + a) j (14 + b) i * cU T i j b a) / 2 + ∑ i ∈ range 14, ∑ j ∈ range 14, ∑ a ∈ range v, ∑ b ∈ range v, T i j a b * cY v h g T i j a b
  simp only [sig_eq h g T hT hg, Finset.sum_range]
  --> ⊢ … + ∑ x, ∑ x_1, ∑ x_2, ∑ x_3, T ↑x ↑x_1 ↑x_2 ↑x_3 * ((cY v h g T ↑x ↑x_1 ↑x_2 ↑x_3 + cY v h g T ↑x_1 ↑x ↑x_3 ↑x_2) / 2) = cE h g + ∑ i, ∑ i_1, ∑ i_2, ∑ i_3, (g (14 + ↑i) (↑i_2) (14 + ↑i_1) ↑i_3 * cU T ↑i_2 ↑i_3 ↑i ↑i_1 + g (14 + ↑i) (↑i_3) (14 + ↑i_1) ↑i_2 * cU T ↑i_2 ↑i_3 ↑i_1 ↑i) / 2 + ∑ i, ∑ i_1, ∑ i_2, ∑ i_3, T ↑i ↑i_1 ↑i_2 ↑i_3 * cY v h g T ↑i ↑i_1 ↑i_2 ↑i_3
  congr 1
  --> ⊢ cE h g + ∑ x, ∑ y, ∑ i, ∑ j, GG g (Sum.inr x) (Sum.inr y) (Sum.inl i) (Sum.inl j) * (alt (th T) i j x y / 4) = cE h g + ∑ i, ∑ i_1, ∑ i_2, ∑ i_3, (g (14 + ↑i) (↑i_2) (14 + ↑i_1) ↑i_3 * cU T ↑i_2 ↑i_3 ↑i ↑i_1 + g (14 + ↑i) (↑i_3) (14 + ↑i_1) ↑i_2 * cU T ↑i_2 ↑i_3 ↑i_1 ↑i) / 2
  · simp only [sum_sp, ← sum_add_distrib]
    refine congrArg _ (sum_congr rfl fun _ _ => sum_congr rfl fun _ _ => sum_congr rfl fun _ _ => sum_congr rfl fun _ _ => ?_)
    --> x✝⁷ : Fin v;  x✝⁶ : x✝⁷ ∈ univ;  x✝⁵ : Fin v;  x✝⁴ : x✝⁵ ∈ univ;  x✝³ : Fin 14;  x✝² : x✝³ ∈ univ
    --> x✝¹ : Fin 14;  x✝ : x✝¹ ∈ univ  ⊢ (long)
    simp only [GG, ww, cU, alt, th, sp, sg, dv.1, dv.2.1, dv.2.2.1, dv.2.2.2, hT]; ring
  --> ⊢ ∑ x, ∑ x_1, ∑ x_2, ∑ x_3, T ↑x ↑x_1 ↑x_2 ↑x_3 * ((cY v h g T ↑x ↑x_1 ↑x_2 ↑x_3 + cY v h g T ↑x_1 ↑x ↑x_3 ↑x_2) / 2) = ∑ i, ∑ i_1, ∑ i_2, ∑ i_3, T ↑i ↑i_1 ↑i_2 ↑i_3 * cY v h g T ↑i ↑i_1 ↑i_2 ↑i_3
  have : ∑ i : Fin 14, ∑ j : Fin 14, ∑ a : Fin v, ∑ b : Fin v, T i j a b * cY v h g T j i b a =
      ∑ i : Fin 14, ∑ j : Fin 14, ∑ a : Fin v, ∑ b : Fin v, T i j a b * cY v h g T i j a b :=
    sum_comm.trans (sum_congr rfl fun _ _ => sum_congr rfl fun _ _ => sum_comm.trans
      (sum_congr rfl fun _ _ => sum_congr rfl fun _ _ => by rw [hT]))
  simp only [← mul_div_assoc, ← sum_div, mul_add, sum_add_distrib, this]
  --> ⊢ (∑ x, ∑ x_1, ∑ x_2, ∑ x_3, T ↑x ↑x_1 ↑x_2 ↑x_3 * cY v h g T ↑x ↑x_1 ↑x_2 ↑x_3 + ∑ i, ∑ j, ∑ a, ∑ b, T ↑i ↑j ↑a ↑b * cY v h g T ↑i ↑j ↑a ↑b) / 2 = ∑ i, ∑ j, ∑ a, ∑ b, T ↑i ↑j ↑a ↑b * cY v h g T ↑i ↑j ↑a ↑b
  ring
end

end S.Cid
end
end

-- Module Ints
section
noncomputable section
namespace S
open Real Finset QM Numerics HermiteGaussian

def nest (L : ℕ → ℕ) (X : ℕ → ℕ → ℝ) (F : ℕ → ℝ) : ℝ :=
  ∑ i ∈ range (L 0 + 1), X 0 i * ∑ j ∈ range (L 1 + 1), X 1 j * ∑ k ∈ range (L 2 + 1), X 2 k * F (i + j + k)

theorem tri_prod (a b c : ℕ) (X Y Z f g h : ℕ → ℝ) (w : ℝ) :
    ∑ i ∈ range a, X i * ∑ j ∈ range b, Y j * ∑ k ∈ range c, Z k * (w * (f i * g j * h k)) =
      w * ((∑ i ∈ range a, X i * f i) * (∑ j ∈ range b, Y j * g j) * ∑ k ∈ range c, Z k * h k) := by
  rw [mul_assoc, sum_mul_sum (range b), sum_mul]
  --> ⊢ … = w * ∑ i ∈ range a, X i * f i * ∑ i ∈ range b, ∑ j ∈ range c, Y i * g i * (Z j * h j)
  simp only [mul_sum]
  --> ⊢ ∑ x ∈ range a, ∑ x_1 ∈ range b, ∑ i ∈ range c, X x * (Y x_1 * (Z i * (w * (f x * g x_1 * h i)))) = ∑ x ∈ range a, ∑ x_1 ∈ range b, ∑ i ∈ range c, w * (X x * f x * (Y x_1 * g x_1 * (Z i * h i)))
  exact sum_congr rfl fun i _ => sum_congr rfl fun j _ => sum_congr rfl fun k _ => by ring

theorem nest_pow (L : ℕ → ℕ) (X : ℕ → ℕ → ℝ) (w z : ℝ) :
    nest L X (fun n => w * z ^ n) = w * ∏ k : Fin 3, ∑ i ∈ range (L k + 1), X k i * z ^ i := by
  simp only [nest, pow_add, tri_prod, Fin.prod_univ_three]; /-> ⊢ w * (((∑ i ∈ range (L 0 + 1), X 0 i * z ^ i) * ∑ j ∈ range (L 1 + 1), X 1 j * z ^ j) * ∑ k ∈ range (L 2 + 1), X 2 k * z ^ k) = w * (((∑ i ∈ range (L ↑0 + 1), X (↑0) i * z ^ i) * ∑ i ∈ range (L ↑1 + 1), X (↑1) i * z ^ i) * ∑ i ∈ range (L ↑2 + 1), X (↑2) i * z ^ i) -/ rfl

theorem nest_sum (L : ℕ → ℕ) (X : ℕ → ℕ → ℝ) (m : ℕ) (F : ℕ → ℕ → ℝ) :
    nest L X (fun n => ∑ j ∈ range m, F j n) = ∑ j ∈ range m, nest L X (F j) := by
  induction m with
  --> ⊢ (nest L X fun n => ∑ j ∈ range 0, F j n) = ∑ j ∈ range 0, nest L X (F j)
  | zero => simp [nest]
  --> ih : (nest L X fun n => ∑ j ∈ range m, F j n) = ∑ j ∈ range m, nest L X (F j)
  --> ⊢ (nest L X fun n => ∑ j ∈ range (m + 1), F j n) = ∑ j ∈ range (m + 1), nest L X (F j)
  | succ m ih => rw [sum_range_succ _ m, ← ih]; /-> ⊢ (nest L X fun n => ∑ j ∈ range (m + 1), F j n) = (nest L X fun n => ∑ j ∈ range m, F j n) + nest L X (F m) -/ simp only [nest, sum_range_succ _ m, mul_add, sum_add_distrib]

theorem hsum_prod (a b : ℝ) (A B : Space) (l m : Fin 3 → ℕ) (w : ℝ) (f : Fin 3 → ℕ → ℝ) :
    hermiteSum a A l b B m (fun t => w * ∏ k, f k (t k)) =
      w * ∏ k, ∑ t ∈ range (l k + m k + 1), qm_product a (A k) (l k) b (B k) (m k) t * f k t := by
  simp only [hermiteSum, Fin.prod_univ_three]
  exact tri_prod _ _ _ _ _ _ (f 0) (f 1) (f 2) w

theorem line_one (L : ℕ) (E : ℕ → ℝ) (p x : ℝ) : ∑ t ∈ range (L + 1), E t * D t p x =
    exp (-p * x ^ 2) * ∑ n ∈ range (L + 1), (∑ t ∈ range (L + 1), E t * qm_gauss_coefficient t n x) * (-2 * p) ^ n := by
  rw [sum_congr rfl fun t ht => by rw [D_eq_sum (mem_range.1 ht)]]
  --> ⊢ ∑ t ∈ range (L + 1), E t * ∑ n ∈ range (L + 1), qm_gauss_coefficient t n x * ((-2 * p) ^ n * rexp (-p * x ^ 2)) = …
  simp only [sum_mul, mul_sum]
  --> ⊢ ∑ x_1 ∈ range (L + 1), ∑ i ∈ range (L + 1), E x_1 * (qm_gauss_coefficient x_1 i x * ((-2 * p) ^ i * rexp (-p * x ^ 2))) = ∑ x_1 ∈ range (L + 1), ∑ i ∈ range (L + 1), rexp (-p * x ^ 2) * (E i * qm_gauss_coefficient i x_1 x * (-2 * p) ^ x_1)
  rw [sum_comm]
  --> ⊢ ∑ y ∈ range (L + 1), ∑ x_1 ∈ range (L + 1), E x_1 * (qm_gauss_coefficient x_1 y x * ((-2 * p) ^ y * rexp (-p * x ^ 2))) = …
  exact sum_congr rfl fun i _ => sum_congr rfl fun j _ => by ring

theorem line_two (L M : ℕ) (E G : ℕ → ℝ) (p x : ℝ) :
    ∑ t ∈ range (L + 1), E t * ∑ s ∈ range (M + 1), G s * ((-1) ^ s * D (t + s) p x) =
    exp (-p * x ^ 2) * ∑ n ∈ range (L + M + 1), (∑ t ∈ range (L + 1), E t * ∑ s ∈ range (M + 1),
      G s * ((-1) ^ s * qm_gauss_coefficient (t + s) n x)) * (-2 * p) ^ n := by
  simp only [sum_mul, mul_sum]
  --> ⊢ ∑ x_1 ∈ range (L + 1), ∑ i ∈ range (M + 1), E x_1 * (G i * ((-1) ^ i * D (x_1 + i) p x)) = ∑ x_1 ∈ range (L + M + 1), ∑ x_2 ∈ range (L + 1), ∑ i ∈ range (M + 1), rexp (-p * x ^ 2) * (E x_2 * (G i * ((-1) ^ i * qm_gauss_coefficient (x_2 + i) x_1 x)) * (-2 * p) ^ x_1)
  rw [sum_comm (s := range (L + M + 1))]
  --> ⊢ … = ∑ y ∈ range (L + 1), ∑ x_1 ∈ range (L + M + 1), ∑ i ∈ range (M + 1), rexp (-p * x ^ 2) * (E y * (G i * ((-1) ^ i * qm_gauss_coefficient (y + i) x_1 x)) * (-2 * p) ^ x_1)
  refine sum_congr rfl fun t ht => ?_
  --> t : ℕ;  ht : t ∈ range (L + 1)
  --> ⊢ ∑ i ∈ range (M + 1), E t * (G i * ((-1) ^ i * D (t + i) p x)) = ∑ x_1 ∈ range (L + M + 1), ∑ i ∈ range (M + 1), rexp (-p * x ^ 2) * (E t * (G i * ((-1) ^ i * qm_gauss_coefficient (t + i) x_1 x)) * (-2 * p) ^ x_1)
  rw [sum_comm]
  --> ⊢ … = ∑ y ∈ range (M + 1), ∑ x_1 ∈ range (L + M + 1), rexp (-p * x ^ 2) * (E t * (G y * ((-1) ^ y * qm_gauss_coefficient (t + y) x_1 x)) * (-2 * p) ^ x_1)
  refine sum_congr rfl fun s hs => ?_
  --> s : ℕ;  hs : s ∈ range (M + 1)
  --> ⊢ E t * (G s * ((-1) ^ s * D (t + s) p x)) = ∑ x_1 ∈ range (L + M + 1), rexp (-p * x ^ 2) * (E t * (G s * ((-1) ^ s * qm_gauss_coefficient (t + s) x_1 x)) * (-2 * p) ^ x_1)
  rw [D_eq_sum (L := L + M + 1) (by rw [mem_range] at ht hs; /-> ht : t < L + 1;  hs : s < M + 1  ⊢ t + s < L + M + 1 -/ omega)]
  --> ⊢ E t * (G s * ((-1) ^ s * ∑ n ∈ range (L + M + 1), qm_gauss_coefficient (t + s) n x * ((-2 * p) ^ n * rexp (-p * x ^ 2)))) = …
  simp only [mul_sum]
  --> ⊢ ∑ i ∈ range (L + M + 1), E t * (G s * ((-1) ^ s * (qm_gauss_coefficient (t + s) i x * ((-2 * p) ^ i * rexp (-p * x ^ 2))))) = …
  exact sum_congr rfl fun j _ => by ring

theorem weight_gauss {a : ℝ} (h : 0 ≤ a) (C : Space) : Slow fun x : Space => exp (-a * ‖x - C‖ ^ 2) :=
  .of_bounded (by fun_prop) 1 fun x => by rw [abs_exp]; exact gauss_le_one h _

theorem pot_gto {a b : ℝ} (ha : 0 < a) (hb : 0 < b) (A B C : Space) (l m : ℕ → ℕ) {N : ℕ} {c α : ℕ → ℝ}
    (hα : ∀ j < N, 0 ≤ α j) (d : ℕ → ℝ) (hd : ∀ k : Fin 3, (a * A k + b * B k) / (a + b) - C k = d k) (X : ℕ → ℕ → ℝ)
    (hX : ∀ (k : Fin 3) n, X k n = ∑ t ∈ range (l k + m k + 1),
      qm_product a (A k) (l k) b (B k) (m k) t * qm_gauss_coefficient t n (d k)) :
    pot (fun x => gs N c α ‖x - C‖) (gto a A fun k => l k) (gto b B fun k => m k) =
      nest (fun k => l k + m k) X fun n => ∑ j ∈ range N,
        c j * √(π / (a + b + α j)) ^ 3 * exp (-((a + b) * α j / (a + b + α j)) * (d 0 ^ 2 + d 1 ^ 2 + d 2 ^ 2)) *
          (-2 * ((a + b) * α j / (a + b + α j))) ^ n := by
  have hp := add_pos ha hb
  --> hp : 0 < a + b
  have hd' (k : Fin 3) : (productCentre a A b B - C) k = d k := hd k
  rw [nest_sum]
  --> ⊢ … = ∑ j ∈ range N, nest (fun k => l k + m k) X fun n => …
  simp only [pot, gs, sum_mul]
  --> ⊢ ∫ (x : Space), ∑ i ∈ range N, c i * rexp (-α i * ‖x - C‖ ^ 2) * (gto a A (fun k => l ↑k) x * gto b B (fun k => m ↑k) x) = …
  rw [integral_finsetSum _ fun j hj => (((weight_gauss (hα j (mem_range.1 hj)) C).const_mul _).weight.mul_rapid
    ((rapid_gto ha).mul_slow (rapid_gto hb).slow)).integrable]
  --> ⊢ ∑ i ∈ range N, ∫ (a_1 : Space), c i * rexp (-α i * ‖a_1 - C‖ ^ 2) * (gto a A (fun k => l ↑k) a_1 * gto b B (fun k => m ↑k) a_1) = …
  refine sum_congr rfl fun j hj => ?_
  --> j : ℕ;  hj : j ∈ range N  ⊢ ∫ (a_1 : Space), c j * rexp (-α j * ‖a_1 - C‖ ^ 2) * … = …
  have h := hα j (mem_range.1 hj)
  --> h : 0 ≤ α j
  rw [nest_pow]
  --> ⊢ … = … * ∏ k, ∑ i ∈ range (l ↑k + m ↑k + 1), X (↑k) i * … ^ i
  simp only [mul_assoc (c j), integral_const_mul]
  --> ⊢ c j * ∫ (a_1 : Space), rexp (-α j * ‖a_1 - C‖ ^ 2) * … = c j * (√(π / (a + b + α j)) ^ 3 * … * …)
  rw [gto_potential hp (weight_gauss h C).weight]
  --> ⊢ (c j * hermiteSum a A (fun k => l ↑k) b B (fun k => m ↑k) fun t => ∫ (x : Space), rexp (-α j * ‖x - C‖ ^ 2) * hermiteGauss (a + b) t (productCentre a A b B - x)) = …
  simp only [hermiteGauss_gaussian hp h]
  --> ⊢ (c j * hermiteSum a A (fun k => l ↑k) b B (fun k => m ↑k) fun t => √(π / (a + b + α j)) ^ 3 * hermiteGauss ((a + b) * α j / (a + b + α j)) t (productCentre a A b B - C)) = …
  simp only [hermiteGauss_eq_prod, hd']
  --> ⊢ (c j * hermiteSum a A (fun k => l ↑k) b B (fun k => m ↑k) fun t => √(π / (a + b + α j)) ^ 3 * ∏ x, D (t x) ((a + b) * α j / (a + b + α j)) (d ↑x)) = …
  rw [hsum_prod _ _ _ _ _ _ _ fun k t => D t _ (d k)]
  --> ⊢ c j * (√(π / (a + b + α j)) ^ 3 * ∏ k, ∑ t ∈ range (l ↑k + m ↑k + 1), qm_product a (A.ofLp k) (l ↑k) b (B.ofLp k) (m ↑k) t * D t ((a + b) * α j / (a + b + α j)) (d ↑k)) = …
  simp only [line_one, hX, prod_mul_distrib, ← exp_sum, ← mul_sum, Fin.sum_univ_three, mul_assoc]
  rfl

theorem hsum_two (a b c d : ℝ) (A B C E : Space) (l m n o : Fin 3 → ℕ) (p : ℝ) (X : Space) :
    hermiteSum a A l b B m (fun t => hermiteSum c C n d E o fun s => (-1) ^ (s 0 + s 1 + s 2) * hermiteGauss p (t + s) X) =
      ∏ k, ∑ t ∈ range (l k + m k + 1), qm_product a (A k) (l k) b (B k) (m k) t *
        ∑ s ∈ range (n k + o k + 1), qm_product c (C k) (n k) d (E k) (o k) s * ((-1) ^ s * D (t + s) p (X k)) := by
  rw [← one_mul (∏ _, _), ← hsum_prod]
  --> ⊢ … = hermiteSum a A l b B m fun t => 1 * ∏ k, ∑ s ∈ range (n k + o k + 1), … * ((-1) ^ s * D (t k + s) p (X.ofLp k))
  congr 1; ext t
  --> t : Fin 3 → ℕ  ⊢ (hermiteSum c C n d E o …) = …
  rw [← hsum_prod]
  --> ⊢ … = hermiteSum c C n d E o fun t_1 => 1 * ∏ k, (-1) ^ t_1 k * D (t k + t_1 k) p (X.ofLp k)
  congr 1; ext s
  --> s : Fin 3 → ℕ
  --> ⊢ (-1) ^ (s 0 + s 1 + s 2) * hermiteGauss p (t + s) X = 1 * ∏ k, (-1) ^ s k * D (t k + s k) p (X.ofLp k)
  simp only [hermiteGauss_eq_prod, Fin.prod_univ_three, Pi.add_apply]; /-> ⊢ (-1) ^ (s 0 + s 1 + s 2) * (D (t 0 + s 0) p (X.ofLp 0) * D (t 1 + s 1) p (X.ofLp 1) * D (t 2 + s 2) p (X.ofLp 2)) = 1 * ((-1) ^ s 0 * D (t 0 + s 0) p (X.ofLp 0) * ((-1) ^ s 1 * D (t 1 + s 1) p (X.ofLp 1)) * ((-1) ^ s 2 * D (t 2 + s 2) p (X.ofLp 2))) -/ ring

theorem int_sum (n : ℕ) (c : ℕ → ℝ) {f : ℕ → ℝ → ℝ} (h : ∀ i, Continuous (f i)) :
    ∫ w in (0 : ℝ)..1, ∑ i ∈ range n, c i * f i w = ∑ i ∈ range n, c i * ∫ w in (0 : ℝ)..1, f i w := by
  rw [intervalIntegral.integral_finsetSum fun i _ => ((h i).const_mul _).intervalIntegrable _ _]
  --> ⊢ ∑ i ∈ range n, ∫ (x : ℝ) in 0..1, c i * f i x = ∑ i ∈ range n, c i * ∫ (w : ℝ) in 0..1, f i w
  simp only [intervalIntegral.integral_const_mul]

theorem int_sum3 (a b c : ℕ) (X Y Z : ℕ → ℝ) {f : ℕ → ℕ → ℕ → ℝ → ℝ} (h : ∀ i j k, Continuous (f i j k)) :
    ∫ w in (0 : ℝ)..1, ∑ i ∈ range a, X i * ∑ j ∈ range b, Y j * ∑ k ∈ range c, Z k * f i j k w =
      ∑ i ∈ range a, X i * ∑ j ∈ range b, Y j * ∑ k ∈ range c, Z k * ∫ w in (0 : ℝ)..1, f i j k w := by
  rw [int_sum _ _ fun i => by fun_prop]
  --> ⊢ ∑ i ∈ range a, X i * ∫ (w : ℝ) in 0..1, … = …
  refine sum_congr rfl fun i _ => ?_
  --> i : ℕ;  x✝ : i ∈ range a
  --> ⊢ X i * ∫ (w : ℝ) in 0..1, ∑ j ∈ range b, Y j * ∑ k ∈ range c, Z k * f i j k w = X i * ∑ j ∈ range b, Y j * ∑ k ∈ range c, Z k * ∫ (w : ℝ) in 0..1, f i j k w
  rw [int_sum _ _ fun j => by fun_prop]
  --> ⊢ X i * ∑ i_1 ∈ range b, Y i_1 * ∫ (w : ℝ) in 0..1, ∑ k ∈ range c, Z k * f i i_1 k w = …
  simp only [int_sum _ _ (h _ _)]

theorem hsum_int (a b : ℝ) (A B : Space) (l m : Fin 3 → ℕ) {f : (Fin 3 → ℕ) → ℝ → ℝ} (h : ∀ t, Continuous (f t)) :
    hermiteSum a A l b B m (fun t => ∫ w in (0 : ℝ)..1, f t w) = ∫ w in (0 : ℝ)..1, hermiteSum a A l b B m fun t => f t w :=
  (int_sum3 _ _ _ _ _ _ fun _ _ _ => h _).symm

theorem coul_gto {a b : ℝ} (ha : 0 < a) (hb : 0 < b) (A B : Space) (l m : ℕ → ℕ) (X : ℕ → ℕ → ℝ)
    (hX : ∀ (k : Fin 3) n, X k n = ∑ t ∈ range (l k + 1), qm_product a (A k) (l k) 0 (A k) 0 t *
      ∑ s ∈ range (m k + 1), qm_product b (B k) (m k) 0 (B k) 0 s * ((-1) ^ s * qm_gauss_coefficient (t + s) n (A k - B k))) :
    coul (gto a A fun k => l k) (gto b B fun k => m k) = 2 * π ^ 2 * √(π / (a + b)) / (a * b) *
      nest (fun k => l k + m k) X fun n => (-2 * (a * b / (a + b))) ^ n * boys n (a * b / (a + b) * ‖A - B‖ ^ 2) := by
  have h := gto_repulsion (a := a) (b := 0) (c := b) (d := 0) (A := A) (B := A) (C := B) (D := B)
    (l := fun k => l k) (m := 0) (n := fun k => m k) (o := 0) (by linarith) (by linarith)
  --> h : ∫ (x : Space) (y : Space), gto a A (fun k => l ↑k) x * gto 0 A 0 x * (gto b B (fun k => m ↑k) y * gto 0 B 0 y) / ‖x - y‖ = 2 * π ^ 2 * √(π / (a + 0 + (b + 0))) / ((a + 0) * (b + 0)) * hermiteSum a A (fun k => l ↑k) 0 A 0 fun t => hermiteSum b B (fun k => m ↑k) 0 B 0 fun s => (-1) ^ (s 0 + s 1 + s 2) * hermiteCoulomb 0 ((a + 0) * (b + 0) / (a + 0 + (b + 0))) (t + s) (productCentre a A 0 A - productCentre b B 0 B)
  have one (A x) : gto 0 A 0 x = 1 := by simp [gto]
  have pc {a : ℝ} (ha : 0 < a) (A) : productCentre a A 0 A = A := by ext k; /-> k : Fin 3  ⊢ (productCentre a A 0 A).ofLp k = A.ofLp k -/ simp [productCentre, ha.ne']
  simp only [one, mul_one, add_zero, pc ha, pc hb] at h
  --> h : ∫ (x : Space) (y : Space), gto a A (fun k => l ↑k) x * gto b B (fun k => m ↑k) y / ‖x - y‖ = 2 * π ^ 2 * √(π / (a + b)) / (a * b) * hermiteSum a A (fun k => l ↑k) 0 A 0 fun t => hermiteSum b B (fun k => m ↑k) 0 B 0 fun s => (-1) ^ (s 0 + s 1 + s 2) * hermiteCoulomb 0 (a * b / (a + b)) (t + s) (A - B)
  rw [coul, h]
  --> ⊢ (… * hermiteSum a A (fun k => l ↑k) 0 A 0 fun t => hermiteSum b B (fun k => m ↑k) 0 B 0 fun s => (-1) ^ (s 0 + s 1 + s 2) * hermiteCoulomb 0 (a * b / (a + b)) (t + s) (A - B)) = 2 * π ^ 2 * √(π / (a + b)) / (a * b) * …
  congr 1
  --> ⊢ (hermiteSum a A (fun k => l ↑k) 0 A 0 …) = …
  generalize a * b / (a + b) = p
  --> p : ℝ
  --> ⊢ (hermiteSum a A (fun k => l ↑k) 0 A 0 fun t => hermiteSum b B (fun k => m ↑k) 0 B 0 fun s => (-1) ^ (s 0 + s 1 + s 2) * hermiteCoulomb 0 p (t + s) (A - B)) = nest (fun k => l k + m k) X fun n => (-2 * p) ^ n * boys n (p * ‖A - B‖ ^ 2)
  simp only [hermiteCoulomb, pow_zero, one_mul, ← intervalIntegral.integral_const_mul]
  --> ⊢ (hermiteSum a A (fun k => l ↑k) 0 A 0 fun t => hermiteSum b B (fun k => m ↑k) 0 B 0 fun s => ∫ (x : ℝ) in 0..1, (-1) ^ (s 0 + s 1 + s 2) * hermiteGauss (p * x ^ 2) (t + s) (A - B)) = …
  rw [funext fun t => hsum_int b 0 B B _ 0 (f := fun s w => (-1) ^ (s 0 + s 1 + s 2) * hermiteGauss (p * w ^ 2) (t + s) (A - B))
    fun s => by fun_prop, hsum_int _ _ _ _ _ _ fun t => by unfold hermiteSum; /-> t : Fin 3 → ℕ  ⊢ (long) -/ fun_prop]
  --> ⊢ (∫ (w : ℝ) in 0..1, hermiteSum a A (fun k => l ↑k) 0 A 0 fun t => hermiteSum b B (fun k => m ↑k) 0 B 0 fun t_1 => (-1) ^ (t_1 0 + t_1 1 + t_1 2) * hermiteGauss (p * w ^ 2) (t + t_1) (A - B)) = …
  trans ∫ w in (0 : ℝ)..1, nest (fun k => l k + m k) X fun n => exp (-(p * w ^ 2) * ‖A - B‖ ^ 2) * (-2 * (p * w ^ 2)) ^ n
  --> ⊢ … = ∫ (w : ℝ) in 0..1, nest (fun k => l k + m k) X fun n => rexp (-(p * w ^ 2) * ‖A - B‖ ^ 2) * (-2 * (p * w ^ 2)) ^ n
  · congr 1; ext w
    --> w : ℝ  ⊢ (hermiteSum a A (fun k => l ↑k) 0 A 0 …) = …
    rw [nest_pow, hsum_two, exp_norm_sq, ← prod_mul_distrib]
    --> ⊢ ∏ k, ∑ t ∈ range (l ↑k + 0 k + 1), qm_product a (A.ofLp k) (l ↑k) 0 (A.ofLp k) (0 k) t * ∑ s ∈ range (m ↑k + 0 k + 1), qm_product b (B.ofLp k) (m ↑k) 0 (B.ofLp k) (0 k) s * ((-1) ^ s * D (t + s) (p * w ^ 2) ((A - B).ofLp k)) = ∏ x, rexp (-(p * w ^ 2) * (A - B).ofLp x ^ 2) * ∑ i ∈ range (l ↑x + m ↑x + 1), X (↑x) i * (-2 * (p * w ^ 2)) ^ i
    refine prod_congr rfl fun k _ => ?_
    --> k : Fin 3;  x✝ : k ∈ univ
    --> ⊢ … = rexp (-(p * w ^ 2) * (A - B).ofLp k ^ 2) * ∑ i ∈ range (l ↑k + m ↑k + 1), X (↑k) i * (-2 * (p * w ^ 2)) ^ i
    rw [line_two]; simp only [hX]; rfl
  --> ⊢ (∫ (w : ℝ) in 0..1, nest (fun k => l k + m k) X fun n => rexp (-(p * w ^ 2) * ‖A - B‖ ^ 2) * (-2 * (p * w ^ 2)) ^ n) = …
  unfold nest
  --> ⊢ ∫ (w : ℝ) in 0..1, ∑ i ∈ range ((fun k => l k + m k) 0 + 1), X 0 i * ∑ j ∈ range ((fun k => l k + m k) 1 + 1), X 1 j * ∑ k ∈ range ((fun k => l k + m k) 2 + 1), X 2 k * (fun n => …) (i + j + k) = ∑ i ∈ range ((fun k => l k + m k) 0 + 1), X 0 i * ∑ j ∈ range ((fun k => l k + m k) 1 + 1), X 1 j * ∑ k ∈ range ((fun k => l k + m k) 2 + 1), X 2 k * (fun n => …) (i + j + k)
  rw [int_sum3 _ _ _ _ _ _ fun _ _ _ => by fun_prop]
  --> ⊢ ∑ i ∈ range ((fun k => l k + m k) 0 + 1), X 0 i * ∑ j ∈ range ((fun k => l k + m k) 1 + 1), X 1 j * ∑ k ∈ range ((fun k => l k + m k) 2 + 1), X 2 k * ∫ (w : ℝ) in 0..1, … = …
  have (n : ℕ) : ∫ w in (0 : ℝ)..1, exp (-(p * w ^ 2) * ‖A - B‖ ^ 2) * (-2 * (p * w ^ 2)) ^ n =
      (-2 * p) ^ n * boys n (p * ‖A - B‖ ^ 2) := by
    rw [boys, ← intervalIntegral.integral_const_mul]
    --> ⊢ … = ∫ (x : ℝ) in 0..1, (-2 * p) ^ n * (x ^ (2 * n) * rexp (-(p * ‖A - B‖ ^ 2) * x ^ 2))
    congr 1; ext w; simp only [mul_pow]; /-> w : ℝ  ⊢ rexp (-(p * w ^ 2) * ‖A - B‖ ^ 2) * ((-2) ^ n * (p ^ n * (w ^ 2) ^ n)) = (-2) ^ n * p ^ n * (w ^ (2 * n) * rexp (-(p * ‖A - B‖ ^ 2) * w ^ 2)) -/ ring_nf
  simp only [this]

end S
end
end

-- Module Upper
def Upper.Facts : Prop :=
  (∀ «j» : ℕ, «j» < (Numerics.«uKN») → (((0 : ℝ) ≤ (Numerics.«uKC» «j»)) ∧ ((0 : ℝ) ≤ (Numerics.«uKA» «j»)))) ∧
  (((0 : ℕ) < (Numerics.«uGM»)) ∧ (((0 : ℝ) < (Numerics.«uG0»)) ∧ ((((Numerics.«uGauss» (0 : ℝ)) - (Numerics.«uDel»)) ≤ (((1 : ℝ) / (Numerics.«uG0»)) - … (the rest restates the numerics in Lean)
section
noncomputable section
namespace S.Up
open Real Finset QM Numerics

def ker (r : ℝ) : ℝ := 1 / r - gs uKN uKC uKA r

theorem gap_anti {r x : ℝ} (hx : 0 < x) (h : x ≤ r) : 1 / r - yuk r ≤ 1 / x - yuk x := by
  have hr := hx.trans_le h
  --> hr : 0 < r
  have := convexOn_exp.2 (Set.mem_univ 0) (Set.mem_univ (-0.16 * r)) (sub_nonneg.2 ((div_le_one hr).2 h)) (div_pos hx hr).le (by ring)
  --> this : rexp ((1 - x / r) • 0 + (x / r) • (-0.16 * r)) ≤ (1 - x / r) • rexp 0 + (x / r) • rexp (-0.16 * r)
  simp only [smul_eq_mul, mul_zero, zero_add, exp_zero] at this
  --> this : rexp (x / r * (-0.16 * r)) ≤ (1 - x / r) * 1 + x / r * rexp (-0.16 * r)
  rw [show x / r * (-0.16 * r) = -0.16 * x by field_simp] at this
  --> this : rexp (-0.16 * x) ≤ (1 - x / r) * 1 + x / r * rexp (-0.16 * r)
  unfold yuk
  --> ⊢ 1 / r - rexp (-0.16 * r) / r ≤ 1 / x - rexp (-0.16 * x) / x
  rw [← sub_div, ← sub_div, le_div_iff₀ hx]
  --> ⊢ (1 - rexp (-0.16 * r)) / r * x ≤ 1 - rexp (-0.16 * x)
  refine le_trans (le_of_eq ?_) (sub_le_sub_left this 1)
  --> ⊢ (1 - rexp (-0.16 * r)) / r * x = 1 - ((1 - x / r) * 1 + x / r * rexp (-0.16 * r))
  ring

theorem yuk_le (F : Upper.Facts) {x : ℝ} (hx : 0 < x) : yuk x ≤ ker x + uDel := by
  obtain ⟨hc, ⟨hm, g0, e1, e2⟩, cell, -⟩ := F
  --> hc : ∀ j < uKN, 0 ≤ uKC j ∧ 0 ≤ uKA j;  hm : 0 < uGM;  g0 : 0 < uG0
  --> e1 : uGauss 0 - uDel ≤ 1 / uG0 - yuk uG0;  e2 : uGauss (uGR uGM) ≤ uDel
  --> cell : ∀ i < uGM, uGauss (uGR i) - uDel ≤ 1 / uGR (i + 1) - yuk (uGR (i + 1))
  have e (r : ℝ) : uGauss r = gs uKN uKC uKA r := rfl
  have hR (i : ℕ) : 0 < uGR i := by unfold uGR; /-> ⊢ 0 < uG0 * rexp (↑i * uGS) -/ positivity
  simp only [e] at e1 e2 cell
  --> e1 : gs uKN uKC uKA 0 - uDel ≤ 1 / uG0 - yuk uG0;  e2 : gs uKN uKC uKA (uGR uGM) ≤ uDel
  --> cell : ∀ i < uGM, gs uKN uKC uKA (uGR i) - uDel ≤ 1 / uGR (i + 1) - yuk (uGR (i + 1))
  unfold ker
  --> ⊢ yuk x ≤ 1 / x - gs uKN uKC uKA x + uDel
  rcases le_total x uG0 with h | h
  --> h : x ≤ uG0
  · linarith [gap_anti hx h, gs_anti hc le_rfl hx.le]
  --> h : uG0 ≤ x
  rcases le_total (uGR uGM) x with h' | h'
  --> h' : uGR uGM ≤ x
  · linarith [(le_abs_self _).trans (yuk_abs hx.le), gs_anti hc (hR _).le h']
  --> h' : x ≤ uGR uGM
  obtain ⟨i, hi, l, u⟩ := exists_mesh_cell (x := x) uGR hm ⟨by simpa [uGR] using h, h'⟩
  --> i : ℕ;  hi : i < uGM;  l : uGR i ≤ x;  u : x ≤ uGR (i + 1)
  linarith [cell i hi, gap_anti hx u, gs_anti hc (hR _).le l]

theorem ex_pos (s : ℕ) : 0 < uEx s := by unfold uEx; split_ifs with h; /-> h : 0 < uExd s  ⊢ 0 < uExd s -/ exacts [h, one_pos]
theorem p_pos (x : ℕ) : 0 < uP x := add_pos (ex_pos _) (ex_pos _)

def prim (i : ℕ) : Space → ℝ := gto (uEx (uPS i)) (ctr (uAt (uPS i))) fun k => uPW i k
def pc (x : ℕ) : Space := productCentre (uEx (uSa x)) (ctr (uAt (uSa x))) (uEx (uSb x)) (ctr (uAt (uSb x)))
def herm (h : ℕ) (y : Space) : ℝ := hermiteGauss (uP (uHS h)) ![uHT h 0, uHT h 1, uHT h 2] (pc (uHS h) - y)
def lin (len : ℕ → ℕ) (id : ℕ → ℕ → ℕ) (co : ℕ → ℕ → ℝ) (f : ℕ → Space → ℝ) (p : ℕ) (y : Space) : ℝ :=
  ∑ t ∈ range (len p), co p t * f (id p t) y
def f0 := lin uAL uAI uAC prim
def f1 := lin uLen1 uId1 uCo1 f0
def f2 := lin uLen2 uId2 uCo2 f1
def rho (f : ℕ → Space → ℝ) (x : ℕ) (y : Space) : ℝ := f (uTrA x) y * f (uTrB x) y
def two (f g : Space → ℝ) : ℝ := ∫ x, ∫ y, f x * g y * ker ‖x - y‖
def nuc (y : Space) : ℝ := ∑ a ∈ range 5, -(nucZ a * ykS) * yg ‖y - ctr a‖

theorem pc_apply (x : ℕ) (k : Fin 3) : pc x k = uPX x k := by simp [pc, productCentre, uPX, uP, ctr_apply]
theorem t_prim (i : ℕ) : Trial (prim i) := trial_gto (ex_pos _)
theorem t0 (i : ℕ) : Trial (f0 i) := trial_comb (fun _ => t_prim _) _ _
theorem t1 (i : ℕ) : Trial (f1 i) := trial_comb (fun _ => t0 _) _ _
theorem t2 (i : ℕ) : Trial (f2 i) := trial_comb (fun _ => t1 _) _ _
theorem r_herm (h : ℕ) : Rapid (herm h) := HermiteGaussian.rapid (p_pos _)
theorem r_rho {f : ℕ → Space → ℝ} (h : ∀ i, Trial (f i)) (x : ℕ) : Rapid (rho f x) := (h _).rapid.mul_slow (h _).slow

theorem rep {N n : ℕ} {c f H : ℕ → ℝ} {D : ℕ → ℕ → ℝ} (h : ∀ t < n, f t = ∑ k ∈ range N, D t k * H k) :
    ∑ t ∈ range n, c t * f t = ∑ k ∈ range N, (∑ t ∈ range n, c t * D t k) * H k := by
  simp only [sum_mul]
  --> ⊢ ∑ t ∈ range n, c t * f t = ∑ x ∈ range N, ∑ i ∈ range n, c i * D i x * H x
  rw [sum_comm]
  --> ⊢ ∑ t ∈ range n, c t * f t = ∑ y ∈ range n, ∑ x ∈ range N, c y * D y x * H x
  exact sum_congr rfl fun t ht => by simp only [h t (mem_range.1 ht), mul_sum, mul_assoc]

def HN (x y n : ℕ) (l : Fin 3 → ℕ) : ℝ :=
  2 * π ^ 2 * √(π / (uP x + uP y)) / (uP x * uP y) * hermiteCoulomb n (uXi (uP x) (uP y)) l (pc x - pc y) -
    √(π / (uP x + uP y)) ^ 3 * ∑ j ∈ range uKN, uKC j * (√(π / (uXi (uP x) (uP y) + uKA j)) ^ 3 *
      ((-2 * uXi (uXi (uP x) (uP y)) (uKA j)) ^ n * hermiteGauss (uXi (uXi (uP x) (uP y)) (uKA j)) l (pc x - pc y)))

theorem dx (x y : ℕ) (k : Fin 3) : (pc x - pc y) k = uDX x y k := by rw [PiLp.sub_apply, pc_apply, pc_apply, uDX]

theorem HN_step {x y n : ℕ} {l l' m : Fin 3 → ℕ} {a b : ℝ}
    (h : ∀ p, hermiteGauss p l' (pc x - pc y) = -2 * p * (a * hermiteGauss p l (pc x - pc y) + b * hermiteGauss p m (pc x - pc y))) :
    HN x y n l' = a * HN x y (n + 1) l + b * HN x y (n + 1) m := by
  have alg {A B c d e f g : ℝ} (h : e = a * f + b * g) : A * (a * c + b * d) - B * e = a * (A * c - B * f) + b * (A * d - B * g) := by
    rw [h]; /-> ⊢ A * (a * c + b * d) - B * (a * f + b * g) = a * (A * c - B * f) + b * (A * d - B * g) -/ ring
  unfold HN
  rw [HermiteGaussian.step h]
  refine alg ?_
  rw [mul_sum, mul_sum, ← sum_add_distrib]
  exact sum_congr rfl fun j _ => by rw [h]; /-> j : ℕ;  x✝ : j ∈ range uKN  ⊢ (long) -/ ring

theorem F_eq (x y n : ℕ) : uF x y n = HN x y n ![0, 0, 0] := by
  have e (x y : ℕ) (h : y ≤ x) (g : n ≤ uSL x + uSL y) : uFt x y n = uFB x y n (boys n (uXi (uP x) (uP y) * uD2 x y)) := by
    rw [uFt, if_pos ⟨h, g⟩]; /-> ⊢ uFd x y n = uFB x y n (boys n (uXi (uP x) (uP y) * uD2 x y)) -/ simp only [uFd, uBoys, if_pos h, boys_down g]
  trans uFB x y n (boys n (uXi (uP x) (uP y) * uD2 x y))
  --> ⊢ uF x y n = uFB x y n (boys n (uXi (uP x) (uP y) * uD2 x y))
  · unfold uF
    --> ⊢ (if n ≤ uSL x + uSL y then if y ≤ x then uFt x y n else uFt y x n else …) = uFB x y n (boys n (uXi (uP x) (uP y) * uD2 x y))
    split_ifs with g h
    --> g : n ≤ uSL x + uSL y;  h : y ≤ x  ⊢ uFt x y n = uFB x y n (boys n (uXi (uP x) (uP y) * uD2 x y))
    · exact e x y h g
    --> g : n ≤ uSL x + uSL y;  h : ¬y ≤ x  ⊢ uFt y x n = uFB x y n (boys n (uXi (uP x) (uP y) * uD2 x y))
    · rw [e y x (by omega) (by omega)]
      --> ⊢ uFB y x n (boys n (uXi (uP y) (uP x) * uD2 y x)) = uFB x y n (boys n (uXi (uP x) (uP y) * uD2 x y))
      simp only [uFB, show uD2 y x = uD2 x y by simp only [uD2, uDX]; ring, uXi, add_comm (uP y), mul_comm (uP y)]
    --> g : ¬n ≤ uSL x + uSL y
    --> ⊢ uFB x y n (boys n (uXi (uP x) (uP y) * uD2 x y)) = uFB x y n (boys n (uXi (uP x) (uP y) * uD2 x y))
    · rfl
  --> ⊢ uFB x y n (boys n (uXi (uP x) (uP y) * uD2 x y)) = HN x y n ![0, 0, 0]
  have z : (![0, 0, 0] : Fin 3 → ℕ) = 0 := by ext k; /-> k : Fin (Nat.succ 2)  ⊢ ![0, 0, 0] k = 0 k -/ fin_cases k <;> rfl
  rw [HN, hermiteCoulomb_zero]
  --> ⊢ … = 2 * π ^ 2 * √(π / (uP x + uP y)) / (uP x * uP y) * ((-2 * uXi (uP x) (uP y)) ^ n * boys n (uXi (uP x) (uP y) * ((pc x - pc y).ofLp 0 ^ 2 + (pc x - pc y).ofLp 1 ^ 2 + (pc x - pc y).ofLp 2 ^ 2))) - √(π / (uP x + uP y)) ^ 3 * ∑ j ∈ range uKN, uKC j * (√(π / (uXi (uP x) (uP y) + uKA j)) ^ 3 * ((-2 * uXi (uXi (uP x) (uP y)) (uKA j)) ^ n * hermiteGauss (uXi (uXi (uP x) (uP y)) (uKA j)) ![0, 0, 0] (pc x - pc y)))
  simp only [z, hermiteGauss_zero, nsq, dx]; /-> ⊢ … = … * ((-2 * uXi (uP x) (uP y)) ^ n * boys n (uXi (uP x) (uP y) * (uDX x y ↑0 ^ 2 + uDX x y ↑1 ^ 2 + uDX x y ↑2 ^ 2))) - √(π / (uP x + uP y)) ^ 3 * ∑ x_1 ∈ range uKN, uKC x_1 * (√(π / (uXi (uP x) (uP y) + uKA x_1)) ^ 3 * ((-2 * uXi (uXi (uP x) (uP y)) (uKA x_1)) ^ n * rexp (-uXi (uXi (uP x) (uP y)) (uKA x_1) * (uDX x y ↑0 ^ 2 + uDX x y ↑1 ^ 2 + uDX x y ↑2 ^ 2)))) -/ rfl

theorem R_ind {R H : ℕ → ℕ → ℝ} {b : ℕ → ℝ} {d : ℝ} (hb : ∀ n, b n = H n 0)
    (hR : ∀ n v, R n v = if v = 0 then b n else if v = 1 then d * R (n + 1) (v - 1) else d * R (n + 1) (v - 1) + (v - 1 : ℕ) * R (n + 1) (v - 2))
    (hH : ∀ n v, H n (v + 1) = d * H (n + 1) v + v * H (n + 1) (v - 1)) (v : ℕ) : ∀ n, R n v = H n v := by
  induction v using HermiteGaussian.two_steps with
  --> ⊢ ∀ (n : ℕ), R n 0 = H n 0
  | zero => intro n; /-> n : ℕ -/ rw [hR, if_pos rfl, hb]
  | succ v a b =>
    --> hb : ∀ (n : ℕ), b✝ n = H n 0;  hR : ∀ (n v : ℕ), R n v = if v = 0 then b✝ n else …
    --> a : ∀ (n : ℕ), R n v = H n v;  b : ∀ (n : ℕ), R n (v - 1) = H n (v - 1)
    --> ⊢ ∀ (n : ℕ), R n (v + 1) = H n (v + 1)
    intro n
    --> n : ℕ
    rw [hR, hH, ← a, ← b]
    --> ⊢ (if v + 1 = 0 then b✝ n else if v + 1 = 1 then d * R (n + 1) (v + 1 - 1) else d * R (n + 1) (v + 1 - 1) + ↑(v + 1 - 1) * R (n + 1) (v + 1 - 2)) = d * R (n + 1) v + ↑v * R (n + 1) (v - 1)
    rcases v with _ | v <;> simp

theorem R_eq (x y t u v : ℕ) : uR x y t u v = HN x y 0 ![t, u, v] := by
  have d0 : uDX x y 0 = pc x 0 - pc y 0 := (dx x y 0).symm
  have d1 : uDX x y 1 = pc x 1 - pc y 1 := (dx x y 1).symm
  have d2 : uDX x y 2 = pc x 2 - pc y 2 := (dx x y 2).symm
  have hz := R_ind (R := uRz x y) (H := fun n v => HN x y n ![0, 0, v]) (d := uDX x y 2) (F_eq x y) (fun n v => by rw [uRz])
    (fun n v => HN_step fun p => by simp [hermiteGauss_eq_prod, Fin.prod_univ_three, HermiteGaussian.D_succ, d2]; ring) v
  --> hz : ∀ (n : ℕ), uRz x y n v = HN x y n ![0, 0, v]
  have hy := R_ind (R := fun n u => uRy x y n u v) (H := fun n u => HN x y n ![0, u, v]) (d := uDX x y 1) hz (fun n v => by rw [uRy])
    (fun n v => HN_step fun p => by simp [hermiteGauss_eq_prod, Fin.prod_univ_three, HermiteGaussian.D_succ, d1]; ring) u
  --> hy : ∀ (n : ℕ), uRy x y n u v = HN x y n ![0, u, v]
  have hx := R_ind (R := fun n t => uRx x y n t u v) (H := fun n t => HN x y n ![t, u, v]) (d := uDX x y 0) hy (fun n v => by rw [uRx])
    (fun n v => HN_step fun p => by simp [hermiteGauss_eq_prod, Fin.prod_univ_three, HermiteGaussian.D_succ, d0]; ring) t 0
  --> hx : uRx x y 0 t u v = HN x y 0 ![t, u, v]
  rw [← hx]
  --> ⊢ uR x y t u v = uRx x y 0 t u v
  simp only [uR, uRt]
  split_ifs with h
  --> h : uKey (uRow y + uCol (uSL y) x + uCode t u v) / 16777216 = x ∧ uKey (uRow y + uCol (uSL y) x + uCode t u v) / 4096 % 4096 = y ∧ uKey (uRow y + uCol (uSL y) x + uCode t u v) / 256 % 16 = t ∧ uKey (uRow y + uCol (uSL y) x + uCode t u v) / 16 % 16 = u ∧ uKey (uRow y + uCol (uSL y) x + uCode t u v) % 16 = v
  --> ⊢ uRx (uKey (uRow y + uCol (uSL y) x + uCode t u v) / 16777216) (uKey (uRow y + uCol (uSL y) x + uCode t u v) / 4096 % 4096) 0 (uKey (uRow y + uCol (uSL y) x + uCode t u v) / 256 % 16) (uKey (uRow y + uCol (uSL y) x + uCode t u v) / 16 % 16) (uKey (uRow y + uCol (uSL y) x + uCode t u v) % 16) = uRx x y 0 t u v
  · rw [h.1, h.2.1, h.2.2.1, h.2.2.2.1, h.2.2.2.2]
  --> h : ¬(uKey (uRow y + uCol (uSL y) x + uCode t u v) / 16777216 = x ∧ uKey (uRow y + uCol (uSL y) x + uCode t u v) / 4096 % 4096 = y ∧ uKey (uRow y + uCol (uSL y) x + uCode t u v) / 256 % 16 = t ∧ uKey (uRow y + uCol (uSL y) x + uCode t u v) / 16 % 16 = u ∧ uKey (uRow y + uCol (uSL y) x + uCode t u v) % 16 = v)
  --> ⊢ uRx x y 0 t u v = uRx x y 0 t u v
  · rfl

theorem int_lin {n : ℕ} (c : ℕ → ℝ) {f : ℕ → Space → ℝ} {g : Space → ℝ} (h : ∀ i < n, Integrable fun x => f i x * g x) :
    ∫ x, (∑ i ∈ range n, c i * f i x) * g x = ∑ i ∈ range n, c i * ∫ x, f i x * g x := …  -- left out, as it's much like another proof

theorem gs_herm {n : ℕ} {c a : ℕ → ℝ} (ha : ∀ j < n, 0 ≤ a j) {p : ℝ} (hp : 0 < p) (l : Fin 3 → ℕ) (P C : Space) :
    ∫ x, gs n c a ‖x - C‖ * hermiteGauss p l (P - x) = ∑ j ∈ range n, c j * (√(π / (p + a j)) ^ 3 * hermiteGauss (uXi p (a j)) l (P - C)) := by
  unfold gs
  --> ⊢ ∫ (x : Space), (∑ j ∈ range n, c j * rexp (-a j * ‖x - C‖ ^ 2)) * hermiteGauss p l (P - x) = …
  rw [int_lin c fun j hj => ((HermiteGaussian.rapid hp).slow_mul (weight_gauss (ha j hj) C)).integrable]
  --> ⊢ ∑ i ∈ range n, c i * ∫ (x : Space), rexp (-a i * ‖x - C‖ ^ 2) * hermiteGauss p l (P - x) = …
  exact sum_congr rfl fun j hj => by rw [hermiteGauss_gaussian hp (ha j (mem_range.1 hj)), uXi]

theorem slow_nuc (B : Base.Facts) : Slow nuc :=
  Slow.sum _ fun _ _ => (slow_gs (fun j hj => (B.1 j hj).2) (by fun_prop)).const_mul _

section
variable (F : Upper.Facts)
include F

theorem w_ker : Weight fun z : Space => ker ‖z‖ :=
  Weight.sub (by fun_prop) (slow_gs (fun j hj => (F.1 j hj).2) (by fun_prop)).weight

theorem two_comm {f g : Space → ℝ} (hf : Rapid f) (hg : Rapid g) : two f g = two g f := by
  rw [two, integral_integral_swap (by
    --> ⊢ Integrable (Function.uncurry fun x y => f x * g y * ker ‖x - y‖) (volume.prod volume)
    simpa only [mul_comm (ker _), Function.uncurry_def] using HermiteGaussian.integrable_pair (w_ker F) hf hg)]
  --> ⊢ ∫ (y : Space) (x : Space), f x * g y * ker ‖x - y‖ = two g f
  unfold two
  --> ⊢ ∫ (y : Space) (x : Space), f x * g y * ker ‖x - y‖ = ∫ (x : Space) (y : Space), g x * f y * ker ‖x - y‖
  congr 1; ext x; congr 1; ext y; /-> x y : Space  ⊢ f y * g x * ker ‖y - x‖ = g x * f y * ker ‖x - y‖ -/ rw [norm_sub_rev, mul_comm (f y)]

theorem two_right {f : Space → ℝ} {g : ℕ → Space → ℝ} (hf : Rapid f) (hg : ∀ i, Rapid (g i)) (n : ℕ) (c : ℕ → ℝ) :
    two f (fun y => ∑ i ∈ range n, c i * g i y) = ∑ i ∈ range n, c i * two f (g i) := by
  simpa only [sum_range_one, one_mul, two] using
    interaction_sum_sum (ρ := fun _ : ℕ => f) (w_ker F) (range 1) (range n) (fun _ => 1) c (fun _ _ => hf) fun i _ => hg i

theorem two_herm (g h : ℕ) : two (herm g) (herm h) = uSign h * uRh g (uHS h) (uHT h 0) (uHT h 1) (uHT h 2) := by
  have hp := p_pos (uHS g)
  --> hp : 0 < uP (uHS g)
  have hq := p_pos (uHS h)
  --> hq : 0 < uP (uHS h)
  have hx : 0 < uP (uHS g) * uP (uHS h) / (uP (uHS g) + uP (uHS h)) := by positivity
  have ka := fun j hj => (F.1 j hj).2
  --> ka : ∀ j < uKN, 0 ≤ uKA j
  refine (hermiteGauss_interaction hp hq (w_ker F)).trans ?_
  --> ⊢ (-1) ^ (![uHT h 0, uHT h 1, uHT h 2] 0 + ![uHT h 0, uHT h 1, uHT h 2] 1 + ![uHT h 0, uHT h 1, uHT h 2] 2) * √(π / (uP (uHS g) + uP (uHS h))) ^ 3 * ∫ (x : Space), ker ‖x - pc (uHS h)‖ * hermiteGauss (uP (uHS g) * uP (uHS h) / (uP (uHS g) + uP (uHS h))) (![uHT g 0, uHT g 1, uHT g 2] + ![uHT h 0, uHT h 1, uHT h 2]) (pc (uHS g) - x) = …
  simp only [ker, sub_mul]
  --> ⊢ … * ∫ (x : Space), 1 / ‖x - pc (uHS h)‖ * … - gs uKN uKC uKA ‖x - pc (uHS h)‖ * hermiteGauss (uP (uHS g) * uP (uHS h) / (uP (uHS g) + uP (uHS h))) (![uHT g 0, uHT g 1, uHT g 2] + ![uHT h 0, uHT h 1, uHT h 2]) (pc (uHS g) - x) = …
  rw [integral_sub (Weight.mul_rapid (by fun_prop) (HermiteGaussian.rapid hx)).integrable
    ((HermiteGaussian.rapid hx).slow_mul (slow_gs ka (by fun_prop))).integrable, hermiteGauss_coulomb hx, gs_herm ka hx, uRh, R_eq]
  simp only [HN, uSign, pow_zero, one_mul, uXi, Matrix.cons_add_cons, Matrix.empty_add_empty, Matrix.cons_val]
  rw [mul_assoc, mul_sub, ← mul_assoc _ (2 * π / _)]
  congr 3
  --> ⊢ … * (2 * π / …) = 2 * π ^ 2 * √(π / (uP (uHS g) + uP (uHS h))) / (uP (uHS g) * uP (uHS h))
  rw [pow_succ, sq_sqrt (by positivity)]
  --> ⊢ π / (uP (uHS g) + uP (uHS h)) * √(π / (uP (uHS g) + uP (uHS h))) * … = …
  field_simp

theorem rho_tri (f : ℕ → Space → ℝ) {a b : ℕ} (ha : a < uNA) (hb : b < uNA) : rho f (uTri a b) = fun y => f a y * f b y := by
  obtain ⟨-, h1, h2⟩ := F.2.2.2.1.2 a ha b hb
  --> h1 : uTrA (uTri a b) = max a b;  h2 : uTrB (uTri a b) = min a b
  ext y
  --> y : Space  ⊢ rho f (uTri a b) y = f a y * f b y
  rw [rho, h1, h2]
  --> ⊢ f (max a b) y * f (min a b) y = f a y * f b y
  rcases le_total a b with g | g
  --> g : a ≤ b
  · rw [max_eq_right g, min_eq_left g, mul_comm]
  --> g : b ≤ a
  · rw [max_eq_left g, min_eq_right g]

theorem rho_eq {x : ℕ} (hx : x < uAA) : rho f0 x = fun y => ∑ k ∈ range (uDL x), uD x k * herm (uDH x k) y := by
  ext y
  --> y : Space  ⊢ rho f0 x y = ∑ k ∈ range (uDL x), uD x k * herm (uDH x k) y
  have e : rho f0 x y = ∑ m ∈ range (uAL (uTrA x)), uAC (uTrA x) m * ∑ n ∈ range (uAL (uTrB x)), uAC (uTrB x) n *
      (prim (uHi x m n) y * prim (uLo x m n) y) := by
    simp only [rho, f0, lin]
    --> ⊢ (∑ t ∈ range (uAL (uTrA x)), uAC (uTrA x) t * prim (uAI (uTrA x) t) y) * ∑ t ∈ range (uAL (uTrB x)), uAC (uTrB x) t * prim (uAI (uTrB x) t) y = …
    rw [sum_mul_sum]
    --> ⊢ ∑ i ∈ range (uAL (uTrA x)), ∑ j ∈ range (uAL (uTrB x)), uAC (uTrA x) i * prim (uAI (uTrA x) i) y * (uAC (uTrB x) j * prim (uAI (uTrB x) j) y) = …
    simp only [mul_sum, uHi, uLo]
    --> ⊢ … = ∑ m ∈ range (uAL (uTrA x)), ∑ i ∈ range (uAL (uTrB x)), uAC (uTrA x) m * (uAC (uTrB x) i * (prim (max (uAI (uTrA x) m) (uAI (uTrB x) i)) y * prim (min (uAI (uTrA x) m) (uAI (uTrB x) i)) y))
    refine sum_congr rfl fun m _ => sum_congr rfl fun n _ => ?_
    --> m : ℕ;  x✝¹ : m ∈ range (uAL (uTrA x));  n : ℕ;  x✝ : n ∈ range (uAL (uTrB x))
    --> ⊢ uAC (uTrA x) m * prim (uAI (uTrA x) m) y * (uAC (uTrB x) n * prim (uAI (uTrB x) n) y) = uAC (uTrA x) m * (uAC (uTrB x) n * (prim (max (uAI (uTrA x) m) (uAI (uTrB x) n)) y * prim (min (uAI (uTrA x) m) (uAI (uTrB x) n)) y))
    rcases le_total (uAI (uTrA x) m) (uAI (uTrB x) n) with g | g
    --> g : uAI (uTrA x) m ≤ uAI (uTrB x) n
    · rw [max_eq_right g, min_eq_left g]; /-> ⊢ … = uAC (uTrA x) m * (uAC (uTrB x) n * (prim (uAI (uTrB x) n) y * prim (uAI (uTrA x) m) y)) -/ ring
    --> g : uAI (uTrB x) n ≤ uAI (uTrA x) m
    · rw [max_eq_left g, min_eq_right g]; /-> ⊢ … = uAC (uTrA x) m * (uAC (uTrB x) n * (prim (uAI (uTrA x) m) y * prim (uAI (uTrB x) n) y)) -/ ring
  rw [e, sum_congr rfl fun k (hk : k ∈ range (uDL x)) => by rw [uD, if_pos (mem_range.1 hk)]]
  --> ⊢ ∑ m ∈ range (uAL (uTrA x)), uAC (uTrA x) m * ∑ n ∈ range (uAL (uTrB x)), uAC (uTrB x) n * (prim (uHi x m n) y * prim (uLo x m n) y) = ∑ k ∈ range (uDL x), (∑ m ∈ range (uAL (uTrA x)), uAC (uTrA x) m * ∑ n ∈ range (uAL (uTrB x)), uAC (uTrB x) n * uD1 (uDH x k) (uHi x m n) (uLo x m n)) * herm (uDH x k) y
  refine rep fun m hm => rep fun n hn => ?_
  --> m : ℕ;  hm : m < uAL (uTrA x);  n : ℕ;  hn : n < uAL (uTrB x)
  --> ⊢ prim (uHi x m n) y * prim (uLo x m n) y = ∑ k ∈ range (uDL x), … * herm (uDH x k) y
  have on := F.2.2.2.2.1 x hx m hm n hn
  --> on : ∀ t < uPW (uHi x m n) 0 + uPW (uLo x m n) 0 + 1, ∀ u < uPW (uHi x m n) 1 + uPW (uLo x m n) 1 + 1, ∀ v < uPW (uHi x m n) 2 + uPW (uLo x m n) 2 + 1, uOnce x (uHi x m n) (uLo x m n) t u v = 1
  generalize uHi x m n = i at on ⊢
  --> i : ℕ
  --> on : ∀ t < uPW i 0 + uPW (uLo x m n) 0 + 1, ∀ u < uPW i 1 + uPW (uLo x m n) 1 + 1, ∀ v < uPW i 2 + uPW (uLo x m n) 2 + 1, uOnce x i (uLo x m n) t u v = 1
  --> ⊢ prim i y * prim (uLo x m n) y = ∑ k ∈ range (uDL x), uD1 (uDH x k) i (uLo x m n) * herm (uDH x k) y
  generalize uLo x m n = j at on ⊢
  --> j : ℕ
  --> on : ∀ t < uPW i 0 + uPW j 0 + 1, ∀ u < uPW i 1 + uPW j 1 + 1, ∀ v < uPW i 2 + uPW j 2 + 1, uOnce x i j t u v = 1
  --> ⊢ prim i y * prim j y = ∑ k ∈ range (uDL x), uD1 (uDH x k) i j * herm (uDH x k) y
  rw [prim, prim, gto_mul (add_pos (ex_pos _) (ex_pos _))]
  --> ⊢ (hermiteSum (uEx (uPS i)) (ctr (uAt (uPS i))) (fun k => uPW i ↑k) (uEx (uPS j)) (ctr (uAt (uPS j))) (fun k => uPW j ↑k) fun t => hermiteGauss (uEx (uPS i) + uEx (uPS j)) t (productCentre (uEx (uPS i)) (ctr (uAt (uPS i))) (uEx (uPS j)) (ctr (uAt (uPS j))) - y)) = …
  simp only [hermiteSum, ctr_apply, uD1, uE, Fin.val_zero, Fin.val_one, Fin.val_two]
  refine rep fun t ht => rep fun u hu => rep fun v hv => ?_
  --> t : ℕ;  ht : t < uPW i 0 + uPW j 0 + 1;  u : ℕ;  hu : u < uPW i 1 + uPW j 1 + 1;  v : ℕ
  --> hv : v < uPW i 2 + uPW j 2 + 1
  --> ⊢ hermiteGauss (uEx (uPS i) + uEx (uPS j)) ![t, u, v] … = ∑ k ∈ range (uDL x), ↑(uIs (uDH x k) i j t u v) * herm (uDH x k) y
  have c : ∑ k ∈ range (uDL x), (uIs (uDH x k) i j t u v : ℝ) = 1 := by exact_mod_cast on t ht u hu v hv
  rw [← one_mul (hermiteGauss _ _ _), ← c, sum_mul]
  --> ⊢ ∑ i_1 ∈ range (uDL x), ↑(uIs (uDH x i_1) i j t u v) * … = …
  refine sum_congr rfl fun k _ => ?_
  --> k : ℕ;  x✝ : k ∈ range (uDL x)  ⊢ ↑(uIs (uDH x k) i j t u v) * … = …
  unfold uIs
  --> ⊢ ↑(if uHT (uDH x k) 0 = t ∧ uHT (uDH x k) 1 = u ∧ uHT (uDH x k) 2 = v ∧ uSa (uHS (uDH x k)) = uPS i ∧ uSb (uHS (uDH x k)) = uPS j then 1 else 0) * … = ↑(if uHT (uDH x k) 0 = t ∧ uHT (uDH x k) 1 = u ∧ uHT (uDH x k) 2 = v ∧ uSa (uHS (uDH x k)) = uPS i ∧ uSb (uHS (uDH x k)) = uPS j then 1 else 0) * herm (uDH x k) y
  split_ifs with h
  --> h : uHT (uDH x k) 0 = t ∧ uHT (uDH x k) 1 = u ∧ uHT (uDH x k) 2 = v ∧ uSa (uHS (uDH x k)) = uPS i ∧ uSb (uHS (uDH x k)) = uPS j
  --> ⊢ ↑1 * … = ↑1 * herm (uDH x k) y
  · rw [herm, uP, pc, h.1, h.2.1, h.2.2.1, h.2.2.2.1, h.2.2.2.2]
  --> h : ¬(uHT (uDH x k) 0 = t ∧ uHT (uDH x k) 1 = u ∧ uHT (uDH x k) 2 = v ∧ uSa (uHS (uDH x k)) = uPS i ∧ uSb (uHS (uDH x k)) = uPS j)
  --> ⊢ ↑0 * … = ↑0 * herm (uDH x k) y
  · simp

theorem I0_eq {x y : ℕ} (hy : y < uAA) (hx : x < uAA) : uI0 y x = two (rho f0 y) (rho f0 x) := by
  have e {x y : ℕ} (hy : y < uAA) (hx : x < uAA) (h : uDL y ≤ uDL x) : uAO y x = two (rho f0 x) (rho f0 y) := by
    rw [uAO, if_pos h, rho_eq F hy, two_right F (r_rho t0 _) fun _ => r_herm _]
    --> ⊢ ∑ k ∈ range (uDL y), uD y k * uHalf (uDH y k) x = ∑ i ∈ range (uDL y), uD y i * two (rho f0 x) (herm (uDH y i))
    refine sum_congr rfl fun k _ => congrArg _ ?_
    --> hx✝ : x✝¹ < uAA;  k : ℕ;  x✝ : k ∈ range (uDL y)
    --> ⊢ uHalf (uDH y k) x = two (rho f0 x) (herm (uDH y k))
    rw [two_comm F (r_rho t0 _) (r_herm _), rho_eq F hx, two_right F (r_herm _) fun _ => r_herm _]
    --> ⊢ uHalf (uDH y k) x = ∑ i ∈ range (uDL x), uD x i * two (herm (uDH y k)) (herm (uDH x i))
    simp only [uHalf, mul_sum]
    --> ⊢ ∑ i ∈ range (uDL x), uSign (uDH y k) * (uD x i * uRh (uDH x i) (uHS (uDH y k)) (uHT (uDH y k) 0) (uHT (uDH y k) 1) (uHT (uDH y k) 2)) = …
    exact sum_congr rfl fun l _ => by rw [two_comm F (r_herm _) (r_herm _), two_herm F]; /-> hx✝ : x✝² < uAA;  l : ℕ;  x✝ : l ∈ range (uDL x)  ⊢ uSign (uDH y k) * (uD x l * uRh (uDH x l) (uHS (uDH y k)) (uHT (uDH y k) 0) (uHT (uDH y k) 1) (uHT (uDH y k) 2)) = uD x l * (uSign (uDH y k) * uRh (uDH x l) (uHS (uDH y k)) (uHT (uDH y k) 0) (uHT (uDH y k) 1) (uHT (uDH y k) 2)) -/ ring
  unfold uI0
  --> ⊢ (if uDL y ≤ uDL x then uAO y x else uAO x y) = two (rho f0 y) (rho f0 x)
  split_ifs with h
  --> h : uDL y ≤ uDL x  ⊢ uAO y x = two (rho f0 y) (rho f0 x)
  · rw [e hy hx h, two_comm F (r_rho t0 _) (r_rho t0 _)]
  --> h : ¬uDL y ≤ uDL x  ⊢ uAO x y = two (rho f0 y) (rho f0 x)
  · exact e hx hy (by omega)

theorem half {N : ℕ} (hN : N ≤ uNA) {len : ℕ → ℕ} {id : ℕ → ℕ → ℕ} (co : ℕ → ℕ → ℝ) (hi : ∀ p, ∀ t < len p, id p t < N)
    {f : ℕ → Space → ℝ} (hf : ∀ i, Trial (f i)) {α : Space → ℝ} (hα : Rapid α) {I : ℕ → ℝ} (hI : ∀ x < uAA, I x = two α (rho f x)) (x : ℕ) :
    ∑ s ∈ range (len (uTrA x)), co (uTrA x) s * (if id (uTrA x) s < N then
      ∑ t ∈ range (len (uTrB x)), co (uTrB x) t * I (uTri (id (uTrB x) t) (id (uTrA x) s)) else 0) = two (rho (lin len id co f) x) α := by
  have r (a b : ℕ) : Rapid fun y => f a y * f b y := (hf a).rapid.mul_slow (hf b).slow
  have e : rho (lin len id co f) x = fun y => ∑ s ∈ range (len (uTrA x)), co (uTrA x) s *
      ∑ t ∈ range (len (uTrB x)), co (uTrB x) t * (f (id (uTrB x) t) y * f (id (uTrA x) s) y) := by
    ext y
    --> y : Space  ⊢ rho (lin len id co f) x y = …
    rw [rho, lin, lin, sum_mul_sum]
    --> ⊢ ∑ i ∈ range (len (uTrA x)), ∑ j ∈ range (len (uTrB x)), co (uTrA x) i * f (id (uTrA x) i) y * (co (uTrB x) j * f (id (uTrB x) j) y) = …
    simp only [mul_sum]
    --> ⊢ … = ∑ x_1 ∈ range (len (uTrA x)), ∑ i ∈ range (len (uTrB x)), co (uTrA x) x_1 * (co (uTrB x) i * (f (id (uTrB x) i) y * f (id (uTrA x) x_1) y))
    exact sum_congr rfl fun _ _ => sum_congr rfl fun _ _ => by ring
  rw [two_comm F (r_rho (f := lin len id co f) (fun _ => trial_comb (fun _ => hf _) _ _) x) hα, e,
    two_right F hα fun _ => Rapid.sum _ fun _ _ => (r _ _).const_mul _]
  --> ⊢ … = ∑ i ∈ range (len (uTrA x)), co (uTrA x) i * two α fun x_1 => ∑ i_1 ∈ range (len (uTrB x)), co (uTrB x) i_1 * (f (id (uTrB x) i_1) x_1 * f (id (uTrA x) i) x_1)
  refine sum_congr rfl fun s hs => congrArg _ ?_
  --> s : ℕ;  hs : s ∈ range (len (uTrA x))
  --> ⊢ (if id (uTrA x) s < N then … else 0) = two α fun x_1 => ∑ i ∈ range (len (uTrB x)), co (uTrB x) i * (f (id (uTrB x) i) x_1 * f (id (uTrA x) s) x_1)
  have b := hi _ s (mem_range.1 hs)
  --> b : id (uTrA x) s < N
  rw [if_pos b, two_right F hα fun _ => r _ _]
  --> ⊢ … = ∑ i ∈ range (len (uTrB x)), co (uTrB x) i * two α fun y => f (id (uTrB x) i) y * f (id (uTrA x) s) y
  refine sum_congr rfl fun t ht => congrArg _ ?_
  --> t : ℕ;  ht : t ∈ range (len (uTrB x))
  --> ⊢ I (uTri (id (uTrB x) t) (id (uTrA x) s)) = two α fun y => f (id (uTrB x) t) y * f (id (uTrA x) s) y
  have a := (hi _ t (mem_range.1 ht)).trans_le hN
  --> a : id (uTrB x) t < uNA
  rw [hI _ (F.2.2.2.1.2 _ a _ (b.trans_le hN)).1, rho_tri F f a (b.trans_le hN)]

theorem id1 (p t : ℕ) : uId1 p t < uNA := by have := F.2.2.2.1.1; unfold uM at this; unfold uId1; /-> this : 14 + uV ≤ uNA  ⊢ min (uIdd p t) (uNA - 1) < uNA -/ omega

theorem G_eq {p q r s : ℕ} (hp : p < uM) (hq : q < uM) (hr : r < uM) (hs : s < uM) :
    uGs p q r s = two (f2 p * f2 q) (f2 r * f2 s) := by
  have hM := F.2.2.2.1.1
  --> hM : uM ≤ uNA
  have id2 (p t : ℕ) (h : t < uLen2 p) : uId2 p t < uM := by unfold uLen2 at h; unfold uId2; /-> h : t < min (p + 1) uM  ⊢ t < uM -/ omega
  have e1 (x y : ℕ) (hy : y < uAA) : uI1 x y = two (rho f1 x) (rho f0 y) :=
    half F le_rfl (len := uLen1) uCo1 (fun p t _ => id1 F p t) t0 (r_rho t0 y) (fun x hx => I0_eq F hy hx) x
  have e2 (x y : ℕ) : uI2 x y = two (rho f1 x) (rho f1 y) :=
    half F le_rfl (len := uLen1) uCo1 (fun p t _ => id1 F p t) t0 (r_rho t1 y) (e1 y) x
  have e3 (x y : ℕ) : uI3 x y = two (rho f2 x) (rho f1 y) := half F hM uCo2 id2 t1 (r_rho t1 y) (fun x _ => e2 y x) x
  have e4 (x y : ℕ) : uI4 x y = two (rho f2 x) (rho f2 y) := half F hM uCo2 id2 t1 (r_rho t2 y) (fun x _ => e3 y x) x
  trans two (rho f2 (uTri p q)) (rho f2 (uTri r s))
  --> ⊢ uGs p q r s = two (rho f2 (uTri p q)) (rho f2 (uTri r s))
  · simp only [uGs, e4]
    --> ⊢ two (rho f2 (max (uTri p q) (uTri r s))) (rho f2 (min (uTri p q) (uTri r s))) = …
    rcases le_total (uTri p q) (uTri r s) with g | g
    --> g : uTri p q ≤ uTri r s
    · rw [max_eq_right g, min_eq_left g, two_comm F (r_rho t2 _) (r_rho t2 _)]
    --> g : uTri r s ≤ uTri p q
    · rw [max_eq_left g, min_eq_right g]
  --> ⊢ two (rho f2 (uTri p q)) (rho f2 (uTri r s)) = two (f2 p * f2 q) (f2 r * f2 s)
  rw [rho_tri F _ (hp.trans_le hM) (hq.trans_le hM), rho_tri F _ (hr.trans_le hM) (hs.trans_le hM)]; /-> ⊢ (two (fun y => f2 p y * f2 q y) fun y => f2 r y * f2 s y) = two (f2 p * f2 q) (f2 r * f2 s) -/ rfl

omit F in
theorem bil_lin {B} (h : Bil B) {f : ℕ → Space → ℝ} (hf : ∀ i, Trial (f i)) (len : ℕ → ℕ) (id : ℕ → ℕ → ℕ) (co : ℕ → ℕ → ℝ) (a b : ℕ) :
    B (lin len id co f a) (lin len id co f b) = ∑ m ∈ range (len a), co a m * ∑ n ∈ range (len b), co b n * B (f (id a m)) (f (id b n)) :=
  h _ _ _ _ _ _ (fun _ => hf _) fun _ => hf _

theorem S_eq (a b : ℕ) : ov (f1 a) (f1 b) = uO1 0 a b := by
  have e (i j : ℕ) : ov (prim i) (prim j) = uPrim 0 i j := by
    simp only [ov, prim, gto_overlap (add_pos (ex_pos _) (ex_pos _)), uPrim, if_true, Finset.prod_range, uS1, ctr_apply]
  simp only [f1, bil_lin bil_ov t0]
  --> ⊢ ∑ m ∈ range (uLen1 a), uCo1 a m * ∑ n ∈ range (uLen1 b), uCo1 b n * ov (f0 (uId1 a m)) (f0 (uId1 b n)) = uO1 0 a b
  simp only [f0, bil_lin bil_ov t_prim, e, uO1, uO0, if_true, add_zero]

theorem H_eq (B : Base.Facts) (a b : ℕ) : form₁ nuc (f2 a) (f2 b) = uH a b := by
  have w := (slow_nuc B).weight
  --> w : Weight nuc
  have ka := fun j hj => (B.1 j hj).2
  --> ka : ∀ j < ykN, 0 ≤ ykA j
  have e (i j : ℕ) : kin (prim i) (prim j) = uPrim 1 i j := by
    rw [kin, form₁_eq (Weight.const 0) (t_prim _) (t_prim _)]
    --> ⊢ ∑ k, (∫ (x : Space), pd (unit k) (prim i) x * pd (unit k) (prim j) x) / 2 + ∫ (x : Space), 0 * (prim i x * prim j x) = uPrim 1 i j
    simp only [prim, gto_slopes (add_pos (ex_pos _) (ex_pos _)), uPrim, one_ne_zero, if_false, Finset.prod_range, Finset.sum_range, uS1, uT1,
      ctr_apply, zero_mul, integral_zero, add_zero, Fin.val_inj]
  have hv (h : ℕ) : ∫ x, herm h x * nuc x = uHV h := by
    simp only [mul_comm (herm h _), nuc]
    --> ⊢ ∫ (x : Space), (∑ a ∈ range 5, -(nucZ a * ykS) * yg ‖x - ctr a‖) * herm h x = uHV h
    rw [int_lin (f := fun a x => yg ‖x - ctr a‖) _ fun a _ => ((r_herm h).slow_mul (slow_gs ka (by fun_prop))).integrable]
    --> ⊢ ∑ i ∈ range 5, -(nucZ i * ykS) * ∫ (x : Space), yg ‖x - ctr i‖ * herm h x = uHV h
    refine sum_congr rfl fun a _ => congrArg _ ((gs_herm ka (p_pos _) _ _ _).trans (sum_congr rfl fun j _ => ?_))
    --> x✝¹ : a ∈ range 5;  j : ℕ;  x✝ : j ∈ range ykN
    --> ⊢ ykC j * (√(π / (uP (uHS h) + ykA j)) ^ 3 * hermiteGauss (uXi (uP (uHS h)) (ykA j)) ![uHT h 0, uHT h 1, uHT h 2] (pc (uHS h) - ctr a)) = ykC j * (√(π / (uP (uHS h) + ykA j)) ^ 3 * uHG h (uXi (uP (uHS h)) (ykA j)) a)
    simp only [hermiteGauss, uHG, nsq, Finset.prod_range, Finset.sum_range, Fin.prod_univ_three, Fin.sum_univ_three, PiLp.sub_apply, pc_apply]
    rfl
  have e0 {a b : ℕ} (ha : a < uNA) (hb : b < uNA) : form₁ nuc (f0 a) (f0 b) = uO0 1 a b := by
    rw [form_split w (t0 _) (t0 _), uO0, if_neg one_ne_zero]
    --> ⊢ kin (f0 a) (f0 b) + pot nuc (f0 a) (f0 b) = ∑ m ∈ range (uAL a), uAC a m * ∑ n ∈ range (uAL b), uAC b n * uPrim 1 (uAI a m) (uAI b n) + ∑ k ∈ range (uDL (uTri a b)), uD (uTri a b) k * uHV (uDH (uTri a b) k)
    congr 1
    --> ⊢ kin (f0 a) (f0 b) = ∑ m ∈ range (uAL a), uAC a m * ∑ n ∈ range (uAL b), uAC b n * uPrim 1 (uAI a m) (uAI b n)
    · simp only [f0, bil_lin bil_kin t_prim, e]
    --> ⊢ pot nuc (f0 a) (f0 b) = ∑ k ∈ range (uDL (uTri a b)), uD (uTri a b) k * uHV (uDH (uTri a b) k)
    have (y : Space) : f0 a y * f0 b y = _ := congrFun ((rho_tri F f0 ha hb).symm.trans (rho_eq F (F.2.2.2.1.2 a ha b hb).1)) y
    --> this : ∀ (y : Space), f0 a y * f0 b y = ∑ k ∈ range (uDL (uTri a b)), uD (uTri a b) k * herm (uDH (uTri a b) k) y
    simp only [pot, this, mul_comm (nuc _)]
    --> ⊢ ∫ (x : Space), (∑ k ∈ range (uDL (uTri a b)), uD (uTri a b) k * herm (uDH (uTri a b) k) x) * nuc x = …
    rw [int_lin _ fun k _ => ((r_herm _).mul_slow (slow_nuc B)).integrable]
    --> ⊢ ∑ i ∈ range (uDL (uTri a b)), uD (uTri a b) i * ∫ (x : Space), herm (uDH (uTri a b) i) x * nuc x = …
    simp only [hv]
  simp only [f2, bil_lin (bil_form w) t1]
  --> ⊢ ∑ m ∈ range (uLen2 a), uCo2 a m * ∑ n ∈ range (uLen2 b), uCo2 b n * form₁ nuc (f1 (uId2 a m)) (f1 (uId2 b n)) = uH a b
  simp only [f1, bil_lin (bil_form w) t0, e0 (id1 F _ _) (id1 F _ _)]; /-> ⊢ ∑ x ∈ range (uLen2 a), uCo2 a x * ∑ x_1 ∈ range (uLen2 b), uCo2 b x_1 * ∑ x_2 ∈ range (uLen1 (uId2 a x)), uCo1 (uId2 a x) x_2 * ∑ x_3 ∈ range (uLen1 (uId2 b x_1)), uCo1 (uId2 b x_1) x_3 * uO0 1 (uId1 (uId2 a x) x_2) (uId1 (uId2 b x_1) x_3) = uH a b -/ rfl

theorem orbs : Orbitals uM f2 := by
  have h := F.2.2.2.2.2.1
  --> h : ∀ i < uM, 0 < uW i i ∧ ∀ p < uM, p ≤ i ∨ uCo2 i p = 0
  have o := orbitals_of_gramSchmidt (n := uM) (M := uM) (b := f1) (U := uCo2) (fun p _ => t1 p) (uO1 0) (fun i p => if i = p then 1 else 0) uW
    (fun p _ q _ => S_eq F p q) (fun j hj i hi => by rw [uW]; simp [hj, hi.trans_lt hj]) (fun i p => by rw [uCo2]) fun i hi => (h i hi).1
  --> o : Orbitals uM (combine uM f1 uCo2)
  have e (i : ℕ) (hi : i < uM) : f2 i = combine uM f1 uCo2 i := by
    ext y
    --> y : Space  ⊢ f2 i y = combine uM f1 uCo2 i y
    simp only [f2, lin, combine, uId2, uLen2]
    --> ⊢ ∑ t ∈ range (min (i + 1) uM), uCo2 i t * f1 t y = ∑ t ∈ range uM, uCo2 i t * f1 t y
    refine sum_subset (range_mono (min_le_right _ _)) fun p hp np => ?_
    --> p : ℕ;  hp : p ∈ range uM;  np : p ∉ range (min (i + 1) uM)  ⊢ uCo2 i p * f1 p y = 0
    rw [mem_range] at hp np
    --> hp : p < uM;  np : ¬p < min (i + 1) uM
    rw [((h i hi).2 p hp).resolve_left (by omega), zero_mul]
  exact ⟨fun i _ => t2 i, fun i hi j hj => by rw [e i hi, e j hj]; /-> i : ℕ;  hi : i < uM;  j : ℕ;  hj : j < uM  ⊢ ∫ (y : Space), combine uM f1 uCo2 i y * combine uM f1 uCo2 j y = if i = j then 1 else 0 -/ exact o.overlap i hi j hj⟩

omit F in
theorem fast_eq : uFast = uEn := rfl

theorem upper (B : Base.Facts) : quantity ≤ uUpper := by
  have pos : 0 < uNorm := F.2.2.2.2.2.2.1
  have wk (n : ℕ) (i j : Fin n) : Weight fun x : Config n => ker ‖x i - x j‖ :=
    ((Energy.pair i j).mild 1).weight.sub (slow_gs (fun j hj => (F.1 j hj).2) (by fun_prop)).weight
  let S' : Particles 28 := { Sys with potential := fun x => uConst + ∑ i, nuc (x i) + ∑ i, ∑ j ∈ Iio i, ker ‖x i - x j‖ }
  have w : Weight S'.potential := ((Weight.const _).add (Weight.sum _ fun i _ => (slow_nuc B).weight.comp (Onto.apply i))).add
    (Weight.sum _ fun i _ => Weight.sum _ fun j _ => wk 28 i j)
  have E : Elements (form S') uConst (form₁ nuc) two := elements_form (w := fun y z => ker ‖y - z‖) (fun _ => rfl)
    ⟨fun _ => rfl, fun y z => by rw [norm_sub_rev], (slow_nuc B).weight, wk⟩
  have hb : CI.SpinOrbitals (2 * (14 + uV)) (· % 2) fun p => f2 (p / 2) := CI.SpinOrbitals.interleave (φ := fun _ => f2) fun _ _ => orbs F
  obtain ⟨u, hu, nm, en⟩ := Cid.exists_cid (v := uV) uH uGs uT (fun i j a b => add_comm _ _)
    (fun p q r s => by simp only [uGs]; rw [max_comm, min_comm]) uConst
  --> u : CI.Vec;  hu : u ∈ CI.sector (2 * (14 + uV)) (fun x => x % 2) 14 14
  --> nm : ((CI.dot (2 * (14 + uV))) u) u = Cid.cNorm uV uT
  --> en : CI.element (2 * (14 + uV)) (fun x => x % 2) uConst (fun p q => uH (p / 2) (q / 2)) (fun p q r s => uGs (p / 2) (q / 2) (r / 2) (s / 2)) u u = uConst * Cid.cNorm uV uT + Cid.cEn uV uH uGs uT
  have n1 : Cid.cNorm uV uT = uNorm := rfl
  have n2 : Cid.cEn uV uH uGs uT = uEn := by
    have (i j a b : ℕ) : uTY i j a b = uT i j a b * uY i j a b := by unfold uTY; /-> ⊢ (if uT i j a b = 0 then 0 else uT i j a b * uY i j a b) = uT i j a b * uY i j a b -/ split_ifs with h <;> simp [h]
    simp only [uEn, this]; /-> ⊢ Cid.cEn uV uH uGs uT = uE0 + ∑ a ∈ range uV, ∑ b ∈ range uV, ∑ i ∈ range 14, ∑ j ∈ range 14, (uGs (14 + a) i (14 + b) j * uU i j a b + uGs (14 + a) j (14 + b) i * uU i j b a) / 2 + ∑ x ∈ range 14, ∑ x_1 ∈ range 14, ∑ x_2 ∈ range uV, ∑ x_3 ∈ range uV, uT x x_1 x_2 x_3 * uY x x_1 x_2 x_3 -/ rfl
  have ee := CI.element_wave (N := 28) E hb rfl hu hu
  --> ee : form S' (CI.wave 28 14 (2 * (14 + uV)) (fun x => x % 2) (fun p => f2 (p / 2)) u) (CI.wave 28 14 (2 * (14 + uV)) (fun x => x % 2) (fun p => f2 (p / 2)) u) = CI.element (2 * (14 + uV)) (fun x => x % 2) uConst (fun p q => form₁ nuc (f2 (p / 2)) (f2 (q / 2))) (fun p q r s => two (f2 (p / 2) * f2 (q / 2)) (f2 (r / 2) * f2 (s / 2))) u u
  have oo := (CI.overlap_wave (N := 28) hb rfl hu hu).trans (nm.trans n1)
  --> oo : ∫ (x : Config 28), CI.wave 28 14 (2 * (14 + uV)) (fun x => x % 2) (fun p => f2 (p / 2)) u x * CI.wave 28 14 (2 * (14 + uV)) (fun x => x % 2) (fun p => f2 (p / 2)) u x = uNorm
  have tr := CI.trial_wave (N := 28) (up := 14) (v := u) hb
  --> tr : Trial (CI.wave 28 14 (2 * (14 + uV)) (fun x => x % 2) (fun p => f2 (p / 2)) u)
  have pa := CI.pauli_wave (N := 28) (up := 14) (M := 2 * (14 + uV)) (spin := (· % 2)) (b := fun p => f2 (p / 2)) (v := u)
  --> pa : Pauli 14 (CI.wave 28 14 (2 * (14 + uV)) (fun x => x % 2) (fun p => f2 (p / 2)) u)
  generalize CI.wave 28 14 (2 * (14 + uV)) (· % 2) (fun p => f2 (p / 2)) u = ψ at ee oo tr pa
  --> ψ : Config 28 → ℝ;  ee : form S' ψ ψ = …;  oo : ∫ (x : Config 28), ψ x * ψ x = uNorm;  tr : Trial ψ
  --> pa : Pauli 14 ψ
  simp only [← sq] at oo
  --> oo : ∫ (x : Config 28), ψ x ^ 2 = uNorm
  refine sys_regular.groundEnergy_le ((smoothable_pauli 14).admits tr pa) (oo ▸ pos) ?_
  --> ⊢ Sys.energy ψ ≤ uUpper * ∫ (x : Config 28), ψ x ^ 2
  have lt {p : ℕ} (h : p ∈ range (2 * (14 + uV))) : p / 2 < uM := by rw [mem_range] at h; unfold uM; /-> h : p < 2 * (14 + uV)  ⊢ p / 2 < 14 + uV -/ omega
  have fin : S'.energy ψ = uUpper * ∫ x, ψ x ^ 2 := by
    rw [← form_self, ee, oo, uUpper, fast_eq, add_mul, div_mul_cancel₀ _ pos.ne', ← n1, ← n2, ← en]
    --> ⊢ CI.element (2 * (14 + uV)) (fun x => x % 2) uConst (fun p q => form₁ nuc (f2 (p / 2)) (f2 (q / 2))) (fun p q r s => two (f2 (p / 2) * f2 (q / 2)) (f2 (r / 2) * f2 (s / 2))) u u = CI.element (2 * (14 + uV)) (fun x => x % 2) uConst (fun p q => uH (p / 2) (q / 2)) (fun p q r s => uGs (p / 2) (q / 2) (r / 2) (s / 2)) u u
    simp only [CI.element, H_eq F B]
    congr 2
    exact sum_congr rfl fun p hp => sum_congr rfl fun q hq => sum_congr rfl fun r hr => sum_congr rfl fun s hs => by
      --> p : ℕ;  hp : p ∈ range (2 * (14 + uV));  q : ℕ;  hq : q ∈ range (2 * (14 + uV));  r : ℕ
      --> hr : r ∈ range (2 * (14 + uV));  s : ℕ;  hs : s ∈ range (2 * (14 + uV))
      --> ⊢ (if p % 2 = q % 2 ∧ r % 2 = s % 2 then … else 0) * ((CI.dot (2 * (14 + uV))) ((CI.ann r) ((CI.ann p) u))) ((CI.ann s) ((CI.ann q) u)) = (if p % 2 = q % 2 ∧ r % 2 = s % 2 then uGs (p / 2) (q / 2) (r / 2) (s / 2) else 0) * ((CI.dot (2 * (14 + uV))) ((CI.ann r) ((CI.ann p) u))) ((CI.ann s) ((CI.ann q) u))
      rw [G_eq F (lt hp) (lt hq) (lt hr) (lt hs)]
  have w0 := sys_regular.weight
  --> w0 : Weight Sys.potential
  rw [← fin, energy_eq w0 tr, energy_eq w tr]
  --> ⊢ ∑ i, (∫ (x : Config 28), gradSqOf i ψ x) / (2 * Sys.mass i) + ∫ (x : Fin 28 → Space), Sys.potential x * ψ x ^ 2 ≤ ∑ i, (∫ (x : Config 28), gradSqOf i ψ x) / (2 * S'.mass i) + ∫ (x : Fin 28 → Space), S'.potential x * ψ x ^ 2
  refine add_le_add le_rfl (integral_mono_ae (w0.mul_rapid (tr.rapid.pow 2)).integrable (w.mul_rapid (tr.rapid.pow 2)).integrable ?_)
  --> ⊢ (fun x => Sys.potential x * ψ x ^ 2) ≤ᵐ[volume] fun x => S'.potential x * ψ x ^ 2
  filter_upwards [ae_distinct, ae_all_iff.2 fun a : ℕ => ae_all_iff.2 fun i : Fin 28 => ae_particle (volume.ae_ne (ctr a)) i] with x d n
  --> x : Fin 28 → Space;  d : ∀ (i j : Fin 28), i ≠ j → x i ≠ x j
  --> n : ∀ (i : ℕ) (i_1 : Fin 28), x i_1 ≠ ctr i  ⊢ Sys.potential x * ψ x ^ 2 ≤ S'.potential x * ψ x ^ 2
  refine mul_le_mul_of_nonneg_right ?_ (sq_nonneg _)
  --> ⊢ Sys.potential x ≤ S'.potential x
  have p1 : ∑ i, ∑ j ∈ Iio i, yuk ‖x i - x j‖ ≤ ∑ i, ∑ j ∈ Iio i, (ker ‖x i - x j‖ + uDel) :=
    sum_le_sum fun i _ => sum_le_sum fun j hj => yuk_le F (norm_sub_pos_iff.2 (d i j (mem_Iio.1 hj).ne'))
  have p2 : ∑ i, ∑ a ∈ range 5, -(nucZ a * yuk ‖x i - ctr a‖) ≤ ∑ i, ∑ a ∈ range 5, (-(nucZ a * ykS) * yg ‖x i - ctr a‖ + nucZ a * ykD) :=
    sum_le_sum fun i _ => sum_le_sum fun a _ => by
      --> i : Fin 28;  x✝¹ : i ∈ univ;  a : ℕ;  x✝ : a ∈ range 5
      --> ⊢ -(nucZ a * yuk ‖x i - ctr a‖) ≤ -(nucZ a * ykS) * yg ‖x i - ctr a‖ + nucZ a * ykD
      linarith only [mul_le_mul_of_nonneg_left (yuk_bounds B (norm_sub_pos_iff.2 (n a i))).2 (nucZ_pos a)]
  have cc (c : ℝ) : ∑ _i : Fin 28, c = 28 * c := by simp
  have pc : ∑ i : Fin 28, ∑ _j ∈ Iio i, uDel = 378 * uDel := by
    simp only [sum_const, Fin.card_Iio, nsmul_eq_mul, ← sum_mul]
    --> ⊢ (∑ i, ↑↑i) * uDel = 378 * uDel
    congr 1
    --> ⊢ ∑ i, ↑↑i = 378
    exact_mod_cast (by decide : ∑ i : Fin 28, (i : ℕ) = 378)
  simp only [sum_add_distrib, pc] at p1
  --> p1 : ∑ i, ∑ j < i, yuk ‖x i - x j‖ ≤ ∑ x_1, ∑ x_2 < x_1, ker ‖x x_1 - x x_2‖ + 378 * uDel
  simp only [sum_add_distrib, sum_neg_distrib, cc, ← sum_mul, nucZ_sum] at p2
  --> p2 : -∑ x_1, ∑ x_2 ∈ range 5, nucZ x_2 * yuk ‖x x_1 - ctr x_2‖ ≤ ∑ x_1, ∑ x_2 ∈ range 5, -(nucZ x_2 * ykS) * yg ‖x x_1 - ctr x_2‖ + 28 * (28 * ykD)
  simp only [S', sys_potential, sum_sub_distrib, uConst, nuc]
  --> ⊢ nucE + (∑ x_1, ∑ j < x_1, yuk ‖x x_1 - x j‖ - ∑ x_1, ∑ a ∈ range 5, nucZ a * yuk ‖x x_1 - ctr a‖) ≤ nucE + 784 * ykD + 378 * uDel + ∑ i, ∑ a ∈ range 5, -(nucZ a * ykS) * yg ‖x i - ctr a‖ + ∑ i, ∑ j < i, ker ‖x i - x j‖
  linarith only [p1, p2]
end

end S.Up
end
end

-- Module Count
section
noncomputable section
namespace S
open Real Finset QM Numerics

/-- Barta's inequality on a cell, with a linear field. -/
theorem cell_barta {R q : ℝ → ℝ} (hR : ContDiff ℝ 1 R) (hq : Continuous q) {a b A B : ℝ} (hab : a < b)
    (h : ∀ r ∈ Set.Icc a b, ∀ y ∈ Set.uIcc A B, y ^ 2 - y - r * ((B - A) / (b - a)) ≤ q r) :
    a * A * R a ^ 2 - b * B * R b ^ 2 ≤ ∫ r in a..b, r ^ 2 * deriv R r ^ 2 + q r * R r ^ 2 := by
  have c0 := hR.continuous
  --> c0 : Continuous R
  have c1 := hR.continuous_deriv le_rfl
  --> c1 : Continuous (deriv R)
  have hk : B = A + (B - A) / (b - a) * (b - a) := by rw [div_mul_cancel₀ _ (by linarith)]; /-> ⊢ B = A + (B - A) -/ ring
  generalize (B - A) / (b - a) = k at h hk
  --> k : ℝ;  h : ∀ r ∈ Set.Icc a b, ∀ y ∈ Set.uIcc A B, y ^ 2 - y - r * k ≤ q r;  hk : B = A + k * (b - a)
  have d (r : ℝ) : HasDerivAt (fun r => -(r * (A + k * (r - a)) * R r ^ 2))
      (-((A + k * (r - a) + r * k) * R r ^ 2 + r * (A + k * (r - a)) * (2 * R r * deriv R r))) r := by
    have d1 := (hR.differentiable one_ne_zero r).hasDerivAt
    --> d1 : HasDerivAt R (deriv R r) r
    exact (((hasDerivAt_id' r).fun_mul ((((hasDerivAt_id' r).sub_const a).const_mul k).const_add A)).fun_mul
      (d1.fun_pow 2)).fun_neg.congr_deriv (by simp)
  have e := intervalIntegral.integral_eq_sub_of_hasDerivAt (a := a) (b := b) (fun r _ => d r)
    (Continuous.intervalIntegrable (by fun_prop) _ _)
  --> e : ∫ (y : ℝ) in a..b, -((A + k * (y - a) + y * k) * R y ^ 2 + y * (A + k * (y - a)) * (2 * R y * deriv R y)) = -(b * (A + k * (b - a)) * R b ^ 2) - -(a * (A + k * (a - a)) * R a ^ 2)
  refine le_trans (le_of_eq ?_) (e.symm.le.trans (intervalIntegral.integral_mono_on hab.le
    (Continuous.intervalIntegrable (by fun_prop) _ _) (Continuous.intervalIntegrable (by fun_prop) _ _) fun r hr => ?_))
  --> ⊢ a * A * R a ^ 2 - b * B * R b ^ 2 = -(b * (A + k * (b - a)) * R b ^ 2) - -(a * (A + k * (a - a)) * R a ^ 2)
  · rw [← hk]; /-> ⊢ a * A * R a ^ 2 - b * B * R b ^ 2 = -(b * B * R b ^ 2) - -(a * (A + k * (a - a)) * R a ^ 2) -/ ring
  --> r : ℝ;  hr : r ∈ Set.Icc a b
  --> ⊢ -((A + k * (r - a) + r * k) * R r ^ 2 + r * (A + k * (r - a)) * (2 * R r * deriv R r)) ≤ …
  have := h r hr (A + k * (r - a)) (by
    --> ⊢ A + k * (r - a) ∈ Set.uIcc A B
    rw [Set.mem_uIcc]
    --> ⊢ A ≤ A + k * (r - a) ∧ A + k * (r - a) ≤ B ∨ B ≤ A + k * (r - a) ∧ A + k * (r - a) ≤ A
    rcases le_total 0 k with g | g
    --> g : 0 ≤ k
    · left; /-> ⊢ A ≤ A + k * (r - a) ∧ A + k * (r - a) ≤ B -/ constructor <;> nlinarith [hr.1, hr.2]
    --> g : k ≤ 0
    · right; /-> ⊢ B ≤ A + k * (r - a) ∧ A + k * (r - a) ≤ A -/ constructor <;> nlinarith [hr.1, hr.2])
  --> this : (A + k * (r - a)) ^ 2 - (A + k * (r - a)) - r * k ≤ q r
  nlinarith [mul_le_mul_of_nonneg_right this (sq_nonneg (R r)), sq_nonneg (r * deriv R r + (A + k * (r - a)) * R r)]

theorem radial_nonneg {R v : ℝ → ℝ} (hR : Test R) (hv : Continuous v) {g A B : ℕ → ℝ} {m l : ℕ} (g0 : g 0 = 0)
    (gm : 0 ≤ g m) (Am : A m ≤ 0) (tail : ∀ r, g m ≤ r → 0 ≤ v r)
    (h : ∀ i < m, g i < g (i + 1) ∧ (B i = A (i + 1) ∨ R (g (i + 1)) = 0) ∧
      ∀ r ∈ Set.Icc (g i) (g (i + 1)), ∀ y ∈ Set.uIcc (A i) (B i),
        y ^ 2 - y - r * ((B i - A i) / (g (i + 1) - g i)) ≤ l * (l + 1) + 2 * r ^ 2 * v r) :
    0 ≤ radialEnergy (fun _ => 1) v l R := by
  have c : ContDiff ℝ 1 R := hR.smooth.of_le (by simp)
  have c0 := c.continuous
  --> c0 : Continuous R
  have c1 := c.continuous_deriv le_rfl
  --> c1 : Continuous (deriv R)
  set f : ℝ → ℝ := fun r => r ^ 2 * deriv R r ^ 2 + (l * (l + 1) + 2 * r ^ 2 * v r) * R r ^ 2 with hf
  have cf : Continuous f := by fun_prop
  have i : Integrable f := cf.integrable_of_hasCompactSupport (by
    --> ⊢ HasCompactSupport f
    simp only [hf, sq]
    --> ⊢ HasCompactSupport fun r => r * r * (deriv R r * deriv R r) + (↑l * (↑l + 1) + 2 * (r * r) * v r) * (R r * R r)
    exact (hR.compact.deriv.mul_left.mul_left).add hR.compact.mul_left.mul_left)
  have step : ∀ n ≤ m, -(g n * A n * R (g n) ^ 2) ≤ ∫ r in 0..g n, f r := by
    intro n
    --> n : ℕ  ⊢ n ≤ m → -(g n * A n * R (g n) ^ 2) ≤ ∫ (r : ℝ) in 0..g n, f r
    induction n with
    --> ⊢ 0 ≤ m → -(g 0 * A 0 * R (g 0) ^ 2) ≤ ∫ (r : ℝ) in 0..g 0, f r
    | zero => simp [g0]
    | succ n ih =>
      --> ih : n ≤ m → -(g n * A n * R (g n) ^ 2) ≤ ∫ (r : ℝ) in 0..g n, f r
      --> ⊢ n + 1 ≤ m → -(g (n + 1) * A (n + 1) * R (g (n + 1)) ^ 2) ≤ ∫ (r : ℝ) in 0..g (n + 1), f r
      intro hn
      --> hn : n + 1 ≤ m
      obtain ⟨h1, h2, h3⟩ := h n hn
      --> h1 : g n < g (n + 1);  h2 : B n = A (n + 1) ∨ R (g (n + 1)) = 0
      --> h3 : ∀ r ∈ Set.Icc (g n) (g (n + 1)), ∀ y ∈ Set.uIcc (A n) (B n), y ^ 2 - y - r * ((B n - A n) / (g (n + 1) - g n)) ≤ ↑l * (↑l + 1) + 2 * r ^ 2 * v r
      have : _ ≤ ∫ r in _.._, f r := cell_barta c (q := fun r => l * (l + 1) + 2 * r ^ 2 * v r) (by fun_prop) h1 h3
      --> this : g n * A n * R (g n) ^ 2 - g (n + 1) * B n * R (g (n + 1)) ^ 2 ≤ ∫ (r : ℝ) in g n..g (n + 1), f r
      rw [← intervalIntegral.integral_add_adjacent_intervals (b := g n) i.intervalIntegrable i.intervalIntegrable]
      --> ⊢ -(g (n + 1) * A (n + 1) * R (g (n + 1)) ^ 2) ≤ (∫ (x : ℝ) in 0..g n, f x) + ∫ (x : ℝ) in g n..g (n + 1), f x
      have ih := ih (by omega)
      --> ih : -(g n * A n * R (g n) ^ 2) ≤ ∫ (r : ℝ) in 0..g n, f r
      rcases h2 with h2 | h2
      --> h2 : B n = A (n + 1)
      · rw [h2] at this; /-> this : g n * A n * R (g n) ^ 2 - g (n + 1) * A (n + 1) * R (g (n + 1)) ^ 2 ≤ ∫ (r : ℝ) in g n..g (n + 1), f r -/ linarith
      --> h2 : R (g (n + 1)) = 0
      · rw [h2] at this ⊢; /-> this : g n * A n * R (g n) ^ 2 - g (n + 1) * B n * 0 ^ 2 ≤ ∫ (r : ℝ) in g n..g (n + 1), f r  ⊢ -(g (n + 1) * A (n + 1) * 0 ^ 2) ≤ (∫ (x : ℝ) in 0..g n, f x) + ∫ (x : ℝ) in g n..g (n + 1), f x -/ linarith
  have e : radialEnergy (fun _ => 1) v l R = (∫ r in Set.Ioi 0, f r) / 2 := by
    rw [← integral_div]; /-> ⊢ radialEnergy (fun x => 1) v l R = ∫ (a : ℝ) in Set.Ioi 0, f a / 2 -/ exact integral_congr_ae (.of_forall fun r => by simp only [hf]; /-> r : ℝ  ⊢ 1 * ((r ^ 2 * deriv R r ^ 2 + ↑l * (↑l + 1) * R r ^ 2) / 2) + r ^ 2 * v r * R r ^ 2 = (r ^ 2 * deriv R r ^ 2 + (↑l * (↑l + 1) + 2 * r ^ 2 * v r) * R r ^ 2) / 2 -/ ring)
  --> e : radialEnergy (fun x => 1) v l R = (∫ (r : ℝ) in Set.Ioi 0, f r) / 2
  have t : 0 ≤ ∫ r in Set.Ioi (g m), f r := setIntegral_nonneg measurableSet_Ioi fun r hr => by
    --> r : ℝ;  hr : r ∈ Set.Ioi (g m)  ⊢ 0 ≤ f r
    have := tail r (le_of_lt hr); simp only [hf]; /-> this : 0 ≤ v r  ⊢ 0 ≤ r ^ 2 * deriv R r ^ 2 + (↑l * (↑l + 1) + 2 * r ^ 2 * v r) * R r ^ 2 -/ positivity
  rw [e, ← intervalIntegral.integral_interval_add_Ioi (b := g m) i.integrableOn i.integrableOn]
  --> ⊢ 0 ≤ ((∫ (x : ℝ) in 0..g m, f x) + ∫ (x : ℝ) in Set.Ioi (g m), f x ∂volume) / 2
  nlinarith [step m le_rfl, mul_nonneg (mul_nonneg gm (neg_nonneg.2 Am)) (sq_nonneg (R (g m)))]

theorem count_index {v : ℝ → ℝ} (hv : Continuous v) (c : Space) (hw : Weight fun x : Space => v ‖x - c‖)
    (L : ℕ) (n : ℕ → ℕ) (p : ℕ → ℕ → ℝ) (hL : n L = 0)
    (h : ∀ l < L + 1, ∀ R, Test R → (∀ j < n l, R (p l j) = 0) → 0 ≤ radialEnergy (fun _ => 1) v l R) :
    IndexLE Trial (fun f => form₁ (fun x => v ‖x - c‖) f f) (∑ l ∈ range L, (2 * l + 1) * n l) := …  -- left out, as it's proved elsewhere

end S
end
end

-- Module Rad
def Rad.Facts : Prop :=
  (((0 : ℕ) < (Numerics.«rM»)) ∧ (∀ «a» : ℕ, «a» < (6 : ℕ) → (((Numerics.«rG» «a» (0 : ℕ)) = (0 : ℝ)) ∧ ((Numerics.«rG» «a» (Numerics.«rM»)) = (0 : ℝ))))) ∧
  (∀ «a» : ℕ, «a» < (5 : ℕ) → (∀ «i» : ℕ, «i» < (Numerics.«rM») → (((0 : ℝ) - (∑ «j» ∈ Finset.range Numerics.«aNN», … (the rest restates the numerics in Lean)
section
noncomputable section
namespace S
open Real Finset QM Numerics

def aN (a : ℕ) (x : Space) : ℝ := gs aNN (aNC a) aNA ‖x - ctr a‖
def aR (a : ℕ) (x : Space) : ℝ := gs aRN (aRC a) (fun j => |aRA a j|) ‖x - ctr a‖
def vS (r : ℝ) : ℝ := gs vN vC vA r
def vR (r : ℝ) : ℝ := gs vRN vRC (fun j => |vRA j|) r

def gcell' (N n : ℕ) (c a : ℕ → ℝ) (r R : ℝ) (k : ℕ) : ℝ :=
  qm_cell N r R k (∑ j ∈ range n, (if a j = 0 then 0 else c j) * (-a j) ^ k * exp (-a j * r ^ 2))
    (if 0 < k ∧ k < N then 0 else ∑ j ∈ range n, min 0 ((if a j = 0 then 0 else c j) * (-a j) ^ k * exp (-a j * r ^ 2)))

theorem gs_check' {N n m : ℕ} {c a g : ℕ → ℝ} {B : ℝ} (ha : ∀ j < n, 0 ≤ a j) (hm : 0 < m) (g0 : g 0 = 0) (gm : g m = 0)
    (h : ∀ i < m, B - ∑ j ∈ range n, (if a j = 0 then c j else 0) ≤ gcell' N n c a (g i) (g (i + 1)) 0 +
      ∑ k ∈ range N, min 0 (gcell' N n c a (g i) (g (i + 1)) (k + 1))) {x : ℝ} (hx : 0 < x) : B ≤ gs n c a x := by
  have e (r R : ℝ) (k : ℕ) : gcell' N n c a r R k = gcell N n c a r R k := by
    simp only [gcell', gcell, qm_below_gaussian, qm_cell]
    by_cases h1 : r < R
    --> h1 : r < R  ⊢ (long)
    · by_cases h2 : k < N <;> simp only [h1, h2, if_true, if_false, and_false, sum_mul, sum_div]
    --> h1 : ¬r < R  ⊢ (long)
    · by_cases h2 : k = 0 <;> simp only [h1, h2, if_true, if_false, lt_irrefl, false_and, sum_const_zero]
  simp only [e] at h
  --> h : ∀ i < m, … ≤ gcell N n c a (g i) (g (i + 1)) 0 + ∑ x ∈ range N, min 0 (gcell N n c a (g i) (g (i + 1)) (x + 1))
  exact gs_check ha hm g0 gm h hx

theorem lU_pos (j : ℕ) : 0 < lU j := lt_max_of_lt_right (by norm_num)
theorem lW_pos (j : ℕ) : 0 ≤ lW j := abs_nonneg _

theorem aNA_pos (B : Base.Facts) (j : ℕ) : 0 ≤ aNA j := by
  simp only [aNA]
  --> ⊢ 0 ≤ if j < ykN then ykA j else if j - ykN < lN * 4 then 1 / (lU ((j - ykN) / 4) + lW ((j - ykN) % 4)) else 0
  split_ifs with h
  --> h : j < ykN  ⊢ 0 ≤ ykA j
  exacts [(B.1 j h).2, one_div_nonneg.2 (add_nonneg (lU_pos _).le (lW_pos _)), le_rfl]

theorem vA_pos (B : Base.Facts) (j : ℕ) : 0 ≤ vA j := by
  simp only [vA]
  --> ⊢ 0 ≤ if j < ykN then ykA j else if j - ykN < lN then 1 / lU (j - ykN) else 0
  split_ifs with h
  --> h : j < ykN  ⊢ 0 ≤ ykA j
  exacts [(B.1 j h).2, one_div_nonneg.2 (lU_pos _).le, le_rfl]

theorem slow_aN (B : Base.Facts) (a : ℕ) : Slow (aN a) := slow_gs (fun j _ => aNA_pos B j) (by fun_prop)
theorem slow_aR (a : ℕ) : Slow (aR a) := slow_gs (fun _ _ => abs_nonneg _) (by fun_prop)

theorem aN_eq (a : ℕ) (x : Space) :
    aN a x = nucZ a * yg ‖x - ctr a‖ - ∑ b ∈ range 4, lQ a b * lK (lW b) ‖x - ctr a‖ + aFloor a := by
  rw [aN, gs, aNN, sum_range_succ, sum_range_add, sub_eq_add_neg (_ * _)]
  --> ⊢ ∑ x_1 ∈ range ykN, aNC a x_1 * rexp (-aNA x_1 * ‖x - ctr a‖ ^ 2) + ∑ x_1 ∈ range (lN * 4), aNC a (ykN + x_1) * rexp (-aNA (ykN + x_1) * ‖x - ctr a‖ ^ 2) + aNC a (ykN + lN * 4) * rexp (-aNA (ykN + lN * 4) * ‖x - ctr a‖ ^ 2) = nucZ a * yg ‖x - ctr a‖ + -… + aFloor a
  generalize ‖x - ctr a‖ = r
  --> r : ℝ
  --> ⊢ ∑ x ∈ range ykN, aNC a x * rexp (-aNA x * r ^ 2) + ∑ x ∈ range (lN * 4), aNC a (ykN + x) * rexp (-aNA (ykN + x) * r ^ 2) + aNC a (ykN + lN * 4) * rexp (-aNA (ykN + lN * 4) * r ^ 2) = nucZ a * yg r + -∑ b ∈ range 4, lQ a b * lK (lW b) r + aFloor a
  congr 1
  --> ⊢ ∑ x ∈ range ykN, aNC a x * rexp (-aNA x * r ^ 2) + ∑ x ∈ range (lN * 4), aNC a (ykN + x) * rexp (-aNA (ykN + x) * r ^ 2) = nucZ a * yg r + -∑ b ∈ range 4, lQ a b * lK (lW b) r
  congr 1
  --> ⊢ ∑ x ∈ range ykN, aNC a x * rexp (-aNA x * r ^ 2) = nucZ a * yg r
  · rw [yg, gs, mul_sum]
    --> ⊢ ∑ x ∈ range ykN, aNC a x * rexp (-aNA x * r ^ 2) = ∑ i ∈ range ykN, nucZ a * (ykC i * rexp (-ykA i * r ^ 2))
    exact sum_congr rfl fun j hj => by simp only [aNC, aNA, if_pos (mem_range.1 hj), mul_assoc]
  --> ⊢ ∑ x ∈ range (lN * 4), aNC a (ykN + x) * rexp (-aNA (ykN + x) * r ^ 2) = -∑ b ∈ range 4, lQ a b * lK (lW b) r
  · simp only [lK, mul_sum, ← sum_neg_distrib]
    --> ⊢ … = ∑ x ∈ range 4, ∑ x_1 ∈ range lN, -(lQ a x * (lC x_1 / √(lU x_1 + lW x) ^ 3 * gsq (1 / (lU x_1 + lW x)) r))
    rw [sum_comm, ← sum_range_div_mod]
    --> ⊢ … = ∑ p ∈ range (lN * 4), -(lQ a (p % 4) * (lC (p / 4) / √(lU (p / 4) + lW (p % 4)) ^ 3 * gsq (1 / (lU (p / 4) + lW (p % 4))) r))
    exact sum_congr rfl fun j hj => by simp [aNC, aNA, mem_range.1 hj, gsq, mul_assoc]
  --> ⊢ aNC a (ykN + lN * 4) * rexp (-aNA (ykN + lN * 4) * r ^ 2) = aFloor a
  · simp [aNC, aNA]

theorem vS_eq (r : ℝ) : vS r = ykS * yg r - lK 0 r + lFloor := by
  rw [vS, gs, vN, sum_range_succ, sum_range_add, sub_eq_add_neg (_ * _)]
  --> ⊢ ∑ x ∈ range ykN, vC x * rexp (-vA x * r ^ 2) + ∑ x ∈ range lN, vC (ykN + x) * rexp (-vA (ykN + x) * r ^ 2) + vC (ykN + lN) * rexp (-vA (ykN + lN) * r ^ 2) = ykS * yg r + -lK 0 r + lFloor
  congr 1
  --> ⊢ … = ykS * yg r + -lK 0 r
  congr 1
  --> ⊢ ∑ x ∈ range ykN, vC x * rexp (-vA x * r ^ 2) = ykS * yg r
  · rw [yg, gs, mul_sum]
    --> ⊢ ∑ x ∈ range ykN, vC x * rexp (-vA x * r ^ 2) = ∑ i ∈ range ykN, ykS * (ykC i * rexp (-ykA i * r ^ 2))
    exact sum_congr rfl fun j hj => by simp only [vC, vA, if_pos (mem_range.1 hj), mul_assoc]
  --> ⊢ ∑ x ∈ range lN, vC (ykN + x) * rexp (-vA (ykN + x) * r ^ 2) = -lK 0 r
  · simp only [lK, ← sum_neg_distrib]
    --> ⊢ … = ∑ x ∈ range lN, -(lC x / √(lU x + 0) ^ 3 * gsq (1 / (lU x + 0)) r)
    exact sum_congr rfl fun j hj => by simp [vC, vA, mem_range.1 hj, gsq]
  --> ⊢ vC (ykN + lN) * rexp (-vA (ykN + lN) * r ^ 2) = lFloor
  · simp [vC, vA]

theorem aR_aN (B : Base.Facts) (F : Rad.Facts) {a : ℕ} (ha : a < 5) : ∀ᵐ x, 0 ≤ aN a x ∧ 1 ≤ aR a x * aN a x := by
  obtain ⟨⟨m, g⟩, h1, h2, -⟩ := F
  --> m : 0 < rM;  g : ∀ a < 6, rG a 0 = 0 ∧ rG a rM = 0
  --> h1 : ∀ a < 5, ∀ i < rM, (0 - ∑ j ∈ range aNN, if aNA j = 0 then aNC a j else 0) ≤ rP1 a i 0 + ∑ k ∈ range 20, min 0 (rP1 a i (k + 1))
  --> h2 : ∀ a < 5, ∀ i < rM, (1 - ∑ j ∈ range (aRN * aNN), if |aRA a (j / aNN)| + aNA (j % aNN) = 0 then aRC a (j / aNN) * aNC a (j % aNN) else 0) ≤ rP2 a i 0 + ∑ k ∈ range 20, min 0 (rP2 a i (k + 1))
  obtain ⟨g0, gm⟩ := g a (by omega)
  --> g0 : rG a 0 = 0;  gm : rG a rM = 0
  filter_upwards [volume.ae_ne (ctr a)] with x hx
  --> x : Space;  hx : x ≠ ctr a
  have hx := norm_sub_pos_iff.2 hx
  --> hx : 0 < ‖x - ctr a‖
  refine ⟨gs_check' (fun j _ => aNA_pos B j) m g0 gm (h1 a ha) hx, ?_⟩
  --> ⊢ 1 ≤ aR a x * aN a x
  rw [aR, aN, ← gs_mul]
  --> ⊢ 1 ≤ gs (aRN * aNN) (fun j => aRC a (j / aNN) * aNC a (j % aNN)) (fun j => |aRA a (j / aNN)| + aNA (j % aNN)) ‖x - ctr a‖
  exact gs_check' (fun j _ => add_nonneg (abs_nonneg _) (aNA_pos B _)) m g0 gm (h2 a ha) hx

theorem vR_vS (B : Base.Facts) (F : Rad.Facts) {r : ℝ} (hx : 0 < r) : 0 ≤ vS r ∧ 1 ≤ vR r * vS r := by
  obtain ⟨⟨m, g⟩, -, -, h1, h2, -⟩ := F
  --> m : 0 < rM;  g : ∀ a < 6, rG a 0 = 0 ∧ rG a rM = 0
  --> h1 : ∀ i < rM, (0 - ∑ j ∈ range vN, if vA j = 0 then vC j else 0) ≤ rP3 i 0 + ∑ k ∈ range 20, min 0 (rP3 i (k + 1))
  --> h2 : ∀ i < rM, (1 - ∑ j ∈ range (vRN * vN), if |vRA (j / vN)| + vA (j % vN) = 0 then vRC (j / vN) * vC (j % vN) else 0) ≤ rP4 i 0 + ∑ k ∈ range 26, min 0 (rP4 i (k + 1))
  obtain ⟨g0, gm⟩ := g 5 (by omega)
  --> g0 : rG 5 0 = 0;  gm : rG 5 rM = 0
  refine ⟨gs_check' (fun j _ => vA_pos B j) m g0 gm h1 hx, ?_⟩
  --> ⊢ 1 ≤ vR r * vS r
  rw [vR, vS, ← gs_mul]
  --> ⊢ 1 ≤ gs (vRN * vN) (fun j => vRC (j / vN) * vC (j % vN)) (fun j => |vRA (j / vN)| + vA (j % vN)) r
  exact gs_check' (fun j _ => add_nonneg (abs_nonneg _) (vA_pos B _)) m g0 gm h2 hx

theorem min_mul_le {a b x : ℝ} (h1 : a ≤ x) (h2 : x ≤ b) (k : ℝ) : min (a * k) (b * k) ≤ x * k := by
  rcases le_total 0 k with h | h
  exacts [min_le_of_left_le (by nlinarith), min_le_of_right_le (by nlinarith)]

theorem le_max_mul {a b x : ℝ} (h1 : x ≤ a) (h2 : b ≤ x) (k : ℝ) : k * x ≤ max (k * a) (k * b) := by
  rcases le_total 0 k with h | h
  --> h : 0 ≤ k
  exacts [le_max_of_le_left (by nlinarith), le_max_of_le_right (by nlinarith)]

theorem atom_index (B : Base.Facts) (F : Rad.Facts) {a : ℕ} (ha : a < 5) :
    IndexLE Trial (fun w => cTh a * (kin w w + cShift * ov w w) - pot (aN a) w w) (cCount a) := by
  obtain ⟨-, -, -, -, -, g0, h1, h2, -⟩ := F
  --> g0 : cG 0 = 0
  --> h1 : ∀ a < 5, 0 < cTh a ∧ cN a 6 = 0 ∧ (∑ j ∈ range aNN, max (aNC a j * gsq (aNA j) (cG cM)) 0) / cTh a ≤ cShift
  --> h2 : ∀ a < 5, ∀ l < 7, cA a l cM ≤ 0 ∧ ∀ i < cM, cG i < cG (i + 1) ∧ (cB a l i = cA a l (i + 1) ∨ cJ a l i < cN a l ∧ cNode a l (cJ a l i) = i + 1) ∧ max (cA a l i ^ 2 - cA a l i) (cB a l i ^ 2 - cB a l i) - min (cG i * cK a l i) (cG (i + 1) * cK a l i) ≤ ↑l * (↑l + 1) + 2 * min (cG i ^ 2 * cV a i) (cG (i + 1) ^ 2 * cV a i)
  obtain ⟨th, n0, tl⟩ := h1 a ha
  --> th : 0 < cTh a;  n0 : cN a 6 = 0
  --> tl : (∑ j ∈ range aNN, max (aNC a j * gsq (aNA j) (cG cM)) 0) / cTh a ≤ cShift
  have hN := slow_aN B a
  --> hN : Slow (aN a)
  have gp (i) : 0 ≤ cG i := abs_nonneg _
  have hw : Weight fun x => cShift - aN a x / cTh a := ((Slow.const _).sub (hN.div_const _)).weight
  refine (count_index (v := fun r => cShift - gs aNN (aNC a) aNA r / cTh a) (by unfold gs; fun_prop) (ctr a) hw 6 (cN a)
    (fun l j => cG (cNode a l j)) n0 fun l hl R hR z => ?_).mono fun f hf => ⟨hf, fun h => ?_⟩
  --> l : ℕ;  hl : l < 6 + 1;  R : ℝ → ℝ;  hR : Test R;  z : ∀ j < cN a l, R (cG (cNode a l j)) = 0
  --> ⊢ 0 ≤ radialEnergy (fun x => 1) (fun r => cShift - gs aNN (aNC a) aNA r / cTh a) l R
  · obtain ⟨Am, cell⟩ := h2 a ha l hl
    --> Am : cA a l cM ≤ 0
    --> cell : ∀ i < cM, cG i < cG (i + 1) ∧ (cB a l i = cA a l (i + 1) ∨ cJ a l i < cN a l ∧ cNode a l (cJ a l i) = i + 1) ∧ max (cA a l i ^ 2 - cA a l i) (cB a l i ^ 2 - cB a l i) - min (cG i * cK a l i) (cG (i + 1) * cK a l i) ≤ ↑l * (↑l + 1) + 2 * min (cG i ^ 2 * cV a i) (cG (i + 1) ^ 2 * cV a i)
    refine radial_nonneg hR (by unfold gs; fun_prop) (A := cA a l) (B := cB a l) g0 (gp cM) Am (fun r hr => ?_) fun i hi => ?_
    --> r : ℝ;  hr : cG cM ≤ r  ⊢ 0 ≤ cShift - gs aNN (aNC a) aNA r / cTh a
    · refine sub_nonneg.2 (le_trans (div_le_div_of_nonneg_right (sum_le_sum fun j _ => ?_) th.le) tl)
      --> j : ℕ;  x✝ : j ∈ range aNN  ⊢ aNC a j * rexp (-aNA j * r ^ 2) ≤ max (aNC a j * gsq (aNA j) (cG cM)) 0
      simpa only [mul_zero, gsq] using le_max_mul (gauss_anti (aNA_pos B j) (gp _) hr) (exp_pos _).le (aNC a j)
    --> i : ℕ;  hi : i < cM
    --> ⊢ cG i < cG (i + 1) ∧ (cB a l i = cA a l (i + 1) ∨ R (cG (i + 1)) = 0) ∧ ∀ r ∈ Set.Icc (cG i) (cG (i + 1)), ∀ y ∈ Set.uIcc (cA a l i) (cB a l i), y ^ 2 - y - r * ((cB a l i - cA a l i) / (cG (i + 1) - cG i)) ≤ ↑l * (↑l + 1) + 2 * r ^ 2 * (cShift - gs aNN (aNC a) aNA r / cTh a)
    obtain ⟨c1, c2, c3⟩ := cell i hi
    --> c1 : cG i < cG (i + 1)
    --> c2 : cB a l i = cA a l (i + 1) ∨ cJ a l i < cN a l ∧ cNode a l (cJ a l i) = i + 1
    --> c3 : max (cA a l i ^ 2 - cA a l i) (cB a l i ^ 2 - cB a l i) - min (cG i * cK a l i) (cG (i + 1) * cK a l i) ≤ ↑l * (↑l + 1) + 2 * min (cG i ^ 2 * cV a i) (cG (i + 1) ^ 2 * cV a i)
    refine ⟨c1, c2.imp id fun ⟨p, q⟩ => q ▸ z _ p, fun r ⟨r1, r2⟩ y hy => ?_⟩
    --> r : ℝ;  x✝ : r ∈ Set.Icc (cG i) (cG (i + 1));  y : ℝ;  hy : y ∈ Set.uIcc (cA a l i) (cB a l i)
    --> r1 : cG i ≤ r;  r2 : r ≤ cG (i + 1)
    have r0 := (gp i).trans r1
    --> r0 : 0 ≤ r
    have e1 : cV a i ≤ cShift - gs aNN (aNC a) aNA r / cTh a :=
      sub_le_sub_left (div_le_div_of_nonneg_right (sum_le_sum fun j _ =>
        le_max_mul (gauss_anti (aNA_pos B j) (gp _) r1) (gauss_anti (aNA_pos B j) r0 r2) (aNC a j)) th.le) _
    have e2 := min_mul_le (pow_le_pow_left₀ (gp i) r1 2) (pow_le_pow_left₀ r0 r2 2) (cV a i)
    --> e2 : min (cG i ^ 2 * cV a i) (cG (i + 1) ^ 2 * cV a i) ≤ r ^ 2 * cV a i
    have e3 := min_mul_le r1 r2 (cK a l i)
    --> e3 : min (cG i * cK a l i) (cG (i + 1) * cK a l i) ≤ r * cK a l i
    have e4 : y ^ 2 - y ≤ max (cA a l i ^ 2 - cA a l i) (cB a l i ^ 2 - cB a l i) := by
      rcases Set.mem_uIcc.1 hy with ⟨p, q⟩ | ⟨p, q⟩ <;> rcases le_total y (1 / 2) with s | s
      --> p : cA a l i ≤ y;  q : y ≤ cB a l i;  s : y ≤ 1 / 2
      exacts [le_max_of_le_left (by nlinarith only [p, s]), le_max_of_le_right (by nlinarith only [q, s]),
        le_max_of_le_right (by nlinarith only [p, s]), le_max_of_le_left (by nlinarith only [q, s])]
    have e5 := mul_le_mul_of_nonneg_left e1 (sq_nonneg r)
    --> e5 : r ^ 2 * cV a i ≤ r ^ 2 * (cShift - gs aNN (aNC a) aNA r / cTh a)
    change _ - r * cK a l i ≤ _
    --> ⊢ y ^ 2 - y - r * cK a l i ≤ ↑l * (↑l + 1) + 2 * r ^ 2 * (cShift - gs aNN (aNC a) aNA r / cTh a)
    linarith
  --> f : Space → ℝ;  hf : Trial f
  --> h : 0 ≤ form₁ (fun x => cShift - gs aNN (aNC a) aNA ‖x - ctr a‖ / cTh a) f f
  --> ⊢ 0 ≤ cTh a * (kin f f + cShift * ov f f) - pot (aN a) f f
  · change 0 ≤ form₁ (fun x => cShift - aN a x / cTh a) f f at h
    rw [form_split hw hf hf] at h
    --> h : 0 ≤ kin f f + pot (fun x => cShift - aN a x / cTh a) f f
    have : pot (fun x => cShift - aN a x / cTh a) f f = cShift * ov f f - pot (aN a) f f / cTh a := by
      simp only [pot, ov]
      --> ⊢ ∫ (x : Space), (cShift - aN a x / cTh a) * (f x * f x) = (cShift * ∫ (x : Space), f x * f x) - (∫ (x : Space), aN a x * (f x * f x)) / cTh a
      rw [← integral_const_mul, ← integral_div, ← integral_sub (by fun_prop) (by fun_prop)]
      --> ⊢ … = ∫ (a_1 : Space), cShift * (f a_1 * f a_1) - aN a a_1 * (f a_1 * f a_1) / cTh a
      congr 1; ext x; /-> x : Space  ⊢ (cShift - aN a x / cTh a) * (f x * f x) = cShift * (f x * f x) - aN a x * (f x * f x) / cTh a -/ ring
    refine (mul_nonneg th.le h).trans_eq ?_
    --> ⊢ cTh a * (kin f f + pot (fun x => cShift - aN a x / cTh a) f f) = …
    rw [this]; field_simp; /-> ⊢ cTh a * kin f f + (cTh a * cShift * ov f f - pot (aN a) f f) = … -/ ring

theorem onsager_l (x : Config 28) :
    ∑ i, (∑ a ∈ range 5, ∑ b ∈ range 4, lQ a b * lK (lW b) ‖x i - ctr a‖ - lK 0 0 / 2) - lE / 2 ≤
      ∑ i, ∑ j ∈ Iio i, lK 0 ‖x i - x j‖ := by
  have K : PosKernel fun p q : Space × ℝ => lK (|p.2| + |q.2|) ‖p.1 - q.1‖ := by
    refine PosKernel.sum fun j _ => ((posKernel_cloud_overlap (fun p : Space × ℝ => p.1) (s := fun p => lU j / 2 + |p.2|)
      fun p => by have := lU_pos j; positivity).const_mul (a := lC j) (abs_nonneg _)).congr fun p q => ?_
    --> j : ℕ;  x✝ : j ∈ range lN;  p q : Space × ℝ
    --> ⊢ lC j * (rexp (-‖p.1 - q.1‖ ^ 2 / (lU j / 2 + |p.2| + (lU j / 2 + |q.2|))) / √(lU j / 2 + |p.2| + (lU j / 2 + |q.2|)) ^ 3) = lC j / √(lU j + (|p.2| + |q.2|)) ^ 3 * gsq (1 / (lU j + (|p.2| + |q.2|))) ‖p.1 - q.1‖
    rw [show lU j / 2 + |p.2| + (lU j / 2 + |q.2|) = lU j + (|p.2| + |q.2|) by ring, gsq]
    --> ⊢ lC j * (rexp (-‖p.1 - q.1‖ ^ 2 / (lU j + (|p.2| + |q.2|))) / √(lU j + (|p.2| + |q.2|)) ^ 3) = … * rexp (-(1 / (lU j + (|p.2| + |q.2|))) * ‖p.1 - q.1‖ ^ 2)
    ring_nf
  have := K.onsager (fun i => (x i, 0)) (range 5 ×ˢ range 4) (fun p => lQ p.1 p.2) fun p => (ctr p.1, lWd p.2)
  simp only [sum_product, abs_zero, zero_add, sub_self, norm_zero, ctr_dist] at this
  --> this : ∑ x_1, (∑ x_2 ∈ range 5, ∑ x_3 ∈ range 4, lQ x_2 x_3 * lK |lWd x_3| ‖x x_1 - ctr x_2‖ - lK 0 0 / 2) - (∑ x ∈ range 5, ∑ x_1 ∈ range 4, ∑ x_2 ∈ range 5, ∑ x_3 ∈ range 4, lQ x x_1 * lK (|lWd x_1| + |lWd x_3|) (nucD x x_2) * lQ x_2 x_3) / 2 ≤ ∑ x_1, ∑ x_2 < x_1, lK 0 ‖x x_1 - x x_2‖
  exact this

end S
end
end

-- Module Sob
section
noncomputable section
namespace S
open Real Finset QM Numerics

theorem slow_dir (R : Space) (k : Fin 3) : Slow fun x : Space => (x - R) k / ‖x - R‖ :=
  .of_bounded (by fun_prop) 1 fun x => by
    --> ⊢ |(x - R).ofLp k / ‖x - R‖| ≤ 1
    rw [abs_div, abs_norm]
    --> ⊢ |(x - R).ofLp k| / ‖x - R‖ ≤ 1
    exact div_le_one_of_le₀ (PiLp.norm_apply_le (x - R) k) (norm_nonneg _)

theorem weak_inv (R : Space) (k : Fin 3) :
    WeakDeriv (unit k) (fun x => ‖x - R‖⁻¹) fun x => -((‖x - R‖ ^ 2)⁻¹ * ((x - R) k / ‖x - R‖)) := by
  refine .of_lines (by fun_prop) (Weight.neg (Weight.mul_slow (by fun_prop) (slow_dir R k))) ?_
  --> ⊢ ∀ᵐ (x : Space), (Continuous fun t => ‖x + t • unit k - R‖⁻¹) ∧ {t | ¬HasDerivAt (fun t => ‖x + t • unit k - R‖⁻¹) (-((‖x + t • unit k - R‖ ^ 2)⁻¹ * ((x + t • unit k - R).ofLp k / ‖x + t • unit k - R‖))) t}.Countable
  filter_upwards [ae_line_misses (.id ℝ Space) Function.surjective_id R (unit k)] with x hx
  --> x : Space;  hx : ∀ (t : ℝ), (ContinuousLinearMap.id ℝ Space) (x + t • unit k) ≠ R
  have d (t : ℝ) : HasDerivAt (fun t : ℝ => ‖x + t • unit k - R‖⁻¹)
      (-((‖x + t • unit k - R‖ ^ 2)⁻¹ * ((x + t • unit k - R) k / ‖x + t • unit k - R‖))) t := by
    have ne : x + t • unit k ≠ R := hx t
    have h1 : DifferentiableAt ℝ (fun y : Space => ‖y - R‖) (x + t • unit k) :=
      (differentiableAt_id.sub_const R).norm ℝ (sub_ne_zero.2 ne)
    have h2 : HasDerivAt (fun t : ℝ => x + t • unit k) (unit k) t := by
      simpa using ((hasDerivAt_id t).smul_const (unit k)).const_add x
    have h3 : HasDerivAt (fun t : ℝ => ‖x + t • unit k - R‖) (pd (unit k) (fun y => ‖y - R‖) (x + t • unit k)) t :=
      (h1.hasFDerivAt.comp_hasDerivAt t h2 :)
    rw [pd_norm k ne] at h3
    --> h3 : HasDerivAt (fun t => ‖x + t • unit k - R‖) (((x + t • unit k).ofLp k - R.ofLp k) / ‖x + t • unit k - R‖) t
    exact (h3.fun_inv (norm_sub_pos_iff.2 ne).ne').congr_deriv (by rw [PiLp.sub_apply]; /-> ⊢ -(((x + t • unit k).ofLp k - R.ofLp k) / ‖x + t • unit k - R‖) / ‖x + t • unit k - R‖ ^ 2 = -((‖x + t • unit k - R‖ ^ 2)⁻¹ * (((x + t • unit k).ofLp k - R.ofLp k) / ‖x + t • unit k - R‖)) -/ ring)
  exact ⟨continuous_iff_continuousAt.2 fun t => (d t).continuousAt,
    Set.countable_empty.mono fun t ht => ht (d t)⟩

theorem fundamental {w : Space → ℝ} (hw : Test w) (R : Space) : ∫ y, lap w y / ‖R - y‖ = -(4 * π * w R) := …  -- left out, as it's proved elsewhere

theorem sobolev {d w : Space → ℝ} (hd : Trial d) (hw : Trial w) : 2 * ov d w - kin w w ≤ coul d d / (2 * π) := by
  have key (w : Space → ℝ) (hw : Test w) : 2 * ov d w - kin w w ≤ coul d d / (2 * π) := by
    have hl : Test (lap w) := by unfold lap; /-> ⊢ Test fun x => ∑ k, pd (unit k) (pd (unit k) w) x -/ fun_prop
    have e (f : Space → ℝ) : coul f (fun y => -(1 / 2) * lap w y) = 2 * π * ov f w := by
      rw [ov, ← integral_const_mul]
      --> ⊢ (coul f fun y => -(1 / 2) * lap w y) = ∫ (a : Space), 2 * π * (f a * w a)
      refine integral_congr_ae (.of_forall fun x => ?_)
      --> x : Space
      --> ⊢ (fun x => ∫ (y : Space), f x * (fun y => -(1 / 2) * lap w y) y / ‖x - y‖) x = (fun a => 2 * π * (f a * w a)) x
      simp only [mul_div_assoc, integral_const_mul, fundamental hw]; /-> ⊢ f x * (-(1 / 2) * -(4 * π * w x)) = 2 * π * (f x * w x) -/ ring
    have h : 2 * coul _ _ - coul _ _ ≤ coul d d := coulomb_tangent_le hd.rapid (hl.rapid.const_mul (-(1 / 2)))
    --> h : ((2 * coul d fun x => -(1 / 2) * lap w x) - coul (fun x => -(1 / 2) * lap w x) fun x => -(1 / 2) * lap w x) ≤ coul d d
    have k : ov (fun y => -(1 / 2) * lap w y) w = kin w w := by
      rw [kin, form₁_eq (Weight.const 0) hw.trial hw.trial]
      --> ⊢ ov (fun y => -(1 / 2) * lap w y) w = ∑ k, (∫ (x : Space), pd (unit k) w x * pd (unit k) w x) / 2 + ∫ (x : Space), 0 * (w x * w x)
      simp only [ov, mul_assoc, integral_const_mul, lap, sum_mul, zero_mul, integral_zero, add_zero]
      --> ⊢ -(1 / 2) * ∫ (a : Space), ∑ i, pd (unit i) (pd (unit i) w) a * w a = …
      rw [integral_finsetSum _ fun k _ => by fun_prop, mul_sum]
      --> ⊢ ∑ i, -(1 / 2) * ∫ (a : Space), pd (unit i) (pd (unit i) w) a * w a = …
      refine sum_congr rfl fun k _ => ?_
      --> k : Fin 3;  x✝ : k ∈ univ  ⊢ -(1 / 2) * ∫ (a : Space), pd (unit k) (pd (unit k) w) a * w a = …
      rw [by_parts (f := pd (unit k) w) (by fun_prop) hw.trial]; /-> ⊢ … = (-∫ (x : Space), pd (unit k) (pd (unit k) w) x * w x) / 2 -/ ring
    rw [e, e, k] at h
    --> h : 2 * (2 * π * ov d w) - 2 * π * kin w w ≤ coul d d
    rw [le_div_iff₀ (by positivity)]; /-> ⊢ (2 * ov d w - kin w w) * (2 * π) ≤ coul d d -/ linarith
  obtain ⟨F, hF⟩ := hw.exists_approximates
  --> F : ℕ → Space → ℝ;  hF : Approximates F w
  exact le_of_tendsto' (((hF.value.integral_mul hd.weight).const_mul 2).sub (hF.tendsto_form₁ hF (Weight.const 0)))
    fun n => key _ (hF.test n)

theorem Bil.two {B} (h : Bil B) {f g p q : Space → ℝ} (hf : Trial f) (hg : Trial g) (hp : Trial p) (hq : Trial q) (a b c d : ℝ) :
    B (fun x => a * f x + b * g x) (fun x => c * p x + d * q x) = a * (c * B f p + d * B f q) + b * (c * B g p + d * B g q) := by
  simpa [sum_range_succ] using h 2 2 (fun i => if i = 0 then a else b) (fun i => if i = 0 then c else d)
    (fun i => if i = 0 then f else g) (fun i => if i = 0 then p else q) (fun i => by split_ifs <;> assumption)
    (fun i => by split_ifs <;> assumption)

theorem Bil.left {B} (h : Bil B) {f : ℕ → Space → ℝ} {u : Space → ℝ} (hf : ∀ i, Trial (f i)) (hu : Trial u) (n : ℕ) (c : ℕ → ℝ) :
    B (fun x => ∑ i ∈ range n, c i * f i x) u = ∑ i ∈ range n, c i * B (f i) u := by
  simpa using h n 1 c (fun _ => 1) f (fun _ => u) hf fun _ => hu

theorem ov_comm (f g : Space → ℝ) : ov f g = ov g f := by simp only [ov, mul_comm]
theorem kin_comm (f g : Space → ℝ) : kin f g = kin g f := form₁_comm
theorem pot_comm (V f g : Space → ℝ) : pot V f g = pot V g f := by simp only [pot, mul_comm]

theorem free_part {d y u : Space → ℝ} (hd : Trial d) (hy : Trial y) (hu : Trial u) {t : ℝ} (ht : 0 < t) :
    (2 * ov d y - kin y y - coul d d / (2 * π)) / t ≤ t * kin u u + 2 * kin y u - 2 * ov d u := by
  have h := sobolev hd ((hu.const_mul t).add (hy.const_mul 1))
  --> h : ((2 * ov d fun x => t * u x + 1 * y x) - kin (fun x => t * u x + 1 * y x) fun x => t * u x + 1 * y x) ≤ coul d d / (2 * π)
  have e := bil_ov.two hd hd hu hy 1 0 t 1
  --> e : (ov (fun x => 1 * d x + 0 * d x) fun x => t * u x + 1 * y x) = 1 * (t * ov d u + 1 * ov d y) + 0 * (t * ov d u + 1 * ov d y)
  rw [bil_kin.two hu hy hu hy, kin_comm u y] at h
  --> h : … - (t * (t * kin u u + 1 * kin y u) + 1 * (t * kin y u + 1 * kin y y)) ≤ coul d d / (2 * π)
  simp only [one_mul, zero_mul, add_zero] at e h
  --> e : (ov (fun x => d x) fun x => t * u x + y x) = t * ov d u + ov d y
  --> h : (2 * ov d fun x => t * u x + y x) - (t * (t * kin u u + kin y u) + (t * kin y u + kin y y)) ≤ coul d d / (2 * π)
  rw [div_le_iff₀ ht]; /-> ⊢ 2 * ov d y - kin y y - coul d d / (2 * π) ≤ (t * kin u u + 2 * kin y u - 2 * ov d u) * t -/ linarith

theorem atom_part {N R y g u : Space → ℝ} (hN : Slow N) (hR : Slow R) (h : ∀ᵐ x, 0 ≤ N x ∧ 1 ≤ R x * N x)
    (hy : Trial y) (hg : Trial g) (hu : Trial u) {δ θ c : ℝ} (hδ : 0 < δ)
    (hq : 0 ≤ (fun w => θ * (kin w w + c * ov w w) - pot N w w) fun x => 1 * u x + -1 * y x) :
    (1 + δ) * θ * (2 * kin y u + 2 * c * ov y u) - 2 * ov g u + ((2 + 2 / δ) * ov g y -
      ((1 + δ) * θ * (kin y y + c * ov y y) + (1 + 1 / δ) * pot N y y) - pot R g g / δ) ≤
      (1 + δ) * θ * (kin u u + c * ov u u) - pot N u u := by
  have p : pot N u u ≤ (1 + δ) * pot N (fun x => 1 * u x + -1 * y x) (fun x => 1 * u x + -1 * y x) + 2 * ov g u -
      (2 + 2 / δ) * ov g y + (1 + 1 / δ) * pot N y y + δ⁻¹ * pot R g g := by
    simp only [pot, ov, ← integral_const_mul]
    --> ⊢ ∫ (x : Space), N x * (u x * u x) ≤ ((((∫ (a : Space), (1 + δ) * (N a * ((1 * u a + -1 * y a) * (1 * u a + -1 * y a)))) + ∫ (a : Space), 2 * (g a * u a)) - ∫ (a : Space), (2 + 2 / δ) * (g a * y a)) + ∫ (a : Space), (1 + 1 / δ) * (N a * (y a * y a))) + ∫ (a : Space), δ⁻¹ * (R a * (g a * g a))
    rw [← integral_add (by fun_prop) (by fun_prop), ← integral_sub (by fun_prop) (by fun_prop),
      ← integral_add (by fun_prop) (by fun_prop), ← integral_add (by fun_prop) (by fun_prop)]
    --> ⊢ ∫ (x : Space), N x * (u x * u x) ≤ ∫ (a : Space), … + 2 * (g a * u a) - (2 + 2 / δ) * (g a * y a) + (1 + 1 / δ) * (N a * (y a * y a)) + δ⁻¹ * (R a * (g a * g a))
    refine integral_mono_ae (by fun_prop) (by fun_prop) (h.mono fun x ⟨h0, h1⟩ => ?_)
    --> x : Space;  x✝ : 0 ≤ N x ∧ 1 ≤ R x * N x;  h0 : 0 ≤ N x;  h1 : 1 ≤ R x * N x
    --> ⊢ (fun x => N x * (u x * u x)) x ≤ (fun a => …) x
    have h2 : 0 < N x := h0.lt_of_ne fun e => by rw [← e] at h1; /-> h1 : 1 ≤ R x * 0;  e : 0 = N x  ⊢ False -/ linarith
    refine le_of_mul_le_mul_left ?_ (mul_pos hδ h2)
    --> ⊢ δ * N x * (fun x => N x * (u x * u x)) x ≤ δ * N x * …
    have h3 := add_nonneg (sq_nonneg (δ * N x * (u x - y x) + g x - N x * y x))
      (mul_nonneg (sub_nonneg.2 h1) (sq_nonneg (g x)))
    --> h3 : 0 ≤ (δ * N x * (u x - y x) + g x - N x * y x) ^ 2 + (R x * N x - 1) * g x ^ 2
    refine sub_nonneg.1 (h3.trans_eq ?_)
    --> ⊢ (δ * N x * (u x - y x) + g x - N x * y x) ^ 2 + (R x * N x - 1) * g x ^ 2 = … - δ * N x * (fun x => N x * (u x * u x)) x
    field_simp; /-> ⊢ … + g x ^ 2 * (N x * R x - 1) = N x * (δ * (N x * (1 + δ) * (u x + -y x) ^ 2 + u x * g x * 2) - y x * g x * 2 * (δ + 1) + N x * y x ^ 2 * (δ + 1) + g x ^ 2 * R x - δ * N x * u x ^ 2) -/ ring
  beta_reduce at hq
  --> hq : 0 ≤ θ * ((kin (fun x => 1 * u x + -1 * y x) fun x => 1 * u x + -1 * y x) + c * ov (fun x => 1 * u x + -1 * y x) fun x => 1 * u x + -1 * y x) - pot N (fun x => 1 * u x + -1 * y x) fun x => 1 * u x + -1 * y x
  rw [bil_kin.two hu hy hu hy, bil_ov.two hu hy hu hy, kin_comm u y, ov_comm u y] at hq
  --> hq : 0 ≤ θ * (1 * (1 * kin u u + -1 * kin y u) + -1 * (1 * kin y u + -1 * kin y y) + c * (1 * (1 * ov u u + -1 * ov y u) + -1 * (1 * ov y u + -1 * ov y y))) - …
  have := mul_nonneg (by linarith : 0 ≤ 1 + δ) hq
  --> this : 0 ≤ (1 + δ) * (θ * (1 * (1 * kin u u + -1 * kin y u) + -1 * (1 * kin y u + -1 * kin y y) + c * (1 * (1 * ov u u + -1 * ov y u) + -1 * (1 * ov y u + -1 * ov y y))) - pot N (fun x => 1 * u x + -1 * y x) fun x => 1 * u x + -1 * y x)
  rw [div_eq_inv_mul (pot R g g)]
  --> ⊢ … + (… - δ⁻¹ * pot R g g) ≤ …
  linarith

/-- Counting dimensions. -/
theorem index_arg {q : ℕ → (Space → ℝ) → ℝ} {m : ℕ → ℕ} {n K : ℕ} (hq : ∀ a < 5, IndexLE Trial (q a) (m a))
    (hK : n + ∑ a ∈ range 5, m a ≤ K) {y : ℕ → ℕ → Space → ℝ} (hy : ∀ a k, Trial (y a k)) {u : Space → ℝ} (hu : Trial u)
    (z : ℕ → ℝ) : ∃ (t : ℝ) (ζ : ℕ → ℝ), (t = 1 ∨ t = 0 ∧ ∃ k < K, ζ k ≠ 0) ∧ (∀ j < n, ζ j = t * z j) ∧
      ∀ a < 5, 0 ≤ q a fun x => 1 * (t * u x) + -1 * ∑ k ∈ range K, ζ k * y a k x := by
  choose ℓ hℓ using fun a : Fin 5 => hq a a.2
  --> ℓ : (a : Fin 5) → (Space → ℝ) →ₗ[ℝ] Fin (m ↑a) → ℝ
  --> hℓ : ∀ (a : Fin 5) (f : Space → ℝ), Trial f → (ℓ a) f = 0 → 0 ≤ q (↑a) f
  let e : ℕ → (Fin (K + 1) → ℝ) →ₗ[ℝ] ℝ := fun k => LinearMap.proj (Fin.ofNat (K + 1) k)
  let W : ℕ → (Fin (K + 1) → ℝ) →ₗ[ℝ] Space → ℝ := fun a => (e K).smulRight u - ∑ k ∈ range K, (e k).smulRight (y a k)
  let T := (LinearMap.pi fun j : Fin n => e j - z j • e K).prod (LinearMap.pi fun a : Fin 5 => (ℓ a).comp (W a))
  have hW (a v) : W a v = fun x => 1 * (e K v * u x) + -1 * ∑ k ∈ range K, e k v * y a k x := by
    ext x; simp [W]; /-> x : Space  ⊢ (e K) v * u x - ∑ x_1 ∈ range K, (e x_1) v * y a x_1 x = (e K) v * u x + -∑ k ∈ range K, (e k) v * y a k x -/ ring
  have good (v) (hv : T v = 0) : (∀ j < n, e j v = e K v * z j) ∧
      ∀ a < 5, 0 ≤ q a fun x => 1 * (e K v * u x) + -1 * ∑ k ∈ range K, e k v * y a k x := by
    refine ⟨fun j hj => ?_, fun a ha => hℓ ⟨a, ha⟩ _
      (((hu.const_mul _).const_mul _).add ((trial_comb (hy a) _ _).const_mul _)) ?_⟩
    --> j : ℕ;  hj : j < n  ⊢ (e j) v = (e K) v * z j
    · have : e j v - z j * e K v = 0 := congrFun (congrArg Prod.fst hv) ⟨j, hj⟩
      linarith
    --> a : ℕ;  ha : a < 5
    --> ⊢ ((ℓ ⟨a, ha⟩) fun x => 1 * ((e K) v * u x) + -1 * ∑ k ∈ range K, (e k) v * y a k x) = 0
    · rw [← hW]; /-> ⊢ (ℓ ⟨a, ha⟩) ((W a) v) = 0 -/ exact congrFun (congrArg Prod.snd hv) ⟨a, ha⟩
  obtain ⟨v, hv, v0⟩ := (Submodule.ne_bot_iff _).1 (LinearMap.ker_ne_bot_of_finrank_lt (f := T) (by
    --> ⊢ Module.finrank ℝ ((Fin n → ℝ) × ((i : Fin 5) → Fin (m ↑i) → ℝ)) < Module.finrank ℝ (Fin (K + 1) → ℝ)
    rw [Finset.sum_range] at hK
    --> hK : n + ∑ i, m ↑i ≤ K
    simp [Module.finrank_prod, Module.finrank_pi_fintype]; /-> ⊢ n + ∑ x, m ↑x ≤ K -/ omega))
  --> v : Fin (K + 1) → ℝ;  hv : v ∈ T.ker;  v0 : v ≠ 0
  by_cases h : e K v = 0
  --> h : (e K) v = 0
  · refine ⟨e K v, fun k => e k v, .inr ⟨h, ?_⟩, good v hv⟩
    --> ⊢ ∃ k < K, (fun k => (e k) v) k ≠ 0
    by_contra! hc
    --> hc : ∀ k < K, (e k) v = 0  ⊢ False
    refine v0 (funext fun k => ?_)
    --> k : Fin (K + 1)  ⊢ v k = 0 k
    have : e k v = 0 := by
      rcases Nat.lt_or_eq_of_le (Nat.le_of_lt_succ k.2) with g | g
      --> g : ↑k < K
      · exact hc _ g
      --> g : ↑k = K
      · rw [g]; /-> ⊢ (e K) v = 0 -/ exact h
    simpa [e] using this
  --> h : ¬(e K) v = 0
  · exact ⟨_, fun k => e k ((e K v)⁻¹ • v), .inl (by simp [h]), good ((e K v)⁻¹ • v) (by rw [map_smul, LinearMap.mem_ker.1 hv, smul_zero])⟩

end S
end
end

-- Module One
def One.Facts : Prop :=
  (∀ «i» : ℕ, «i» < (Numerics.«oNP») → (∀ «k» : ℕ, «k» < (3 : ℕ) → ((Numerics.«oFS» (Numerics.«oPF» «i» «k»)) = (Numerics.«oPS» «i»)))) ∧
  (((0 : ℝ) < (Numerics.«oTh0»)) ∧ (∀ «a» : ℕ, «a» < (5 : ℕ) → ((0 : ℝ) < (Numerics.«oDel» «a»)))) ∧
  (((0 : ℕ) < (Numerics.«oNY»)) ∧ (∀ «i» : ℕ, «i» < (Numerics.«oNY») → (∀ «t» : ℕ, «t» < (Numerics.«hT» (Numerics.«oYH» «i»)) → (((Numerics.«oYP» «i» «t») < (Numerics.«oNP»)) ∧ (((Numerics.«oPS» (Numerics.«oYP» «i» «t»)) = (Numerics.«oYS» «i»)) ∧ (∀ «k» : ℕ, «k» < (3 : ℕ) → ((Numerics.«oFI» (Numerics.«oPF» (Numerics.«oYP» «i» «t») «k»)) = (Numerics.«hP» (Numerics.«oYH» «i») «t» «k»)))))))) ∧
  (((Numerics.«oNB») + (∑ «a» ∈ Finset.range (5 : ℕ), (Numerics.«cCount» «a»))) ≤ (Numerics.«oNK»)) ∧
  True
section
noncomputable section
namespace S
open Real Finset QM Numerics

theorem oEx_pos (s : ℕ) : 0 < oEx s := by unfold oEx; split_ifs with h; /-> h : 0 < oExd s  ⊢ 0 < oExd s -/ exacts [h, one_pos]

def prim (i : ℕ) : Space → ℝ := gto (oEx (oPS i)) (ctr (oAt (oPS i))) fun k => oFI (oPF i k)
def sprim (i : ℕ) : Space → ℝ := sph (ctr (oAt (oYS i))) (oEx (oYS i)) (oYH i)
def cfun (j : ℕ) (x : Space) : ℝ := ∑ t ∈ range (oCL j), oCC j t * sprim (oCI j t) x
def vfun (a k : ℕ) (x : Space) : ℝ := ∑ t ∈ range (oVL k), oV a k t * cfun (oVI k t) x
def zfun (ζ : ℕ → ℝ) (a : ℕ) (x : Space) : ℝ := ∑ k ∈ range oNK, ζ k * vfun a k x

theorem t_prim (i : ℕ) : Trial (prim i) := trial_gto (oEx_pos _)
theorem t_sprim (i : ℕ) : Trial (sprim i) := trial_sph (oEx_pos _) _ _
theorem t_cfun (i : ℕ) : Trial (cfun i) := trial_comb (fun _ => t_sprim _) _ _
theorem t_vfun (a k : ℕ) : Trial (vfun a k) := trial_comb (fun _ => t_cfun _) _ _
theorem t_zfun (ζ : ℕ → ℝ) (a : ℕ) : Trial (zfun ζ a) := trial_comb (fun _ => t_vfun _ _) _ _

def bform (q : ℕ) (f g : Space → ℝ) : ℝ :=
  if q < 5 then oTh q * (kin f g + cShift * ov f g) + (1 + 1 / oDel q) * pot (aN q) f g else
  if q < 10 then pot (aR (q - 5)) f g else if q = 10 then ov f g else if q = 11 then kin f g else coul f g

theorem bil_b (B : Base.Facts) (q : ℕ) : Bil (bform q) := by
  unfold bform
  --> ⊢ Bil fun f g => if q < 5 then oTh q * (kin f g + cShift * ov f g) + (1 + 1 / oDel q) * pot (aN q) f g else if q < 10 then pot (aR (q - 5)) f g else if q = 10 then ov f g else if q = 11 then kin f g else coul f g
  split_ifs
  --> h✝ : q < 5  ⊢ Bil fun f g => oTh q * (kin f g + cShift * ov f g) + (1 + 1 / oDel q) * pot (aN q) f g
  · intro n m c d u w hu hw
    --> n m : ℕ;  c d : ℕ → ℝ;  u w : ℕ → Space → ℝ;  hu : ∀ (i : ℕ), Trial (u i)
    --> hw : ∀ (j : ℕ), Trial (w j)
    --> ⊢ ((fun f g => …) (fun x => ∑ i ∈ range n, c i * u i x) fun x => ∑ j ∈ range m, d j * w j x) = ∑ i ∈ range n, c i * ∑ j ∈ range m, d j * (fun f g => oTh q * (kin f g + cShift * ov f g) + (1 + 1 / oDel q) * pot (aN q) f g) (u i) (w j)
    beta_reduce
    --> ⊢ (oTh q * ((kin … fun x => ∑ j ∈ range m, d j * w j x) + cShift * ov (fun x => ∑ i ∈ range n, c i * u i x) fun x => ∑ j ∈ range m, d j * w j x) + (1 + 1 / oDel q) * pot (aN q) (fun x => ∑ i ∈ range n, c i * u i x) fun x => ∑ j ∈ range m, d j * w j x) = ∑ i ∈ range n, c i * ∑ j ∈ range m, d j * (oTh q * (kin (u i) (w j) + cShift * ov (u i) (w j)) + (1 + 1 / oDel q) * pot (aN q) (u i) (w j))
    rw [bil_kin n m c d u w hu hw, bil_ov n m c d u w hu hw, bil_pot (slow_aN B q).weight n m c d u w hu hw]
    --> ⊢ oTh q * (∑ i ∈ range n, c i * ∑ j ∈ range m, d j * kin (u i) (w j) + cShift * ∑ i ∈ range n, c i * ∑ j ∈ range m, d j * ov (u i) (w j)) + (1 + 1 / oDel q) * ∑ i ∈ range n, c i * ∑ j ∈ range m, d j * pot (aN q) (u i) (w j) = …
    simp only [mul_sum, ← sum_add_distrib]
    --> ⊢ ∑ x ∈ range n, ∑ x_1 ∈ range m, (oTh q * (c x * (d x_1 * kin (u x) (w x_1)) + cShift * (c x * (d x_1 * ov (u x) (w x_1)))) + (1 + 1 / oDel q) * (c x * (d x_1 * pot (aN q) (u x) (w x_1)))) = ∑ x ∈ range n, ∑ i ∈ range m, c x * (d i * (oTh q * (kin (u x) (w i) + cShift * ov (u x) (w i)) + (1 + 1 / oDel q) * pot (aN q) (u x) (w i)))
    exact sum_congr rfl fun i _ => sum_congr rfl fun j _ => by ring
  --> h✝¹ : ¬q < 5;  h✝ : q < 10  ⊢ Bil fun f g => pot (aR (q - 5)) f g
  exacts [bil_pot (slow_aR _).weight, bil_ov, bil_kin, bil_coul]

theorem b_symm (q i j : ℕ) : bform q (prim i) (prim j) = bform q (prim j) (prim i) := by
  have : coul (prim i) (prim j) = coul (prim j) (prim i) := (posKernel_coulomb fun i => (t_prim i).rapid).symm i j
  simp only [bform, this, kin_comm (prim i), ov_comm (prim i), pot_comm _ (prim i)]

variable (B : Base.Facts) (F : One.Facts)
include B F

theorem b_prim (q : ℕ) {i j : ℕ} (hi : i < oNP) (hj : j < oNP) : bform q (prim i) (prim j) = oForm q i j := by
  have si (k : Fin 3) := F.1 i hi k k.2
  --> si : ∀ (k : Fin 3), oFS (oPF i ↑k) = oPS i
  have sj (k : Fin 3) := F.1 j hj k k.2
  --> sj : ∀ (k : Fin 3), oFS (oPF j ↑k) = oPS j
  have hp := add_pos (oEx_pos (oPS i)) (oEx_pos (oPS j))
  --> hp : 0 < oEx (oPS i) + oEx (oPS j)
  have e1 : ov (prim i) (prim j) = oOv i j := by
    simp only [ov, prim, gto_overlap hp, oOv, Finset.prod_range, oS1, si, sj, ctr_apply]
  have e2 : kin (prim i) (prim j) = oKin i j := by
    rw [kin, form₁_eq (Weight.const 0) (t_prim _) (t_prim _)]
    --> ⊢ ∑ k, (∫ (x : Space), pd (unit k) (prim i) x * pd (unit k) (prim j) x) / 2 + ∫ (x : Space), 0 * (prim i x * prim j x) = oKin i j
    simp only [prim, gto_slopes hp, oKin, Finset.prod_range, Finset.sum_range, oS1, oT1, si, sj, ctr_apply, zero_mul,
      integral_zero, add_zero, Fin.val_inj]
  have e3 : coul (prim i) (prim j) = oCoul i j := by
    rw [prim, prim, coul_gto (oEx_pos _) (oEx_pos _) _ _ (fun k => oFI (oPF i k)) (fun k => oFI (oPF j k))
      (fun k => oXG k (oPF i k) (oPF j k)) fun k n => by simp only [oXG, oE1, si, sj, ctr_apply], ctr_dist]
    --> ⊢ (2 * π ^ 2 * √(π / (oEx (oPS i) + oEx (oPS j))) / (oEx (oPS i) * oEx (oPS j)) * nest (fun k => oFI (oPF i k) + oFI (oPF j k)) (fun k => oXG k (oPF i k) (oPF j k)) fun n => (-2 * (oEx (oPS i) * oEx (oPS j) / (oEx (oPS i) + oEx (oPS j)))) ^ n * boys n (oEx (oPS i) * oEx (oPS j) / (oEx (oPS i) + oEx (oPS j)) * nucD (oAt (oPS i)) (oAt (oPS j)) ^ 2)) = oCoul i j
    rfl
  have e4 (q a : ℕ) : pot (fun x => gs (oKN q) (oKC q a) (oKA q a) ‖x - ctr a‖) (prim i) (prim j) = oPot q a i j := by
    rw [prim, prim, pot_gto (oEx_pos _) (oEx_pos _) _ _ _ (fun k => oFI (oPF i k)) (fun k => oFI (oPF j k))
      (fun j _ => by unfold oKA; split_ifs; exacts [aNA_pos B _, abs_nonneg _]) (oDistT a (oPS i) (oPS j))
      (fun k => by simp only [oDistT, oDist, ctr_apply])
      (fun k => oX a k (oPF i k) (oPF j k)) fun k n => by simp only [oX, oE, si, sj, ctr_apply]]
    rfl
  have e5 (a : ℕ) : pot (aN a) _ _ = _ := e4 0 a
  --> e5 : ∀ (a : ℕ), pot (aN a) (prim i) (prim j) = oPot 0 a i j
  have e6 (a : ℕ) : pot (aR a) _ _ = _ := e4 1 a
  --> e6 : ∀ (a : ℕ), pot (aR a) (prim i) (prim j) = oPot 1 a i j
  simp only [bform, oForm, e1, e2, e3, e5, e6]

theorem b_sprim (q : ℕ) {i j : ℕ} (hi : i < oNY) (hj : j < oNY) : bform q (sprim i) (sprim j) = oYM q i j := by
  have h := F.2.2.1.2
  --> h : ∀ i < oNY, ∀ t < hT (oYH i), oYP i t < oNP ∧ oPS (oYP i t) = oYS i ∧ ∀ k < 3, oFI (oPF (oYP i t) k) = hP (oYH i) t k
  have e {i : ℕ} (hi : i < oNY) : sprim i = fun x => ∑ t ∈ range (hT (oYH i)), hC (oYH i) t * prim (oYP i t) x := by
    ext x
    --> x : Space  ⊢ sprim i x = ∑ t ∈ range (hT (oYH i)), hC (oYH i) t * prim (oYP i t) x
    unfold sprim sph
    --> ⊢ ∑ t ∈ range (hT (oYH i)), hC (oYH i) t * gto (oEx (oYS i)) (ctr (oAt (oYS i))) (fun k => hP (oYH i) t ↑k) x = …
    refine sum_congr rfl fun t ht => ?_
    --> t : ℕ;  ht : t ∈ range (hT (oYH i))  ⊢ … = hC (oYH i) t * prim (oYP i t) x
    obtain ⟨-, h1, h2⟩ := h i hi t (mem_range.1 ht)
    --> h1 : oPS (oYP i t) = oYS i;  h2 : ∀ k < 3, oFI (oPF (oYP i t) k) = hP (oYH i) t k
    simp only [prim, h1, fun k : Fin 3 => h2 k k.2]
  rw [e hi, e hj, bil_b B q _ _ _ _ _ _ (fun _ => t_prim _) fun _ => t_prim _]
  --> ⊢ ∑ i_1 ∈ range (hT (oYH i)), hC (oYH i) i_1 * ∑ j_1 ∈ range (hT (oYH j)), hC (oYH j) j_1 * bform q (prim (oYP i i_1)) (prim (oYP j j_1)) = oYM q i j
  refine sum_congr rfl fun t ht => congrArg _ (sum_congr rfl fun s hs => congrArg _ ?_)
  --> t : ℕ;  ht : t ∈ range (hT (oYH i));  s : ℕ;  hs : s ∈ range (hT (oYH j))
  --> ⊢ bform q (prim (oYP i t)) (prim (oYP j s)) = oPM q (max (oYP i t) (oYP j s)) (min (oYP i t) (oYP j s))
  have a := (h i hi t (mem_range.1 ht)).1
  --> a : oYP i t < oNP
  have b := (h j hj s (mem_range.1 hs)).1
  --> b : oYP j s < oNP
  rw [oPM, if_pos min_le_max]
  --> ⊢ bform q (prim (oYP i t)) (prim (oYP j s)) = oForm q (max (oYP i t) (oYP j s)) (min (oYP i t) (oYP j s))
  rcases le_total (oYP i t) (oYP j s) with g | g
  --> g : oYP i t ≤ oYP j s
  · rw [max_eq_right g, min_eq_left g, b_symm, b_prim B F q b a]
  --> g : oYP j s ≤ oYP i t
  · rw [max_eq_left g, min_eq_right g, b_prim B F q a b]

theorem b_cfun (q i j : ℕ) : bform q (cfun i) (cfun j) = oCM q i j := by
  have h (j t : ℕ) : oCI j t < oNY := by have := F.2.2.1.1; unfold oCI; /-> this : 0 < oNY  ⊢ min (oCId j t) (oNY - 1) < oNY -/ omega
  unfold cfun
  --> ⊢ (bform q (fun x => ∑ t ∈ range (oCL i), oCC i t * sprim (oCI i t) x) fun x => ∑ t ∈ range (oCL j), oCC j t * sprim (oCI j t) x) = oCM q i j
  rw [bil_b B q _ _ _ _ _ _ (fun _ => t_sprim _) fun _ => t_sprim _]
  --> ⊢ ∑ i_1 ∈ range (oCL i), oCC i i_1 * ∑ j_1 ∈ range (oCL j), oCC j j_1 * bform q (sprim (oCI i i_1)) (sprim (oCI j j_1)) = oCM q i j
  simp only [b_sprim B F q (h _ _) (h _ _)]; /-> ⊢ ∑ x ∈ range (oCL i), oCC i x * ∑ x_1 ∈ range (oCL j), oCC j x_1 * oYM q (oCI i x) (oCI j x_1) = oCM q i j -/ rfl

def zlin (ζ : ℕ → ℝ) (a : ℕ) (P : ℕ → ℕ → ℝ) : ℝ :=
  ∑ k ∈ range oNK, ζ k * ∑ l ∈ range oNK, ζ l * ∑ t ∈ range (oVL k), oV a k t * P l (oVI k t)

theorem b_zfun (ζ : ℕ → ℝ) (a r : ℕ) : bform (oQF r) (zfun ζ a) (zfun ζ (oQR r)) = zlin ζ a fun l i => oPr r i l := by
  unfold zfun
  --> ⊢ (bform (oQF r) (fun x => ∑ k ∈ range oNK, ζ k * vfun a k x) fun x => ∑ k ∈ range oNK, ζ k * vfun (oQR r) k x) = zlin ζ a fun l i => oPr r i l
  rw [bil_b B _ _ _ _ _ _ _ (t_vfun _) (t_vfun _)]
  --> ⊢ ∑ i ∈ range oNK, ζ i * ∑ j ∈ range oNK, ζ j * bform (oQF r) (vfun a i) (vfun (oQR r) j) = zlin ζ a fun l i => oPr r i l
  refine sum_congr rfl fun k _ => congrArg _ (sum_congr rfl fun l _ => congrArg _ ?_)
  --> k : ℕ;  x✝¹ : k ∈ range oNK;  l : ℕ;  x✝ : l ∈ range oNK
  --> ⊢ bform (oQF r) (vfun a k) (vfun (oQR r) l) = ∑ t ∈ range (oVL k), oV a k t * (fun l i => oPr r i l) l (oVI k t)
  unfold vfun
  --> ⊢ (bform (oQF r) (fun x => ∑ t ∈ range (oVL k), oV a k t * cfun (oVI k t) x) fun x => ∑ t ∈ range (oVL l), oV (oQR r) l t * cfun (oVI l t) x) = …
  rw [bil_b B _ _ _ _ _ _ _ (fun _ => t_cfun _) fun _ => t_cfun _]
  --> ⊢ ∑ i ∈ range (oVL k), oV a k i * ∑ j ∈ range (oVL l), oV (oQR r) l j * bform (oQF r) (cfun (oVI k i)) (cfun (oVI l j)) = …
  simp only [b_cfun B F]; /-> ⊢ ∑ x ∈ range (oVL k), oV a k x * ∑ x_1 ∈ range (oVL l), oV (oQR r) l x_1 * oCM (oQF r) (oVI k x) (oVI l x_1) = ∑ x ∈ range (oVL k), oV a k x * oPr r (oVI k x) l -/ rfl

omit B F in
theorem zlin_two (ζ : ℕ → ℝ) (a : ℕ) {R : ℕ → ℕ → ℝ} (c d : ℝ) (r s : ℕ) (h : ∀ l i, R l i = c * oPr r i l + d * oPr s i l) :
    zlin ζ a R = c * zlin ζ a (fun l i => oPr r i l) + d * zlin ζ a fun l i => oPr s i l := by
  simp only [zlin, mul_sum, ← sum_add_distrib, h]
  --> ⊢ ∑ x ∈ range oNK, ∑ x_1 ∈ range oNK, ∑ i ∈ range (oVL x), ζ x * (ζ x_1 * (oV a x i * (c * oPr r (oVI x i) x_1 + d * oPr s (oVI x i) x_1))) = ∑ x ∈ range oNK, ∑ x_1 ∈ range oNK, ∑ x_2 ∈ range (oVL x), (c * (ζ x * (ζ x_1 * (oV a x x_2 * oPr r (oVI x x_2) x_1))) + d * (ζ x * (ζ x_1 * (oV a x x_2 * oPr s (oVI x x_2) x_1))))
  exact sum_congr rfl fun i _ => sum_congr rfl fun j _ => sum_congr rfl fun k _ => by ring

def oneH (u : Space → ℝ) : ℝ :=
  oTh0 * kin u u + ∑ a ∈ range 5, (oTh a * (kin u u + cShift * ov u u) - pot (aN a) u u)

theorem one_core (R : Rad.Facts) (ζ : ℕ → ℝ) {u : Space → ℝ} (hu : Trial u) (hz : ∀ j < oNB, ζ j = ov (cfun j) u)
    (hq : ∀ a < 5, 0 ≤ (fun w => cTh a * (kin w w + cShift * ov w w) - pot (aN a) w w) fun x => 1 * u x + -1 * zfun ζ a x) :
    quad oNK (fun k l => oMM l k) ζ ≤ oneH u := by
  have hK : oNB ≤ oNK := le_of_add_le_left F.2.2.2.1
  have e0 : quad oNK (fun k l => oMM l k) ζ = ∑ a ∈ range 13, zlin ζ a (oPl a) := by
    rw [quad, sum_swap3]
    --> ⊢ ∑ i ∈ range oNK, ζ i * ∑ j ∈ range oNK, ζ j * oMM j i = ∑ a ∈ range 13, zlin ζ a (oPl a)
    simp only [oMM, zlin, mul_sum (range 13), sum_comm (t := range 13) (s := range oNK)]
  have ey : zfun ζ 11 = fun x => ∑ a ∈ range 5, oTh a * zfun ζ a x := by
    ext x
    --> x : Space  ⊢ zfun ζ 11 x = ∑ a ∈ range 5, oTh a * zfun ζ a x
    simp only [zfun, vfun, sum_range_succ, sum_range_zero, zero_add]
    simp only [mul_sum, ← sum_add_distrib]
    --> ⊢ ∑ x_1 ∈ range oNK, ∑ i ∈ range (oVL x_1), ζ x_1 * (oV 11 x_1 i * cfun (oVI x_1 i) x) = ∑ x_1 ∈ range oNK, ∑ x_2 ∈ range (oVL x_1), (oTh 0 * (ζ x_1 * (oV 0 x_1 x_2 * cfun (oVI x_1 x_2) x)) + oTh 1 * (ζ x_1 * (oV 1 x_1 x_2 * cfun (oVI x_1 x_2) x)) + oTh 2 * (ζ x_1 * (oV 2 x_1 x_2 * cfun (oVI x_1 x_2) x)) + oTh 3 * (ζ x_1 * (oV 3 x_1 x_2 * cfun (oVI x_1 x_2) x)) + oTh 4 * (ζ x_1 * (oV 4 x_1 x_2 * cfun (oVI x_1 x_2) x)))
    exact sum_congr rfl fun k _ => sum_congr rfl fun t _ => by simp [oV, oVy, sum_range_succ]; ring
  have ed : zfun ζ 12 = fun x => ∑ a ∈ range 7, (if a = 6 then -cShift else 1) * zfun ζ (a + 5) x := by
    ext x
    --> x : Space  ⊢ zfun ζ 12 x = ∑ a ∈ range 7, (if a = 6 then -cShift else 1) * zfun ζ (a + 5) x
    simp only [zfun, vfun, sum_range_succ, sum_range_zero, zero_add]
    simp only [mul_sum, ← sum_add_distrib]
    exact sum_congr rfl fun k _ => sum_congr rfl fun t _ => by simp [oV, sum_range_succ]; ring
  have l1 := bil_kin.left (t_zfun ζ) hu 5 oTh
  --> l1 : kin (fun x => ∑ i ∈ range 5, oTh i * zfun ζ i x) u = ∑ i ∈ range 5, oTh i * kin (zfun ζ i) u
  have l2 := bil_ov.left (t_zfun ζ) hu 5 oTh
  --> l2 : ov (fun x => ∑ i ∈ range 5, oTh i * zfun ζ i x) u = ∑ i ∈ range 5, oTh i * ov (zfun ζ i) u
  have l3 := bil_ov.left (fun a => t_zfun ζ (a + 5)) hu 7 fun a => if a = 6 then -cShift else 1
  --> l3 : ov (fun x => ∑ i ∈ range 7, (if i = 6 then -cShift else 1) * zfun ζ (i + 5) x) u = ∑ i ∈ range 7, (if i = 6 then -cShift else 1) * ov (zfun ζ (i + 5)) u
  rw [← ey] at l1 l2
  --> l1 : kin (zfun ζ 11) u = ∑ i ∈ range 5, oTh i * kin (zfun ζ i) u
  --> l2 : ov (zfun ζ 11) u = ∑ i ∈ range 5, oTh i * ov (zfun ζ i) u
  rw [← ed] at l3
  --> l3 : ov (zfun ζ 12) u = ∑ i ∈ range 7, (if i = 6 then -cShift else 1) * ov (zfun ζ (i + 5)) u
  have ep : zlin ζ 10 (oPl 10) = 2 * ov (zfun ζ 10) u := by
    unfold zfun
    --> ⊢ zlin ζ 10 (oPl 10) = 2 * ov (fun x => ∑ k ∈ range oNK, ζ k * vfun 10 k x) u
    rw [bil_ov.left (t_vfun _) hu, mul_sum]
    --> ⊢ zlin ζ 10 (oPl 10) = ∑ i ∈ range oNK, 2 * (ζ i * ov (vfun 10 i) u)
    refine sum_congr rfl fun k _ => ?_
    --> k : ℕ;  x✝ : k ∈ range oNK
    --> ⊢ ζ k * ∑ l ∈ range oNK, ζ l * ∑ t ∈ range (oVL k), oV 10 k t * oPl 10 l (oVI k t) = 2 * (ζ k * ov (vfun 10 k) u)
    unfold vfun
    --> ⊢ … = 2 * (ζ k * ov (fun x => ∑ t ∈ range (oVL k), oV 10 k t * cfun (oVI k t) x) u)
    rw [bil_ov.left (fun _ => t_cfun _) hu]
    --> ⊢ … = 2 * (ζ k * ∑ i ∈ range (oVL k), oV 10 k i * ov (cfun (oVI k i)) u)
    simp only [mul_sum]
    --> ⊢ ∑ x ∈ range oNK, ∑ i ∈ range (oVL k), ζ k * (ζ x * (oV 10 k i * oPl 10 x (oVI k i))) = ∑ i ∈ range (oVL k), 2 * (ζ k * (oV 10 k i * ov (cfun (oVI k i)) u))
    rw [sum_comm]
    --> ⊢ ∑ y ∈ range (oVL k), ∑ x ∈ range oNK, ζ k * (ζ x * (oV 10 k y * oPl 10 x (oVI k y))) = …
    refine sum_congr rfl fun t _ => ?_
    --> t : ℕ;  x✝ : t ∈ range (oVL k)
    --> ⊢ ∑ x ∈ range oNK, ζ k * (ζ x * (oV 10 k t * oPl 10 x (oVI k t))) = 2 * (ζ k * (oV 10 k t * ov (cfun (oVI k t)) u))
    by_cases h : oVI k t < oNB
    --> h : oVI k t < oNB
    · simp [oPl, h.trans_le hK, hz _ h]; /-> ⊢ ζ k * (ov (cfun (oVI k t)) u * (oV 10 k t * 2)) = 2 * (ζ k * (oV 10 k t * ov (cfun (oVI k t)) u)) -/ ring
    --> h : ¬oVI k t < oNB
    · simp [oV, oVp, h]
  have at' (a : ℕ) (ha : a < 5) : oTh a * (2 * kin (zfun ζ a) u + 2 * cShift * ov (zfun ζ a) u) - 2 * ov (zfun ζ (a + 5)) u +
      zlin ζ a (oPl a) + zlin ζ (a + 5) (oPl (a + 5)) ≤ oTh a * (kin u u + cShift * ov u u) - pot (aN a) u u := by
    have h := atom_part (slow_aN B a) (slow_aR a) (aR_aN B R ha) (t_zfun ζ a) (t_zfun ζ (a + 5)) hu (F.2.1.2 a ha) (hq a ha)
    have h1 : a < 10 := by omega
    have h2 : a + 5 < 10 := by omega
    have h3 : a + 10 < 16 := by omega
    have h4 : a + 10 < 15 := by omega
    rw [zlin_two ζ a (-1) 0 a a fun l i => by simp [oPl, ha],
      zlin_two ζ (a + 5) (2 + 2 / oDel a) (-1 / oDel a) (a + 10) (a + 5) fun l i => by simp [oPl, h2]; /-> l i : ℕ  ⊢ (2 + 2 / oDel a) * oPr (a + 5 + 5) i l - oPr (a + 5) i l / oDel a = (2 + 2 / oDel a) * oPr (a + 10) i l + -1 / oDel a * oPr (a + 5) i l -/ ring,
      ← b_zfun B F, ← b_zfun B F, ← b_zfun B F]
    --> ⊢ … + (-1 * bform (oQF a) (zfun ζ a) (zfun ζ (oQR a)) + 0 * bform (oQF a) (zfun ζ a) (zfun ζ (oQR a))) + ((2 + 2 / oDel a) * bform (oQF (a + 10)) (zfun ζ (a + 5)) (zfun ζ (oQR (a + 10))) + -1 / oDel a * bform (oQF (a + 5)) (zfun ζ (a + 5)) (zfun ζ (oQR (a + 5)))) ≤ …
    refine le_trans (le_of_eq ?_) h
    --> ⊢ … = (1 + oDel a) * cTh a * (2 * kin (zfun ζ a) u + 2 * cShift * ov (zfun ζ a) u) - 2 * ov (zfun ζ (a + 5)) u + ((2 + 2 / oDel a) * ov (zfun ζ (a + 5)) (zfun ζ a) - ((1 + oDel a) * cTh a * (kin (zfun ζ a) (zfun ζ a) + cShift * ov (zfun ζ a) (zfun ζ a)) + (1 + 1 / oDel a) * pot (aN a) (zfun ζ a) (zfun ζ a)) - pot (aR a) (zfun ζ (a + 5)) (zfun ζ (a + 5)) / oDel a)
    simp [oQF, oQR, bform, ha, h1, h2, h3, h4, oTh]; ring
  have fr : zlin ζ 11 (oPl 11) + zlin ζ 12 (oPl 12) ≤ _ := le_trans (le_of_eq (by
    --> ⊢ zlin ζ 11 (oPl 11) + zlin ζ 12 (oPl 12) = (2 * ov (zfun ζ 12) (zfun ζ 11) - kin (zfun ζ 11) (zfun ζ 11) - coul (zfun ζ 12) (zfun ζ 12) / (2 * π)) / oTh0
    rw [zlin_two ζ 11 (-1 / oTh0) 0 16 16 fun l i => by simp [oPl]; /-> l i : ℕ  ⊢ -oPr 16 i l / oTh0 = -1 / oTh0 * oPr 16 i l -/ ring,
      zlin_two ζ 12 (2 / oTh0) (-1 / (2 * π) / oTh0) 15 17 fun l i => by simp [oPl]; /-> l i : ℕ  ⊢ (2 * oPr 15 i l - oPr 17 i l / (2 * π)) / oTh0 = 2 / oTh0 * oPr 15 i l + -1 / (2 * π) / oTh0 * oPr 17 i l -/ ring,
      ← b_zfun B F, ← b_zfun B F, ← b_zfun B F]
    --> ⊢ -1 / oTh0 * bform (oQF 16) (zfun ζ 11) (zfun ζ (oQR 16)) + 0 * bform (oQF 16) (zfun ζ 11) (zfun ζ (oQR 16)) + (2 / oTh0 * bform (oQF 15) (zfun ζ 12) (zfun ζ (oQR 15)) + -1 / (2 * π) / oTh0 * bform (oQF 17) (zfun ζ 12) (zfun ζ (oQR 17))) = …
    simp [oQF, oQR, bform]; ring)) (free_part (t_zfun ζ 12) (t_zfun ζ 11) hu F.2.1.1)
  --> fr : zlin ζ 11 (oPl 11) + zlin ζ 12 (oPl 12) ≤ oTh0 * kin u u + 2 * kin (zfun ζ 11) u - 2 * ov (zfun ζ 12) u
  have s := sum_le_sum fun a (ha : a ∈ range 5) => at' a (mem_range.1 ha)
  --> s : ∑ i ∈ range 5, (oTh i * (2 * kin (zfun ζ i) u + 2 * cShift * ov (zfun ζ i) u) - 2 * ov (zfun ζ (i + 5)) u + zlin ζ i (oPl i) + zlin ζ (i + 5) (oPl (i + 5))) ≤ ∑ i ∈ range 5, (oTh i * (kin u u + cShift * ov u u) - pot (aN i) u u)
  rw [e0, oneH]
  --> ⊢ ∑ a ∈ range 13, zlin ζ a (oPl a) ≤ oTh0 * kin u u + ∑ a ∈ range 5, (oTh a * (kin u u + cShift * ov u u) - pot (aN a) u u)
  rw [l1, l3] at fr
  --> fr : … ≤ oTh0 * kin u u + 2 * ∑ i ∈ range 5, oTh i * kin (zfun ζ i) u - 2 * ∑ i ∈ range 7, (if i = 6 then -cShift else 1) * ov (zfun ζ (i + 5)) u
  simp only [sum_range_succ, sum_range_zero, zero_add, Nat.reduceAdd, Nat.reduceEqDiff, if_true, if_false, l2,
    OfNat.zero_ne_ofNat, OfNat.one_ne_ofNat] at fr s ⊢
  linarith only [fr, s, ep]

theorem one_body (R : Rad.Facts) {M : ℕ → ℕ → ℝ} {ε : ℝ} (hε : 0 < ε)
    (h : psd oNK fun k l => oMM l k + (if k < oNB ∧ l < oNB then M k l else 0) - if k = l then ε else 0)
    {u : Space → ℝ} (hu : Trial u) : 0 ≤ oneH u + quad oNB M fun j => ov (cfun j) u := by
  have hK : oNB ≤ oNK := le_of_add_le_left F.2.2.2.1
  obtain ⟨t, ζ, ht, hz, hq⟩ := index_arg (fun a ha => atom_index B R ha) F.2.2.2.1 t_vfun hu fun j => ov (cfun j) u
  --> t : ℝ;  ζ : ℕ → ℝ;  ht : t = 1 ∨ t = 0 ∧ ∃ k < oNK, ζ k ≠ 0;  hz : ∀ j < oNB, ζ j = t * ov (cfun j) u
  have c := one_core B F R ζ (hu.const_mul t) (fun j hj => by
    --> j : ℕ;  hj : j < oNB  ⊢ ζ j = ov (cfun j) fun x => t * u x
    simp only [hz j hj, ov, mul_left_comm _ t, integral_const_mul]) hq
  --> c : quad oNK (fun k l => oMM l k) ζ ≤ oneH fun x => t * u x
  have p : 0 ≤ quad _ _ ζ := h ζ
  --> p : 0 ≤ quad oNK (fun k l => (oMM l k + if k < oNB ∧ l < oNB then M k l else 0) - if k = l then ε else 0) ζ
  rw [quad_sub, quad_add, quad_diagonal] at p
  --> p : 0 ≤ quad oNK (fun k l => oMM l k) ζ + quad oNK (fun k l => …) ζ - ∑ i ∈ range oNK, ε * ζ i ^ 2
  have e : quad oNK (fun k l => if k < oNB ∧ l < oNB then M k l else 0) ζ = quad oNB M fun j => t * ov (cfun j) u := by
    rw [quad, ← sum_trunc hK fun i hi => by simp [hi.not_gt]]
    --> ⊢ ∑ i ∈ range oNB, ∑ j ∈ range oNK, (ζ i * if i < oNB ∧ j < oNB then M i j else 0) * ζ j = …
    refine sum_congr rfl fun i hi => ?_
    --> i : ℕ;  hi : i ∈ range oNB
    --> ⊢ … = ∑ j ∈ range oNB, (fun j => t * ov (cfun j) u) i * M i j * (fun j => t * ov (cfun j) u) j
    rw [← sum_trunc hK fun i hi => by simp [hi.not_gt]]
    --> ⊢ ∑ i_1 ∈ range oNB, (ζ i * if i < oNB ∧ i_1 < oNB then M i i_1 else 0) * ζ i_1 = …
    refine sum_congr rfl fun j hj => ?_
    --> j : ℕ;  hj : j ∈ range oNB  ⊢ (ζ i * if i < oNB ∧ j < oNB then M i j else 0) * ζ j = …
    rw [mem_range] at hi hj
    --> hi : i < oNB;  hj : j < oNB
    simp [hi, hj, hz]
  rw [e] at p
  --> p : 0 ≤ (quad oNK (fun k l => oMM l k) ζ + quad oNB M fun j => t * ov (cfun j) u) - ∑ i ∈ range oNK, ε * ζ i ^ 2
  have nn : ∀ k ∈ range oNK, 0 ≤ ε * ζ k ^ 2 := fun k _ => by positivity
  rcases ht with rfl | ⟨rfl, k, hk, k0⟩
  --> hz : ∀ j < oNB, ζ j = 1 * ov (cfun j) u;  c : quad oNK (fun k l => oMM l k) ζ ≤ oneH fun x => 1 * u x
  --> p : 0 ≤ (quad oNK (fun k l => oMM l k) ζ + quad oNB M fun j => 1 * ov (cfun j) u) - ∑ i ∈ range oNK, ε * ζ i ^ 2
  --> e : quad oNK (fun k l => if k < oNB ∧ l < oNB then M k l else 0) ζ = quad oNB M fun j => 1 * ov (cfun j) u
  · simp only [one_mul] at p c
    --> p : 0 ≤ (quad oNK (fun k l => oMM l k) ζ + quad oNB M fun j => ov (cfun j) u) - ∑ i ∈ range oNK, ε * ζ i ^ 2
    --> c : quad oNK (fun k l => oMM l k) ζ ≤ oneH fun x => u x
    linarith [sum_nonneg nn]
  --> hz : ∀ j < oNB, ζ j = 0 * ov (cfun j) u;  c : quad oNK (fun k l => oMM l k) ζ ≤ oneH fun x => 0 * u x
  --> p : 0 ≤ (quad oNK (fun k l => oMM l k) ζ + quad oNB M fun j => 0 * ov (cfun j) u) - ∑ i ∈ range oNK, ε * ζ i ^ 2
  --> e : quad oNK (fun k l => if k < oNB ∧ l < oNB then M k l else 0) ζ = quad oNB M fun j => 0 * ov (cfun j) u
  --> k : ℕ;  hk : k < oNK;  k0 : ζ k ≠ 0
  · have := sum_pos' nn ⟨k, mem_range.2 hk, by positivity⟩
    --> this : 0 < ∑ i ∈ range oNK, ε * ζ i ^ 2
    have z1 : oneH (fun x => 0 * u x) = 0 := by simp [oneH, kin, ov, pot, form₁, pd]
    have z2 : (quad oNB M fun j => 0 * ov (cfun j) u) = 0 := by simp [quad]
    linarith

end S
end
end

-- Module Baz
section
noncomputable section
namespace S
open Real Finset QM Numerics HermiteGaussian

def QQ {ι : Type} (s : Finset ι) (A : ι → ι → ℝ) (x : ι → ℝ) : ℝ := ∑ i ∈ s, ∑ j ∈ s, A i j * (x i * x j)

theorem abs_sum_card {ι : Type} {s : Finset ι} {f : ι → ℝ} {C : ℝ} (h : ∀ i ∈ s, |f i| ≤ C) : |∑ i ∈ s, f i| ≤ s.card * C :=
  (abs_sum_le_sum_abs _ _).trans (by simpa using sum_le_sum h)

section
variable {I U Λ : Finset (ℕ × ℕ)} {σ : ℕ × ℕ → ℕ × ℕ} {c : ℕ × ℕ → ℕ × ℕ → ℝ}

theorem fiber_dot (hσ : ∀ i ∈ I, σ i ∈ U) (y z : ℕ × ℕ → ℝ) :
    ∑ u ∈ U, y u * ∑ i ∈ I with σ i = u, z i = ∑ i ∈ I, y (σ i) * z i := by
  rw [← sum_fiberwise_of_maps_to hσ]
  --> ⊢ ∑ u ∈ U, y u * ∑ i ∈ I with σ i = u, z i = ∑ j ∈ U, ∑ i ∈ I with σ i = j, y (σ i) * z i
  exact sum_congr rfl fun u _ => by rw [mul_sum]; /-> u : ℕ × ℕ;  x✝ : u ∈ U  ⊢ ∑ i ∈ I with σ i = u, y u * z i = ∑ i ∈ I with σ i = u, y (σ i) * z i -/ exact sum_congr rfl fun i hi => by rw [(mem_filter.1 hi).2]

theorem QQ_lift (hσ : ∀ i ∈ I, σ i ∈ U) (A : ℕ × ℕ → ℕ × ℕ → ℕ × ℕ → ℝ) (z : ℕ × ℕ → ℝ) :
    QQ I (fun i j => ∑ k ∈ Λ, A k (σ i) (σ j) * (c k i * c k j)) z =
      ∑ k ∈ Λ, QQ U (A k) fun u => ∑ i ∈ I with σ i = u, c k i * z i := by
  conv_lhs => simp only [QQ, sum_mul]
  --> ⊢ ∑ x ∈ I, ∑ x_1 ∈ I, ∑ i ∈ Λ, A i (σ x) (σ x_1) * (c i x * c i x_1) * (z x * z x_1) = …
  rw [sum_comm_cycle]
  --> ⊢ ∑ z_1 ∈ Λ, ∑ x ∈ I, ∑ y ∈ I, A z_1 (σ x) (σ y) * (c z_1 x * c z_1 y) * (z x * z y) = …
  refine sum_congr rfl fun k _ => ?_
  --> k : ℕ × ℕ;  x✝ : k ∈ Λ  ⊢ ∑ x ∈ I, ∑ y ∈ I, A k (σ x) (σ y) * (c k x * c k y) * (z x * z y) = …
  simp only [QQ, ← mul_assoc, fiber_dot hσ]
  --> ⊢ ∑ x ∈ I, ∑ x_1 ∈ I, A k (σ x) (σ x_1) * c k x * c k x_1 * z x * z x_1 = ∑ x ∈ U, ∑ x_1 ∈ I, (A k x (σ x_1) * ∑ i ∈ I with σ i = x, c k i * z i) * c k x_1 * z x_1
  rw [sum_comm, sum_comm (s := U)]
  --> ⊢ ∑ y ∈ I, ∑ x ∈ I, A k (σ x) (σ y) * c k x * c k y * z x * z y = ∑ y ∈ I, ∑ x ∈ U, (A k x (σ y) * ∑ i ∈ I with σ i = x, c k i * z i) * c k y * z y
  refine sum_congr rfl fun j _ => ?_
  --> j : ℕ × ℕ;  x✝ : j ∈ I
  --> ⊢ ∑ x ∈ I, A k (σ x) (σ j) * c k x * c k j * z x * z j = ∑ x ∈ U, (A k x (σ j) * ∑ i ∈ I with σ i = x, c k i * z i) * c k j * z j
  rw [← sum_mul, ← sum_mul, ← sum_mul, fiber_dot hσ, sum_mul _ _ (c k j)]
  --> ⊢ (∑ i ∈ I, A k (σ i) (σ j) * c k i * c k j * z i) * z j = (∑ i ∈ I, A k (σ i) (σ j) * (c k i * z i) * c k j) * z j
  exact congrArg (· * _) (sum_congr rfl fun i _ => by ring)

theorem baz_lift (hσ : ∀ i ∈ I, σ i ∈ U) {W R : ℕ × ℕ → ℕ × ℕ → ℕ × ℕ → ℝ} {T : ℕ × ℕ → ℕ × ℕ → ℝ}
    {ok : ℕ × ℕ → ℕ × ℕ → Prop} {η ε ρ τ : ℝ} (hε : 0 ≤ ε)
    (h1 : ∀ k ∈ Λ, ∀ w : ℕ × ℕ → ℝ, ((∀ i ∈ I, c k i = 0) → w = 0) → ∃ y : ℕ × ℕ → ℝ, (∀ u, ¬ok k u → y u = 0) ∧
      QQ U (W k) w ≤ 2 * ∑ u ∈ U, y u * w u - QQ U (R k) y - η * ∑ u ∈ U, y u ^ 2)
    (h2 : ∀ k ∈ Λ, ∀ l ∈ Λ, ∀ u ∈ U, ok l u → |∑ i ∈ I with σ i = u, c k i * c l i - if k = l then 1 else 0| ≤ ε)
    (h3 : ∀ i ∈ I, ∑ k ∈ Λ, |c k i| ≤ 5) (h4 : ∀ k ∈ Λ, ∀ u ∈ U, ∀ v ∈ U, |R k u v| ≤ ρ)
    (h5 : ∀ i ∈ I, ∀ j ∈ I, |T i j - ∑ k ∈ Λ, R k (σ i) (σ j) * (c k i * c k j)| ≤ τ)
    (h6 : 25 * τ * I.card ^ 2 + (Λ.card * U.card) ^ 2 * ρ * ε * (2 + Λ.card * ε) ≤ η) (z : ℕ × ℕ → ℝ) :
    ∃ x : ℕ × ℕ → ℝ, QQ I (fun i j => ∑ k ∈ Λ, W k (σ i) (σ j) * (c k i * c k j)) z ≤ 2 * ∑ i ∈ I, x i * z i - QQ I T x := by
  choose! y y0 hy using fun k hk => h1 k hk (fun u => ∑ i ∈ I with σ i = u, c k i * z i) fun h =>
    funext fun u => sum_eq_zero fun i hi => by rw [h i (mem_filter.1 hi).1, zero_mul]
  --> y : ℕ × ℕ → ℕ × ℕ → ℝ;  y0 : ∀ k ∈ Λ, ∀ (u : ℕ × ℕ), ¬ok k u → y k u = 0
  --> hy : ∀ k ∈ Λ, (QQ U (W k) fun u => ∑ i ∈ I with σ i = u, c k i * z i) ≤ 2 * ∑ u ∈ U, y k u * ∑ i ∈ I with σ i = u, c k i * z i - QQ U (R k) (y k) - η * ∑ u ∈ U, y k u ^ 2
  obtain ⟨Y, Y0, Y2, hY⟩ : ∃ Y, 0 ≤ Y ∧ Y ^ 2 = ∑ k ∈ Λ, ∑ u ∈ U, y k u ^ 2 ∧ ∀ k ∈ Λ, ∀ u ∈ U, |y k u| ≤ Y :=
    ⟨_, sqrt_nonneg _, sq_sqrt (by positivity), fun k hk u hu => abs_le_sqrt
      ((single_le_sum (f := fun u => y k u ^ 2) (fun _ _ => sq_nonneg _) hu).trans
        (single_le_sum (f := fun k => ∑ u ∈ U, y k u ^ 2) (fun _ _ => by positivity) hk))⟩
  obtain ⟨x, hx⟩ : ∃ x : ℕ × ℕ → ℝ, ∀ i, x i = ∑ k ∈ Λ, c k i * y k (σ i) := ⟨_, fun _ => rfl⟩
  refine ⟨x, ?_⟩
  --> ⊢ QQ I (fun i j => ∑ k ∈ Λ, W k (σ i) (σ j) * (c k i * c k j)) z ≤ 2 * ∑ i ∈ I, x i * z i - QQ I T x
  have bx (i) (hi : i ∈ I) : |x i| ≤ 5 * Y := by
    rw [hx]
    --> ⊢ |∑ k ∈ Λ, c k i * y k (σ i)| ≤ 5 * Y
    refine (abs_sum_le_sum_abs _ _).trans (le_trans ?_ (mul_le_mul_of_nonneg_right (h3 i hi) Y0))
    --> ⊢ ∑ i_1 ∈ Λ, |c i_1 i * y i_1 (σ i)| ≤ (∑ k ∈ Λ, |c k i|) * Y
    rw [sum_mul]
    --> ⊢ ∑ i_1 ∈ Λ, |c i_1 i * y i_1 (σ i)| ≤ ∑ i_1 ∈ Λ, |c i_1 i| * Y
    exact sum_le_sum fun k hk => abs_mul_le_of le_rfl (hY k hk _ (hσ i hi))
  have be (k) (hk : k ∈ Λ) (u) (hu : u ∈ U) : |∑ i ∈ I with σ i = u, c k i * x i - y k u| ≤ Λ.card * (ε * Y) := by
    have : ∑ i ∈ I with σ i = u, c k i * x i - y k u =
        ∑ l ∈ Λ, (∑ i ∈ I with σ i = u, c k i * c l i - if k = l then 1 else 0) * y l u := by
      simp only [sub_mul, sum_sub_distrib, ite_mul, one_mul, zero_mul, sum_ite_eq, if_pos hk, sum_mul, hx, mul_sum]
      --> ⊢ ∑ x ∈ I with σ x = u, ∑ i ∈ Λ, c k x * (c i x * y i (σ x)) - y k u = ∑ x ∈ Λ, ∑ i ∈ I with σ i = u, c k i * c x i * y x u - y k u
      rw [sum_comm (s := Λ)]
      --> ⊢ … = ∑ y_1 ∈ I with σ y_1 = u, ∑ x ∈ Λ, c k y_1 * c x y_1 * y x u - y k u
      congr 1
      --> ⊢ ∑ x ∈ I with σ x = u, ∑ i ∈ Λ, c k x * (c i x * y i (σ x)) = ∑ y_1 ∈ I with σ y_1 = u, ∑ x ∈ Λ, c k y_1 * c x y_1 * y x u
      exact sum_congr rfl fun i hi => by simp only [(mem_filter.1 hi).2, mul_assoc]
    rw [this]
    --> ⊢ |∑ l ∈ Λ, (∑ i ∈ I with σ i = u, c k i * c l i - if k = l then 1 else 0) * y l u| ≤ ↑(#Λ) * (ε * Y)
    refine abs_sum_card fun l hl => ?_
    --> l : ℕ × ℕ;  hl : l ∈ Λ
    --> ⊢ |(∑ i ∈ I with σ i = u, c k i * c l i - if k = l then 1 else 0) * y l u| ≤ ε * Y
    by_cases o : ok l u
    --> o : ok l u
    · exact abs_mul_le_of (h2 k hk l hl u hu o) (hY l hl u hu)
    --> o : ¬ok l u
    · rw [y0 l hl u o, mul_zero, abs_zero]; /-> ⊢ 0 ≤ ε * Y -/ positivity
  have e1 : ∑ i ∈ I, x i * z i = ∑ k ∈ Λ, ∑ u ∈ U, y k u * ∑ i ∈ I with σ i = u, c k i * z i := by
    simp only [fiber_dot hσ, hx, sum_mul]
    --> ⊢ ∑ x ∈ I, ∑ i ∈ Λ, c i x * y i (σ x) * z x = ∑ x ∈ Λ, ∑ i ∈ I, y x (σ i) * (c x i * z i)
    rw [sum_comm]
    --> ⊢ ∑ y_1 ∈ Λ, ∑ x ∈ I, c y_1 x * y y_1 (σ x) * z x = ∑ x ∈ Λ, ∑ i ∈ I, y x (σ i) * (c x i * z i)
    exact sum_congr rfl fun _ _ => sum_congr rfl fun _ _ => by ring
  have e2 : |QQ I T x - QQ I (fun i j => ∑ k ∈ Λ, R k (σ i) (σ j) * (c k i * c k j)) x| ≤
      I.card * (I.card * (τ * (5 * Y * (5 * Y)))) := by
    simp only [QQ, ← sum_sub_distrib, ← sub_mul]
    --> ⊢ |∑ x_1 ∈ I, ∑ x_2 ∈ I, (T x_1 x_2 - ∑ k ∈ Λ, R k (σ x_1) (σ x_2) * (c k x_1 * c k x_2)) * (x x_1 * x x_2)| ≤ …
    exact abs_sum_card fun i hi => abs_sum_card fun j hj => abs_mul_le_of (h5 i hi j hj) (abs_mul_le_of (bx i hi) (bx j hj))
  have pm {a b p q E : ℝ} (h : |a - p| ≤ E) (g : |b - q| ≤ E) (hp : |p| ≤ Y) (hq : |q| ≤ Y) :
      |a * b - p * q| ≤ E * Y + Y * E + E * E := by
    rw [show a * b - p * q = (a - p) * q + p * (b - q) + (a - p) * (b - q) by ring]
    --> ⊢ |(a - p) * q + p * (b - q) + (a - p) * (b - q)| ≤ E * Y + Y * E + E * E
    exact (abs_add_three _ _ _).trans (add_le_add_three (abs_mul_le_of h hq) (abs_mul_le_of hp g) (abs_mul_le_of h g))
  have e3 := abs_sum_card fun k (hk : k ∈ Λ) => abs_sum_card fun u (hu : u ∈ U) => abs_sum_card fun v (hv : v ∈ U) =>
    abs_mul_le_of (h4 k hk u hu v hv) (pm (be k hk u hu) (be k hk v hv) (hY k hk u hu) (hY k hk v hv))
  --> e3 : |∑ i ∈ Λ, ∑ i_1 ∈ U, ∑ i_2 ∈ U, R i i_1 i_2 * ((∑ i_3 ∈ I with σ i_3 = i_1, c i i_3 * x i_3) * ∑ i_3 ∈ I with σ i_3 = i_2, c i i_3 * x i_3 - y i i_1 * y i i_2)| ≤ ↑(#Λ) * (↑(#U) * (↑(#U) * (ρ * (↑(#Λ) * (ε * Y) * Y + Y * (↑(#Λ) * (ε * Y)) + ↑(#Λ) * (ε * Y) * (↑(#Λ) * (ε * Y))))))
  simp only [mul_sub, sum_sub_distrib] at e3
  --> e3 : |∑ x_1 ∈ Λ, ∑ x_2 ∈ U, ∑ x_3 ∈ U, R x_1 x_2 x_3 * ((∑ i ∈ I with σ i = x_2, c x_1 i * x i) * ∑ i ∈ I with σ i = x_3, c x_1 i * x i) - ∑ x ∈ Λ, ∑ x_1 ∈ U, ∑ x_2 ∈ U, R x x_1 x_2 * (y x x_1 * y x x_2)| ≤ …
  have e4 := sum_le_sum hy
  --> e4 : (∑ i ∈ Λ, QQ U (W i) fun u => ∑ i_1 ∈ I with σ i_1 = u, c i i_1 * z i_1) ≤ ∑ i ∈ Λ, (2 * ∑ u ∈ U, y i u * ∑ i_1 ∈ I with σ i_1 = u, c i i_1 * z i_1 - QQ U (R i) (y i) - η * ∑ u ∈ U, y i u ^ 2)
  rw [sum_sub_distrib, sum_sub_distrib, ← mul_sum, ← mul_sum, ← e1, ← Y2] at e4
  --> e4 : … ≤ 2 * ∑ i ∈ I, x i * z i - ∑ x ∈ Λ, QQ U (R x) (y x) - η * Y ^ 2
  rw [QQ_lift hσ] at e2 ⊢
  --> e2 : |QQ I T x - ∑ k ∈ Λ, QQ U (R k) fun u => ∑ i ∈ I with σ i = u, c k i * x i| ≤ …
  --> ⊢ (∑ k ∈ Λ, QQ U (W k) fun u => ∑ i ∈ I with σ i = u, c k i * z i) ≤ 2 * ∑ i ∈ I, x i * z i - QQ I T x
  have := mul_le_mul_of_nonneg_right h6 (sq_nonneg Y)
  --> this : (25 * τ * ↑(#I) ^ 2 + (↑(#Λ) * ↑(#U)) ^ 2 * ρ * ε * (2 + ↑(#Λ) * ε)) * Y ^ 2 ≤ η * Y ^ 2
  simp only [QQ] at e2 e4 ⊢
  --> e2 : |∑ i ∈ I, ∑ j ∈ I, T i j * (x i * x j) - ∑ k ∈ Λ, ∑ x_1 ∈ U, ∑ x_2 ∈ U, R k x_1 x_2 * ((∑ i ∈ I with σ i = x_1, c k i * x i) * ∑ i ∈ I with σ i = x_2, c k i * x i)| ≤ …
  --> e4 : ∑ i ∈ Λ, ∑ x ∈ U, ∑ x_1 ∈ U, W i x x_1 * ((∑ i_1 ∈ I with σ i_1 = x, c i i_1 * z i_1) * ∑ i_1 ∈ I with σ i_1 = x_1, c i i_1 * z i_1) ≤ 2 * ∑ i ∈ I, x i * z i - ∑ x ∈ Λ, ∑ i ∈ U, ∑ j ∈ U, R x i j * (y x i * y x j) - η * Y ^ 2
  --> ⊢ ∑ k ∈ Λ, ∑ x ∈ U, ∑ x_1 ∈ U, W k x x_1 * ((∑ i ∈ I with σ i = x, c k i * z i) * ∑ i ∈ I with σ i = x_1, c k i * z i) ≤ 2 * ∑ i ∈ I, x i * z i - ∑ i ∈ I, ∑ j ∈ I, T i j * (x i * x j)
  linarith [(abs_le.1 e2).2, (abs_le.1 e3).2]
end

theorem baz_block {U : Finset (ℕ × ℕ)} {par pos : ℕ × ℕ → ℕ} {n : ℕ → ℕ} {e : ℕ → ℕ → ℕ × ℕ} {W R : ℕ × ℕ → ℕ × ℕ → ℝ}
    {X A P : ℕ → ℕ → ℕ → ℝ} {η : ℝ}
    (h1 : ∀ b < 2, ∀ i < n b, e b i ∈ U ∧ par (e b i) = b ∧ pos (e b i) = i)
    (h2 : ∀ u ∈ U, par u < 2 → pos u < n (par u) ∧ e (par u) (pos u) = u)
    (h3 : ∀ u v, ¬(par u = par v ∧ par u < 2) → W u v = 0 ∧ R u v = 0)
    (hA : ∀ b, ∀ i < n b, ∀ j < n b, A b i j = (R (e b i) (e b j) + R (e b j) (e b i)) / 2 + if i = j then η else 0)
    (hP : ∀ b, ∀ i < n b, ∀ j ≤ i, P b i j = ∑ k ∈ range (n b), X b i k * ∑ l ∈ range (n b), X b j l * A b k l)
    (h4 : ∀ b < 2, psd (n b) fun i j => 2 * X b i j - P b (max i j) (min i j) - W (e b i) (e b j)) (w : ℕ × ℕ → ℝ) :
    ∃ y : ℕ × ℕ → ℝ, (∀ u, ¬par u < 2 → y u = 0) ∧ QQ U W w ≤ 2 * ∑ u ∈ U, y u * w u - QQ U R y - η * ∑ u ∈ U, y u ^ 2 := by
  have re (F : ℕ × ℕ → ℝ) (b : ℕ) (hb : b < 2) : ∑ u ∈ U, (if par u = b then F u else 0) = ∑ i ∈ range (n b), F (e b i) := by
    rw [← sum_filter]
    --> ⊢ ∑ a ∈ U with par a = b, F a = ∑ i ∈ range (n b), F (e b i)
    refine sum_nbij' pos (e b) ?_ ?_ ?_ ?_ ?_ <;> simp only [mem_filter, mem_range]
    --> ⊢ ∀ (a : ℕ × ℕ), a ∈ U ∧ par a = b → pos a < n b
    · rintro u ⟨hu, rfl⟩; /-> u : ℕ × ℕ;  hu : u ∈ U;  hb : par u < 2  ⊢ pos u < n (par u) -/ exact (h2 u hu hb).1
    --> ⊢ ∀ a < n b, e b a ∈ U ∧ par (e b a) = b
    · exact fun i hi => ⟨(h1 b hb i hi).1, (h1 b hb i hi).2.1⟩
    --> ⊢ ∀ (a : ℕ × ℕ), a ∈ U ∧ par a = b → e b (pos a) = a
    · rintro u ⟨hu, rfl⟩; /-> u : ℕ × ℕ;  hu : u ∈ U;  hb : par u < 2  ⊢ e (par u) (pos u) = u -/ exact (h2 u hu hb).2
    --> ⊢ ∀ a < n b, pos (e b a) = a
    · exact fun i hi => (h1 b hb i hi).2.2
    --> ⊢ ∀ (a : ℕ × ℕ), a ∈ U ∧ par a = b → F a = F (e b (pos a))
    · rintro u ⟨hu, rfl⟩; /-> u : ℕ × ℕ;  hu : u ∈ U;  hb : par u < 2  ⊢ F u = F (e (par u) (pos u)) -/ rw [(h2 u hu hb).2]
  have r1 (F : ℕ × ℕ → ℝ) (h : ∀ u, ¬par u < 2 → F u = 0) : ∑ u ∈ U, F u = ∑ b ∈ range 2, ∑ i ∈ range (n b), F (e b i) := by
    rw [← sum_congr rfl fun b hb => re F b (mem_range.1 hb), sum_comm]
    --> ⊢ ∑ u ∈ U, F u = ∑ y ∈ U, ∑ x ∈ range 2, if par y = x then F y else 0
    refine sum_congr rfl fun u _ => ?_
    --> u : ℕ × ℕ;  x✝ : u ∈ U  ⊢ F u = ∑ x ∈ range 2, if par u = x then F u else 0
    rw [sum_ite_eq]
    --> ⊢ F u = if par u ∈ range 2 then F u else 0
    split_ifs with g
    --> g : par u ∈ range 2  ⊢ F u = F u
    exacts [rfl, h u (mt mem_range.2 g)]
  have r2 (M : ℕ × ℕ → ℕ × ℕ → ℝ) (h : ∀ u v, ¬(par u = par v ∧ par u < 2) → M u v = 0) (x : ℕ × ℕ → ℝ) :
      QQ U M x = ∑ b ∈ range 2, quad (n b) (fun i j => M (e b i) (e b j)) fun i => x (e b i) := by
    rw [QQ, r1 _ fun u hu => sum_eq_zero fun v _ => by rw [h u v fun g => hu g.2, zero_mul]]
    --> ⊢ ∑ b ∈ range 2, ∑ i ∈ range (n b), ∑ x_1 ∈ U, M (e b i) x_1 * (x (e b i) * x x_1) = …
    refine sum_congr rfl fun b hb => sum_congr rfl fun i hi => ?_
    --> b : ℕ;  hb : b ∈ range 2;  i : ℕ;  hi : i ∈ range (n b)
    --> ⊢ … = ∑ j ∈ range (n b), (fun i => x (e b i)) i * (fun i j => M (e b i) (e b j)) i j * (fun i => x (e b i)) j
    rw [mem_range] at hb hi
    --> hb : b < 2;  hi : i < n b
    rw [← re (fun v => x (e b i) * M (e b i) v * x v) b hb]
    --> ⊢ … = ∑ u ∈ U, if par u = b then x (e b i) * M (e b i) u * x u else 0
    refine sum_congr rfl fun v _ => ?_
    --> v : ℕ × ℕ;  x✝ : v ∈ U
    --> ⊢ M (e b i) v * (x (e b i) * x v) = if par v = b then x (e b i) * M (e b i) v * x v else 0
    split_ifs with g
    --> g : par v = b  ⊢ M (e b i) v * (x (e b i) * x v) = x (e b i) * M (e b i) v * x v
    · ring
    --> g : ¬par v = b  ⊢ M (e b i) v * (x (e b i) * x v) = 0
    · rw [h _ v fun k => g (k.1.symm.trans (h1 b hb i hi).2.1), zero_mul]
  obtain ⟨y, y0, y1⟩ : ∃ y : ℕ × ℕ → ℝ, (∀ u, ¬par u < 2 → y u = 0) ∧
      ∀ b < 2, ∀ k < n b, y (e b k) = ∑ i ∈ range (n b), w (e b i) * X b i k :=
    ⟨fun u => if par u < 2 then ∑ i ∈ range (n (par u)), w (e (par u) i) * X (par u) i (pos u) else 0, fun u h => if_neg h,
      fun b hb k hk => by simp only [(h1 b hb k hk).2, if_pos hb]⟩
  refine ⟨y, y0, ?_⟩
  --> ⊢ QQ U W w ≤ 2 * ∑ u ∈ U, y u * w u - QQ U R y - η * ∑ u ∈ U, y u ^ 2
  rw [r2 W fun u v h => (h3 u v h).1, r2 R fun u v h => (h3 u v h).2, r1 _ fun u h => by rw [y0 u h, zero_mul],
    r1 (fun u => y u ^ 2) fun u h => by simp [y0 u h], mul_sum, mul_sum, ← sum_sub_distrib, ← sum_sub_distrib]
  --> ⊢ (∑ b ∈ range 2, quad (n b) (fun i j => W (e b i) (e b j)) fun i => w (e b i)) ≤ ∑ x ∈ range 2, ((2 * ∑ i ∈ range (n x), y (e x i) * w (e x i) - quad (n x) (fun i j => R (e x i) (e x j)) fun i => y (e x i)) - η * ∑ i ∈ range (n x), y (e x i) ^ 2)
  refine sum_le_sum fun b hb => ?_
  --> b : ℕ;  hb : b ∈ range 2
  --> ⊢ (quad (n b) (fun i j => W (e b i) (e b j)) fun i => w (e b i)) ≤ (2 * ∑ i ∈ range (n b), y (e b i) * w (e b i) - quad (n b) (fun i j => R (e b i) (e b j)) fun i => y (e b i)) - η * ∑ i ∈ range (n b), y (e b i) ^ 2
  rw [mem_range] at hb
  --> hb : b < 2
  have p : 0 ≤ quad _ _ _ := h4 b hb fun i => w (e b i)
  --> p : 0 ≤ quad (n b) (fun i j => 2 * X b i j - P b (max i j) (min i j) - W (e b i) (e b j)) fun i => w (e b i)
  rw [quad_sub, quad_sub, quad_mul] at p
  --> p : 0 ≤ ((2 * quad (n b) (X b) fun i => w (e b i)) - quad (n b) (fun i j => P b (max i j) (min i j)) fun i => w (e b i)) - quad (n b) (fun i j => W (e b i) (e b j)) fun i => w (e b i)
  have a1 : ∑ k ∈ range (n b), y (e b k) * w (e b k) = quad (n b) (X b) fun i => w (e b i) := by
    rw [quad, sum_comm]
    --> ⊢ … = ∑ y ∈ range (n b), ∑ x ∈ range (n b), w (e b x) * X b x y * w (e b y)
    exact sum_congr rfl fun k hk => by rw [y1 b hb k (mem_range.1 hk), sum_mul]
  have a2 : (quad (n b) (A b) fun k => y (e b k)) = quad (n b) (fun i j => P b (max i j) (min i j)) fun i => w (e b i) := by
    refine Eq.trans (sum_congr rfl fun k hk => sum_congr rfl fun l hl => by
      --> k : ℕ;  hk : k ∈ range (n b);  l : ℕ;  hl : l ∈ range (n b)
      --> ⊢ (fun k => y (e b k)) k * A b k l * (fun k => y (e b k)) l = (fun i => ∑ a ∈ range (n b), w (e b a) * X b a i) k * A b k l * (fun i => ∑ a ∈ range (n b), w (e b a) * X b a i) l
      beta_reduce; /-> ⊢ y (e b k) * A b k l * y (e b l) = (∑ a ∈ range (n b), w (e b a) * X b a k) * A b k l * ∑ a ∈ range (n b), w (e b a) * X b a l -/ rw [y1 b hb k (mem_range.1 hk), y1 b hb l (mem_range.1 hl)])
      ((quad_conj (n := n b) (A := A b) (range (n b)) (X b) fun i => w (e b i)).trans ?_)
    --> ⊢ ∑ a ∈ range (n b), ∑ b_1 ∈ range (n b), (w (e b a) * ∑ i ∈ range (n b), ∑ j ∈ range (n b), X b a i * A b i j * X b b_1 j) * w (e b b_1) = …
    refine sum_congr rfl fun i hi => sum_congr rfl fun j hj => ?_
    --> i : ℕ;  hi : i ∈ range (n b);  j : ℕ;  hj : j ∈ range (n b)
    --> ⊢ (w (e b i) * ∑ i_1 ∈ range (n b), ∑ j_1 ∈ range (n b), X b i i_1 * A b i_1 j_1 * X b j j_1) * w (e b j) = (fun i => w (e b i)) i * … i j * (fun i => w (e b i)) j
    beta_reduce
    --> ⊢ … = w (e b i) * P b (max i j) (min i j) * w (e b j)
    rw [hP b _ (max_lt (mem_range.1 hi) (mem_range.1 hj)) _ min_le_max, ← sum_swap3]
    --> ⊢ … = (w (e b i) * ∑ i_1 ∈ range (n b), ∑ j_1 ∈ range (n b), X b (max i j) i_1 * A b i_1 j_1 * X b (min i j) j_1) * w (e b j)
    rcases le_total j i with g | g
    --> g : j ≤ i
    · rw [max_eq_left g, min_eq_right g]
    --> g : i ≤ j
    rw [max_eq_right g, min_eq_left g, sum_comm]
    --> ⊢ (w (e b i) * ∑ y ∈ range (n b), ∑ x ∈ range (n b), X b i x * A b x y * X b j y) * w (e b j) = (w (e b i) * ∑ i_1 ∈ range (n b), ∑ j_1 ∈ range (n b), X b j i_1 * A b i_1 j_1 * X b i j_1) * w (e b j)
    congr 2
    --> ⊢ ∑ y ∈ range (n b), ∑ x ∈ range (n b), X b i x * A b x y * X b j y = ∑ i_1 ∈ range (n b), ∑ j_1 ∈ range (n b), X b j i_1 * A b i_1 j_1 * X b i j_1
    refine sum_congr rfl fun k hk => sum_congr rfl fun l hl => ?_
    --> k : ℕ;  hk : k ∈ range (n b);  l : ℕ;  hl : l ∈ range (n b)
    --> ⊢ X b i l * A b l k * X b j k = X b j k * A b k l * X b i l
    rw [mem_range] at hk hl
    --> hk : k < n b;  hl : l < n b
    rw [hA b k hk l hl, hA b l hl k hk]
    --> ⊢ X b i l * ((R (e b l) (e b k) + R (e b k) (e b l)) / 2 + if l = k then η else 0) * X b j k = X b j k * ((R (e b k) (e b l) + R (e b l) (e b k)) / 2 + if k = l then η else 0) * X b i l
    simp only [eq_comm (a := l)]; /-> ⊢ X b i l * (… + if k = l then η else 0) * X b j k = … -/ ring
  have a3 : (quad (n b) (A b) fun k => y (e b k)) =
      (quad (n b) (fun i j => R (e b i) (e b j)) fun i => y (e b i)) + η * ∑ i ∈ range (n b), y (e b i) ^ 2 := by
    trans quad (n b) (fun i j => (R (e b i) (e b j) + R (e b j) (e b i)) / 2 + if i = j then η else 0) fun k => y (e b k)
    --> ⊢ … = quad (n b) (fun i j => (R (e b i) (e b j) + R (e b j) (e b i)) / 2 + if i = j then η else 0) fun k => y (e b k)
    · exact sum_congr rfl fun k hk => sum_congr rfl fun l hl => by rw [hA b k (mem_range.1 hk) l (mem_range.1 hl)]
    --> ⊢ (quad (n b) (fun i j => (R (e b i) (e b j) + R (e b j) (e b i)) / 2 + if i = j then η else 0) fun k => y (e b k)) = …
    rw [quad_add, quad_diagonal, mul_sum]
    --> ⊢ (quad (n b) (fun i j => …) fun k => y (e b k)) + ∑ i ∈ range (n b), η * y (e b i) ^ 2 = … + ∑ i ∈ range (n b), η * y (e b i) ^ 2
    congr 1
    --> ⊢ … = quad (n b) (fun i j => R (e b i) (e b j)) fun i => y (e b i)
    simp only [div_eq_inv_mul, quad_mul, quad_add]
    --> ⊢ 2⁻¹ * ((quad (n b) (fun i j => R (e b i) (e b j)) fun k => y (e b k)) + quad (n b) (fun i j => R (e b j) (e b i)) fun k => y (e b k)) = quad (n b) (fun i j => R (e b i) (e b j)) fun k => y (e b k)
    have : (quad (n b) (fun i j => R (e b j) (e b i)) fun i => y (e b i)) = quad (n b) (fun i j => R (e b i) (e b j)) fun i => y (e b i) := by
      rw [quad, sum_comm]; /-> ⊢ ∑ y_1 ∈ range (n b), ∑ x ∈ range (n b), y (e b x) * R (e b y_1) (e b x) * y (e b y_1) = … -/ exact sum_congr rfl fun k _ => sum_congr rfl fun l _ => by ring
    linarith
  linarith

def HasInt (f : Config 2 → ℝ) (v : ℝ) : Prop := Integrable f ∧ ∫ y, f y = v

theorem HasInt.sum {ι : Type} (s : Finset ι) (c : ι → ℝ) {f : ι → Config 2 → ℝ} {v : ι → ℝ} (h : ∀ i ∈ s, HasInt (f i) (v i)) :
    HasInt (fun y => ∑ i ∈ s, c i * f i y) (∑ i ∈ s, c i * v i) := …  -- left out, as it's much like another proof

theorem HasInt.congr {f g : Config 2 → ℝ} {v w : ℝ} (h : HasInt f v) (e : ∀ y, f y = g y) (k : v = w) : HasInt g w :=
  funext e ▸ k ▸ h

theorem baz_int {I : Finset (ℕ × ℕ)} {K V u : Config 2 → ℝ} {Φ : ℕ × ℕ → Config 2 → ℝ} {T : ℕ × ℕ → ℕ × ℕ → ℝ}
    (hV : Weight V) (hu : Test u) (hΦ : ∀ i, Rapid (Φ i)) (h : ∀ᵐ y, 0 ≤ V y ∧ 1 ≤ K y * V y)
    (hT : ∀ i ∈ I, ∀ j ∈ I, HasInt (fun y => K y * (Φ i y * Φ j y)) (T i j)) (x : ℕ × ℕ → ℝ) :
    2 * ∑ i ∈ I, x i * (∫ y, Φ i y * u y) - QQ I T x ≤ ∫ y, V y * u y ^ 2 := by
  have a : HasInt (fun y => (∑ i ∈ I, x i * Φ i y) * u y) _ := (HasInt.sum I x (f := fun i y => Φ i y * u y)
    fun i _ => ⟨((hΦ i).mul_slow hu.slow).integrable, rfl⟩).congr (fun y => by simp only [sum_mul, mul_assoc]) rfl
  --> a : HasInt (fun y => (∑ i ∈ I, x i * Φ i y) * u y) (∑ i ∈ I, x i * ∫ (y : Config 2), (fun y => Φ i y * u y) y)
  have b : HasInt (fun y => K y * (∑ i ∈ I, x i * Φ i y) ^ 2) (QQ I T x) :=
    (HasInt.sum I x fun i hi => HasInt.sum I x (hT i hi)).congr
      (fun y => by rw [sq, sum_mul_sum]; simp only [mul_sum]; /-> y : Config 2  ⊢ ∑ x_1 ∈ I, ∑ i ∈ I, x x_1 * (x i * (K y * (Φ x_1 y * Φ i y))) = ∑ x_1 ∈ I, ∑ i ∈ I, K y * (x x_1 * Φ x_1 y * (x i * Φ i y)) -/ exact sum_congr rfl fun _ _ => sum_congr rfl fun _ _ => by ring)
      (by simp only [mul_sum]; /-> ⊢ ∑ x_1 ∈ I, ∑ i ∈ I, x x_1 * (x i * T x_1 i) = QQ I T x -/ exact sum_congr rfl fun _ _ => sum_congr rfl fun _ _ => by ring)
  rw [← a.2, ← b.2, ← integral_const_mul, ← integral_sub (a.1.const_mul _) b.1]
  --> ⊢ ∫ (a : Config 2), 2 * ((∑ i ∈ I, x i * Φ i a) * u a) - K a * (∑ i ∈ I, x i * Φ i a) ^ 2 ≤ ∫ (y : Config 2), V y * u y ^ 2
  refine integral_mono_ae ((a.1.const_mul _).sub b.1) (by fun_prop) (h.mono fun y ⟨h0, h1⟩ => ?_)
  --> y : Config 2;  x✝ : 0 ≤ V y ∧ 1 ≤ K y * V y;  h0 : 0 ≤ V y;  h1 : 1 ≤ K y * V y
  --> ⊢ (fun a => …) y ≤ (fun y => V y * u y ^ 2) y
  beta_reduce
  --> ⊢ 2 * ((∑ i ∈ I, x i * Φ i y) * u y) - K y * (∑ i ∈ I, x i * Φ i y) ^ 2 ≤ V y * u y ^ 2
  generalize ∑ i ∈ I, x i * Φ i y = g
  --> g : ℝ  ⊢ 2 * (g * u y) - K y * g ^ 2 ≤ V y * u y ^ 2
  refine le_of_mul_le_mul_left ?_ (h0.lt_of_ne fun e => by rw [← e] at h1; /-> h1 : 1 ≤ K y * 0;  e : 0 = V y  ⊢ False -/ linarith)
  --> ⊢ V y * (2 * (g * u y) - K y * g ^ 2) ≤ V y * (V y * u y ^ 2)
  nlinarith [sq_nonneg (V y * u y - g), mul_nonneg (sub_nonneg.2 h1) (sq_nonneg g)]

theorem moment1 {p : ℝ} (hp : 0 < p) (n : ℕ) : Integrable (fun x : ℝ => x ^ n * exp (-p * x ^ 2)) ∧
    ∫ x : ℝ, x ^ n * exp (-p * x ^ 2) = (1 / √p) ^ (n + 1) * qm_overlap 1 0 n 0 0 0 := by
  constructor
  --> ⊢ Integrable (fun x => x ^ n * rexp (-p * x ^ 2)) volume
  · simpa using integrable_rpow_mul_exp_neg_mul_sq hp (s := n) (by linarith [n.cast_nonneg (α := ℝ)])
  --> ⊢ ∫ (x : ℝ), x ^ n * rexp (-p * x ^ 2) = (1 / √p) ^ (n + 1) * qm_overlap 1 0 n 0 0 0
  have h := Gaussian.line_overlap (a := 1) (A := 0) (i := n) (b := 0) (B := 0) (j := 0) (by norm_num)
  --> h : ∫ (x : ℝ), Gaussian.line 1 0 n x * Gaussian.line 0 0 0 x = qm_overlap 1 0 n 0 0 0
  have s := sqrt_pos.2 hp
  --> s : 0 < √p
  have := Measure.integral_comp_mul_left (fun x => Gaussian.line 1 0 n x * Gaussian.line 0 0 0 x) √p
  --> this : ∫ (x : ℝ), Gaussian.line 1 0 n (√p * x) * Gaussian.line 0 0 0 (√p * x) = |(√p)⁻¹| • ∫ (y : ℝ), Gaussian.line 1 0 n y * Gaussian.line 0 0 0 y
  rw [h, abs_of_pos (by positivity), smul_eq_mul] at this
  --> this : ∫ (x : ℝ), Gaussian.line 1 0 n (√p * x) * Gaussian.line 0 0 0 (√p * x) = (√p)⁻¹ * qm_overlap 1 0 n 0 0 0
  rw [pow_succ, mul_assoc, one_div, ← this, ← integral_const_mul]
  --> ⊢ … = ∫ (a : ℝ), (√p)⁻¹ ^ n * (Gaussian.line 1 0 n (√p * a) * Gaussian.line 0 0 0 (√p * a))
  congr 1; ext x
  --> x : ℝ
  --> ⊢ x ^ n * rexp (-p * x ^ 2) = (√p)⁻¹ ^ n * (Gaussian.line 1 0 n (√p * x) * Gaussian.line 0 0 0 (√p * x))
  simp [Gaussian.line, mul_pow, hp.le]; /-> ⊢ x ^ n * rexp (-(p * x ^ 2)) = (√p ^ n)⁻¹ * (√p ^ n * x ^ n * rexp (-(p * x ^ 2))) -/ field_simp

theorem moment2 {p q a : ℝ} (hp : 0 < p) (hq : 0 < q) (ha : 0 ≤ a) (m n : ℕ) (A : ℝ) :
    ∫ x : ℝ, ∫ y : ℝ, exp (-a * (x - y) ^ 2) * (Gaussian.line p A m x * Gaussian.line q A n y) =
      (1 / √(p + a * q / (q + a))) ^ (m + 1) * (1 / √(q + a)) ^ (n + 1) * ∑ i ∈ range (n + 1),
        n.choose i * qm_overlap 1 0 (n - i) 0 0 0 * qm_overlap 1 0 (m + i) 0 0 0 *
          (a * (1 / √(p + a * q / (q + a))) * (1 / √(q + a))) ^ i := by
  have hQ : 0 < q + a := by positivity
  have hP : 0 < p + a * q / (q + a) := by positivity
  have inner (x : ℝ) : ∫ y : ℝ, exp (-a * (x + A - y) ^ 2) * (Gaussian.line p A m (x + A) * Gaussian.line q A n y) =
      ∑ i ∈ range (n + 1), (n.choose i * (a / (q + a)) ^ i * (x ^ (m + i) * exp (-(p + a * q / (q + a)) * x ^ 2))) *
        ∫ y : ℝ, y ^ (n - i) * exp (-(q + a) * y ^ 2) := by
    simp only [← integral_const_mul]
    --> ⊢ … = ∑ x_1 ∈ range (n + 1), ∫ (a_1 : ℝ), ↑(n.choose x_1) * (a / (q + a)) ^ x_1 * (x ^ (m + x_1) * …) * (a_1 ^ (n - x_1) * rexp (-(q + a) * a_1 ^ 2))
    rw [← integral_finsetSum _ fun i _ => (moment1 hQ _).1.const_mul _, ← integral_add_right_eq_self _ (a / (q + a) * x + A)]
    --> ⊢ ∫ (x_1 : ℝ), rexp (-a * (x + A - (x_1 + (a / (q + a) * x + A))) ^ 2) * (Gaussian.line p A m (x + A) * Gaussian.line q A n (x_1 + (a / (q + a) * x + A))) ∂volume = ∫ (a_1 : ℝ), ∑ i ∈ range (n + 1), ↑(n.choose i) * (a / (q + a)) ^ i * (x ^ (m + i) * …) * (a_1 ^ (n - i) * rexp (-(q + a) * a_1 ^ 2))
    congr 1; ext y
    --> y : ℝ
    --> ⊢ rexp (-a * (x + A - (y + (a / (q + a) * x + A))) ^ 2) * (Gaussian.line p A m (x + A) * Gaussian.line q A n (y + (a / (q + a) * x + A))) = ∑ i ∈ range (n + 1), … * (y ^ (n - i) * rexp (-(q + a) * y ^ 2))
    simp only [Gaussian.line, add_sub_cancel_right, show y + (a / (q + a) * x + A) - A = a / (q + a) * x + y by ring]
    --> ⊢ … * (x ^ m * rexp (-p * x ^ 2) * ((a / (q + a) * x + y) ^ n * rexp (-q * (a / (q + a) * x + y) ^ 2))) = …
    have e : exp (-a * (x + A - (y + (a / (q + a) * x + A))) ^ 2) * exp (-p * x ^ 2) * exp (-q * (a / (q + a) * x + y) ^ 2) =
        exp (-(p + a * q / (q + a)) * x ^ 2) * exp (-(q + a) * y ^ 2) := by
      simp only [← exp_add]; congr 1; field_simp; /-> ⊢ -(a * ((x + A) * (q + a) - (y * (q + a) + (a * x + A * (q + a)))) ^ 2) + -(x ^ 2 * (q + a) ^ 2 * p) + -(q * (a * x + y * (q + a)) ^ 2) = (q + a) * (-(x ^ 2 * ((q + a) * p + a * q)) + -(y ^ 2 * (q + a) ^ 2)) -/ ring
    rw [add_pow _ y n, sum_mul, mul_sum, mul_sum]
    --> ⊢ ∑ i ∈ range (n + 1), … * (x ^ m * rexp (-p * x ^ 2) * ((a / (q + a) * x) ^ i * y ^ (n - i) * ↑(n.choose i) * …)) = …
    refine sum_congr rfl fun i _ => ?_
    --> i : ℕ;  x✝ : i ∈ range (n + 1)
    --> ⊢ rexp (-a * (x + A - (y + (a / (q + a) * x + A))) ^ 2) * (x ^ m * rexp (-p * x ^ 2) * ((a / (q + a) * x) ^ i * y ^ (n - i) * ↑(n.choose i) * rexp (-q * (a / (q + a) * x + y) ^ 2))) = ↑(n.choose i) * (a / (q + a)) ^ i * (x ^ (m + i) * rexp (-(p + a * q / (q + a)) * x ^ 2)) * (y ^ (n - i) * rexp (-(q + a) * y ^ 2))
    rw [mul_pow]
    --> ⊢ … * (x ^ m * rexp (-p * x ^ 2) * ((a / (q + a)) ^ i * x ^ i * y ^ (n - i) * ↑(n.choose i) * …)) = …
    linear_combination (n.choose i * (a / (q + a)) ^ i * x ^ (m + i) * y ^ (n - i)) * e
  rw [← integral_add_right_eq_self _ A]
  --> ⊢ ∫ (x : ℝ), ∫ (y : ℝ), rexp (-a * (x + A - y) ^ 2) * (Gaussian.line p A m (x + A) * Gaussian.line q A n y) ∂volume = …
  simp only [inner]
  --> ⊢ ∫ (x : ℝ), ∑ i ∈ range (n + 1), ↑(n.choose i) * (a / (q + a)) ^ i * (x ^ (m + i) * rexp (-(p + a * q / (q + a)) * x ^ 2)) * ∫ (y : ℝ), y ^ (n - i) * rexp (-(q + a) * y ^ 2) ∂volume = …
  rw [integral_finsetSum _ fun i _ => ((moment1 hP _).1.const_mul _).mul_const _, mul_sum]
  --> ⊢ ∑ i ∈ range (n + 1), ∫ (a_1 : ℝ), ↑(n.choose i) * (a / (q + a)) ^ i * (a_1 ^ (m + i) * rexp (-(p + a * q / (q + a)) * a_1 ^ 2)) * … = ∑ i ∈ range (n + 1), … * (… * …)
  refine sum_congr rfl fun i hi => ?_
  --> i : ℕ;  hi : i ∈ range (n + 1)
  --> ⊢ ∫ (a_1 : ℝ), ↑(n.choose i) * (a / (q + a)) ^ i * (a_1 ^ (m + i) * rexp (-(p + a * q / (q + a)) * a_1 ^ 2)) * ∫ (y : ℝ), y ^ (n - i) * rexp (-(q + a) * y ^ 2) = (1 / √(p + a * q / (q + a))) ^ (m + 1) * (1 / √(q + a)) ^ (n + 1) * (↑(n.choose i) * qm_overlap 1 0 (n - i) 0 0 0 * qm_overlap 1 0 (m + i) 0 0 0 * (a * (1 / √(p + a * q / (q + a))) * (1 / √(q + a))) ^ i)
  rw [integral_mul_const, integral_const_mul, (moment1 hP _).2, (moment1 hQ _).2,
    show a / (q + a) = a * (1 / √(q + a)) ^ 2 by rw [div_pow, sq_sqrt hQ.le]; /-> ⊢ a / (q + a) = a * (1 ^ 2 / (q + a)) -/ ring]
  --> ⊢ ↑(n.choose i) * (a * (1 / √(q + a)) ^ 2) ^ i * ((1 / √(p + a * q / (q + a))) ^ (m + i + 1) * qm_overlap 1 0 (m + i) 0 0 0) * ((1 / √(q + a)) ^ (n - i + 1) * qm_overlap 1 0 (n - i) 0 0 0) = …
  obtain ⟨k, rfl⟩ := Nat.exists_eq_add_of_le (mem_range_succ_iff.1 hi)
  --> k : ℕ
  --> inner : ∀ (x : ℝ), ∫ (y : ℝ), rexp (-a * (x + A - y) ^ 2) * (Gaussian.line p A m (x + A) * Gaussian.line q A (i + k) y) = ∑ i_1 ∈ range (i + k + 1), ↑((i + k).choose i_1) * (a / (q + a)) ^ i_1 * (x ^ (m + i_1) * …) * ∫ (y : ℝ), y ^ (i + k - i_1) * rexp (-(q + a) * y ^ 2)
  --> hi : i ∈ range (i + k + 1)
  --> ⊢ ↑((i + k).choose i) * (a * (1 / √(q + a)) ^ 2) ^ i * … * ((1 / √(q + a)) ^ (i + k - i + 1) * qm_overlap 1 0 (i + k - i) 0 0 0) = … * (1 / √(q + a)) ^ (i + k + 1) * (↑((i + k).choose i) * qm_overlap 1 0 (i + k - i) 0 0 0 * qm_overlap 1 0 (m + i) 0 0 0 * …)
  rw [Nat.add_sub_cancel_left]
  --> ⊢ … * ((1 / √(q + a)) ^ (k + 1) * qm_overlap 1 0 k 0 0 0) = … * (↑((i + k).choose i) * qm_overlap 1 0 k 0 0 0 * qm_overlap 1 0 (m + i) 0 0 0 * …)
  generalize 1 / √(q + a) = u
  --> u : ℝ
  --> ⊢ ↑((i + k).choose i) * (a * u ^ 2) ^ i * … * (u ^ (k + 1) * qm_overlap 1 0 k 0 0 0) = … * u ^ (i + k + 1) * (… * (a * (1 / √(p + a * q / (q + a))) * u) ^ i)
  generalize 1 / √(p + a * q / (q + a)) = s
  --> s : ℝ
  --> ⊢ … * (s ^ (m + i + 1) * qm_overlap 1 0 (m + i) 0 0 0) * … = s ^ (m + 1) * u ^ (i + k + 1) * (… * (a * s * u) ^ i)
  ring

theorem moment6 {p q a : ℝ} (hp : 0 < p) (hq : 0 < q) (ha : 0 ≤ a) (m n : ℕ → ℕ) (A : Space) :
    HasInt (fun y => exp (-a * ‖y 0 - y 1‖ ^ 2) * (gto p A (fun k => m k) (y 0) * gto q A (fun k => n k) (y 1)))
      (nest n (fun k i => (n k).choose i * qm_overlap 1 0 (n k - i) 0 0 0 * qm_overlap 1 0 (m k + i) 0 0 0) fun i =>
        (1 / √(p + a * q / (q + a))) ^ (m 0 + m 1 + m 2 + 3) * (1 / √(q + a)) ^ (n 0 + n 1 + n 2 + 3) *
          (a * (1 / √(p + a * q / (q + a))) * (1 / √(q + a))) ^ i) := by
  have i : Integrable fun y : Config 2 => exp (-a * ‖y 0 - y 1‖ ^ 2) * (gto p A (fun k => m k) (y 0) * gto q A (fun k => n k) (y 1)) :=
    (((rapid_gto hp).pair (rapid_gto hq)).slow_mul (.of_bounded (by fun_prop) 1 fun x => by
      --> x : Config 2  ⊢ |rexp (-a * ‖x 0 - x 1‖ ^ 2)| ≤ 1
      rw [abs_exp]; exact gauss_le_one ha _)).integrable
  refine ⟨i, ?_⟩
  --> ⊢ ∫ (y : Config 2), … y = nest n … …
  rw [(integral_two_particles i).1, nest_pow]
  --> ⊢ ∫ (y : Space) (z : Space), rexp (-a * ‖![y, z] 0 - ![y, z] 1‖ ^ 2) * (gto p A (fun k => m ↑k) (![y, z] 0) * gto q A (fun k => n ↑k) (![y, z] 1)) = … * ∏ k, ∑ i ∈ range (n ↑k + 1), ↑((n ↑k).choose i) * qm_overlap 1 0 (n ↑k - i) 0 0 0 * qm_overlap 1 0 (m ↑k + i) 0 0 0 * …
  simp only [Matrix.cons_val_zero, Matrix.cons_val_one, gto_eq_prod, exp_norm_sq, ← prod_mul_distrib, PiLp.sub_apply]
  --> ⊢ ∫ (y : Space) (z : Space), ∏ x, rexp (-a * (y.ofLp x - z.ofLp x) ^ 2) * (Gaussian.line p (A.ofLp x) (m ↑x) (y.ofLp x) * Gaussian.line q (A.ofLp x) (n ↑x) (z.ofLp x)) = …
  have (x : Space) := integral_prod_coord fun k y => exp (-a * (x k - y) ^ 2) *
    (Gaussian.line p (A k) (m k) (x k) * Gaussian.line q (A k) (n k) y)
  --> this : ∀ (x : Space), ∫ (x_1 : Space), ∏ k, rexp (-a * (x.ofLp k - x_1.ofLp k) ^ 2) * (Gaussian.line p (A.ofLp k) (m ↑k) (x.ofLp k) * Gaussian.line q (A.ofLp k) (n ↑k) (x_1.ofLp k)) = ∏ k, ∫ (x_1 : ℝ), rexp (-a * (x.ofLp k - x_1) ^ 2) * (Gaussian.line p (A.ofLp k) (m ↑k) (x.ofLp k) * Gaussian.line q (A.ofLp k) (n ↑k) x_1)
  simp only [this]
  --> ⊢ ∫ (y : Space), ∏ x, ∫ (x_1 : ℝ), rexp (-a * (y.ofLp x - x_1) ^ 2) * (… * Gaussian.line q (A.ofLp x) (n ↑x) x_1) = …
  rw [integral_prod_coord fun k x => ∫ y, exp (-a * (x - y) ^ 2) * (Gaussian.line p (A k) (m k) x * Gaussian.line q (A k) (n k) y)]
  --> ⊢ ∏ k, ∫ (x : ℝ) (y : ℝ), rexp (-a * (x - y) ^ 2) * (Gaussian.line p (A.ofLp k) (m ↑k) x * Gaussian.line q (A.ofLp k) (n ↑k) y) = …
  simp only [moment2 hp hq ha]
  rw [prod_mul_distrib]
  congr 1
  --> ⊢ ∏ x, (1 / √(p + a * q / (q + a))) ^ (m ↑x + 1) * (1 / √(q + a)) ^ (n ↑x + 1) = …
  generalize 1 / √(q + a) = u
  --> u : ℝ  ⊢ ∏ x, … * u ^ (n ↑x + 1) = … * u ^ (n 0 + n 1 + n 2 + 3)
  generalize 1 / √(p + a * q / (q + a)) = s
  --> s : ℝ  ⊢ ∏ x, s ^ (m ↑x + 1) * u ^ (n ↑x + 1) = s ^ (m 0 + m 1 + m 2 + 3) * u ^ (n 0 + n 1 + n 2 + 3)
  simp only [Fin.prod_univ_three, Fin.val_zero, Fin.val_one, Fin.val_two]; /-> ⊢ s ^ (m 0 + 1) * u ^ (n 0 + 1) * (s ^ (m 1 + 1) * u ^ (n 1 + 1)) * (s ^ (m 2 + 1) * u ^ (n 2 + 1)) = … -/ ring

theorem nest_expand (L : ℕ → ℕ) (X : ℕ → ℕ → ℝ) (F : ℕ → ℝ) {N : ℕ} (h : L 0 + L 1 + L 2 < N) :
    nest L X F = ∑ i ∈ range N, F i * nest L X fun n => if n = i then 1 else 0 := by
  have (c : ℝ) (G : ℕ → ℝ) : c * nest L X G = nest L X fun n => c * G n := by simp only [nest, mul_sum, mul_left_comm c]
  simp only [this, ← nest_sum]
  --> ⊢ nest L X F = nest L X fun n => ∑ j ∈ range N, F j * if n = j then 1 else 0
  refine sum_congr rfl fun i hi => congrArg _ (sum_congr rfl fun j hj => congrArg _ (sum_congr rfl fun k hk => ?_))
  --> i : ℕ;  hi : i ∈ range (L 0 + 1);  j : ℕ;  hj : j ∈ range (L 1 + 1);  k : ℕ;  hk : k ∈ range (L 2 + 1)
  --> ⊢ X 2 k * F (i + j + k) = X 2 k * (fun n => ∑ j ∈ range N, F j * if n = j then 1 else 0) (i + j + k)
  rw [mem_range] at hi hj hk
  --> hi : i < L 0 + 1;  hj : j < L 1 + 1;  hk : k < L 2 + 1
  simp [show i + j + k < N by omega]

theorem regroup (E T E' T' J : Finset ℕ) (a b c d : ℕ → ℝ) (P w : ℕ → ℕ → ℕ → ℝ) :
    ∑ e ∈ E, a e * ∑ f ∈ E', c f * ∑ t ∈ T, b t * ∑ s ∈ T', d s * ∑ i ∈ J, P i e f * w i t s =
      ∑ i ∈ J, (∑ e ∈ E, a e * ∑ f ∈ E', c f * P i e f) * ∑ t ∈ T, b t * ∑ s ∈ T', d s * w i t s := by
  induction J using Finset.induction_on with
  --> ⊢ ∑ e ∈ E, a e * ∑ f ∈ E', c f * ∑ t ∈ T, b t * ∑ s ∈ T', d s * ∑ i ∈ ∅, P i e f * w i t s = ∑ i ∈ ∅, …
  | empty => simp
  | insert i J h ih =>
    --> i : ℕ;  h : i ∉ J
    --> ih : ∑ e ∈ E, a e * ∑ f ∈ E', c f * ∑ t ∈ T, b t * ∑ s ∈ T', d s * ∑ i ∈ J, P i e f * w i t s = ∑ i ∈ J, (∑ e ∈ E, a e * ∑ f ∈ E', c f * P i e f) * ∑ t ∈ T, b t * ∑ s ∈ T', d s * w i t s
    --> ⊢ ∑ e ∈ E, a e * ∑ f ∈ E', c f * ∑ t ∈ T, b t * ∑ s ∈ T', d s * ∑ i ∈ insert i J, P i e f * w i t s = ∑ i ∈ insert i J, …
    simp only [sum_insert h, mul_add, sum_add_distrib, ih, add_left_inj, sum_mul, mul_assoc]
    --> ⊢ ∑ x ∈ E, a x * ∑ x_1 ∈ E', c x_1 * ∑ x_2 ∈ T, b x_2 * ∑ x_3 ∈ T', d x_3 * (P i x x_1 * w i x_2 x_3) = ∑ x ∈ E, a x * ∑ x_1 ∈ E', c x_1 * (P i x x_1 * …)
    refine sum_congr rfl fun e _ => congrArg _ (sum_congr rfl fun f _ => congrArg _ ?_)
    --> e : ℕ;  x✝¹ : e ∈ E;  f : ℕ;  x✝ : f ∈ E'
    --> ⊢ ∑ x ∈ T, b x * ∑ x_1 ∈ T', d x_1 * (P i e f * w i x x_1) = P i e f * ∑ t ∈ T, b t * ∑ s ∈ T', d s * w i t s
    simp only [mul_sum, mul_left_comm (P i e f)]

theorem recouple {R A B ρ ε : ℕ → ℝ} {r : ℕ → ℕ → ℝ} (h : ∀ t < 9, |R t| ≤ ρ t)
    (g : ∀ t < 9, |A t - ∑ k ∈ range 9, r t k * B k| ≤ ε t) :
    |∑ t ∈ range 9, R t * A t - ∑ k ∈ range 9, (∑ t ∈ range 9, r t k * R t) * B k| ≤ ∑ t ∈ range 9, ρ t * ε t := by
  simp only [sum_mul]
  --> ⊢ |∑ t ∈ range 9, R t * A t - ∑ x ∈ range 9, ∑ i ∈ range 9, r i x * R i * B x| ≤ ∑ t ∈ range 9, ρ t * ε t
  rw [sum_comm, ← sum_sub_distrib]
  --> ⊢ |∑ x ∈ range 9, (R x * A x - ∑ x_1 ∈ range 9, r x x_1 * R x * B x_1)| ≤ ∑ t ∈ range 9, ρ t * ε t
  refine (abs_sum_le_sum_abs _ _).trans (sum_le_sum fun t ht => le_trans (le_of_eq ?_)
    (abs_mul_le_of (h t (mem_range.1 ht)) (g t (mem_range.1 ht))))
  --> t : ℕ;  ht : t ∈ range 9
  --> ⊢ |R t * A t - ∑ x ∈ range 9, r t x * R t * B x| = |R t * (A t - ∑ k ∈ range 9, r t k * B k)|
  simp only [mul_sub, mul_sum, mul_left_comm (R t), mul_assoc]

theorem pk_blocks {X : Type} (b : X → ℕ) (n : ℕ → ℕ) (F : ℕ → X → ℕ → ℝ) :
    PosKernel fun u v => if b u = b v ∧ b u < 2 then ∑ k ∈ range (n (b u)), F (b u) u k * F (b u) v k else 0 := by
  refine (PosKernel.sum (s := range 2) fun β _ => PosKernel.sum (s := range (n β)) fun k _ =>
    posKernel_rank_one fun u => if b u = β then F β u k else 0).congr fun u v => ?_
  --> u v : X
  --> ⊢ (∑ a ∈ range 2, ∑ a_1 ∈ range (n a), (if b u = a then F a u a_1 else 0) * if b v = a then F a v a_1 else 0) = …
  simp only [ite_mul, zero_mul, sum_ite_irrel, sum_const_zero, sum_ite_eq, mem_range]
  --> ⊢ (if b u < 2 then ∑ x ∈ range (n (b u)), F (b u) u x * if b v = b u then F (b u) v x else 0 else 0) = …
  by_cases h : b u = b v
  --> h : b u = b v
  · simp [h]
  --> h : ¬b u = b v
  · simp [h, Ne.symm h]

end S
end
end

-- Module Pqg
section
noncomputable section
namespace S
open Real Finset QM Numerics
open SpinOrbitals (δ)

def s4 (n : ℕ) (F : ℕ → ℕ → ℕ → ℕ → ℝ) : ℝ := ∑ p ∈ range n, ∑ q ∈ range n, ∑ r ∈ range n, ∑ s ∈ range n, F p q r s
def PK (Z : ℕ → ℕ → ℕ → ℕ → ℝ) : Prop := PosKernel fun u v : ℕ × ℕ => Z u.1 u.2 v.1 v.2

theorem s4_23 (n : ℕ) (F : ℕ → ℕ → ℕ → ℕ → ℝ) : s4 n F = s4 n fun p q r s => F p r q s :=
  sum_congr rfl fun _ _ => sum_comm
theorem s4_34 (n : ℕ) (F : ℕ → ℕ → ℕ → ℕ → ℝ) : s4 n F = s4 n fun p q r s => F p q s r :=
  sum_congr rfl fun _ _ => sum_congr rfl fun _ _ => sum_comm

theorem pk_inner {X : Type} (u : X → Fock) : PosKernel fun x y => inner ℝ (u x) (u y) :=
  ⟨fun _ _ => real_inner_comm _ _, fun n c x => by
    refine (real_inner_self_nonneg (x := ∑ i, c i • u (x i))).trans_eq ?_
    rw [sum_inner]
    refine sum_congr rfl fun i _ => ?_
    rw [inner_sum]
    exact sum_congr rfl fun j _ => by rw [real_inner_smul_left, real_inner_smul_right]; ring⟩

theorem dsum (n : ℕ) (F : ℕ → ℕ → ℕ → ℕ → ℝ) :
    (s4 n fun p q r s => δ p r * F p q r s) = ∑ p ∈ range n, ∑ r ∈ range n, ∑ q ∈ range n, F q p q r ∧
    (s4 n fun p q r s => δ q s * F p q r s) = ∑ p ∈ range n, ∑ r ∈ range n, ∑ q ∈ range n, F p q r q ∧
    (s4 n fun p q r s => δ p s * F p q r s) = ∑ p ∈ range n, ∑ r ∈ range n, ∑ q ∈ range n, F q p r q ∧
    (s4 n fun p q r s => δ q r * F p q r s) = ∑ p ∈ range n, ∑ r ∈ range n, ∑ q ∈ range n, F p q q r := by
  refine ⟨Eq.trans ?_ sum_comm_cycle.symm, sum_congr rfl fun p hp => Eq.trans ?_ sum_comm,
    Eq.trans ?_ sum_comm_cycle.symm, sum_congr rfl fun p hp => Eq.trans ?_ sum_comm⟩ <;>
  refine sum_congr rfl fun q hq => ?_ <;> simp [δ, mem_range.1 hq]

section
variable {cnt : ℕ → ℕ} (m : SpinOrbitals (· % 2) cnt)
def gam (p r : ℕ) : ℝ := ∑ σ ∈ range 2, m.γ (2 * p + σ) (2 * r + σ)
def Gam (p q r s : ℕ) : ℝ := ∑ σ ∈ range 2, ∑ τ ∈ range 2, m.Γ (2 * p + σ) (2 * q + τ) (2 * r + σ) (2 * s + τ)

theorem d00 (p q : ℕ) : δ (2 * p) (2 * q) = δ p q := by simp [δ]
theorem d11 (p q : ℕ) : δ (2 * p + 1) (2 * q + 1) = δ p q := by simp [δ]
theorem d01 (p q : ℕ) : δ (2 * p) (2 * q + 1) = 0 := if_neg (by omega)
theorem d10 (p q : ℕ) : δ (2 * p + 1) (2 * q) = 0 := if_neg (by omega)

theorem Gam_swap (p q r s : ℕ) :
    Gam m p q s r = -∑ σ ∈ range 2, ∑ τ ∈ range 2, m.Γ (2 * p + σ) (2 * q + τ) (2 * r + τ) (2 * s + σ) := by
  simp only [Gam, ← sum_neg_distrib]
  --> ⊢ ∑ σ ∈ range 2, ∑ τ ∈ range 2, m.Γ (2 * p + σ) (2 * q + τ) (2 * s + σ) (2 * r + τ) = ∑ x ∈ range 2, ∑ x_1 ∈ range 2, -m.Γ (2 * p + x) (2 * q + x_1) (2 * r + x_1) (2 * s + x)
  exact sum_congr rfl fun _ _ => sum_congr rfl fun _ _ => m.Γ_swap_right ..

def ex0 (u : ℕ × ℕ) : Fock := m.c (2 * u.2) (m.a (2 * u.1) m.Ψ) + m.c (2 * u.2 + 1) (m.a (2 * u.1 + 1) m.Ψ)

theorem ex0_inner (p q r s : ℕ) : inner ℝ (ex0 m (p, q)) (ex0 m (r, s)) = δ q s * gam m p r + Gam m p s q r := by
  rw [Gam_swap]
  --> ⊢ … = δ q s * gam m p r + -∑ σ ∈ range 2, ∑ τ ∈ range 2, m.Γ (2 * p + σ) (2 * s + τ) (2 * r + τ) (2 * q + σ)
  simp only [ex0, inner_add_left, inner_add_right, m.G, gam, sum_range_succ, sum_range_zero, add_zero, d00, d01, d10, d11]
  ring

theorem Gam_le (p q r s : ℕ) : |Gam m p q r s| ≤ 4 := by
  have h (p : ℕ) (v : Fock) : inner ℝ (m.a p v) (m.a p v) ≤ inner ℝ v v := by
    have := m.inner_c p p v v
    --> this : inner ℝ ((m.c p) v) ((m.c p) v) = δ p p * inner ℝ v v - inner ℝ ((m.a p) v) ((m.a p) v)
    rw [δ, if_pos rfl] at this
    --> this : inner ℝ ((m.c p) v) ((m.c p) v) = 1 * inner ℝ v v - inner ℝ ((m.a p) v) ((m.a p) v)
    linarith [real_inner_self_nonneg (x := m.c p v)]
  have g (p q : ℕ) : ‖m.a q (m.a p m.Ψ)‖ ≤ 1 := by
    have := (h q _).trans ((h p _).trans m.normal.le)
    --> this : inner ℝ ((m.a q) ((m.a p) m.Ψ)) ((m.a q) ((m.a p) m.Ψ)) ≤ 1
    rw [real_inner_self_eq_norm_sq] at this
    --> this : ‖(m.a q) ((m.a p) m.Ψ)‖ ^ 2 ≤ 1
    nlinarith
  have k (p q r s : ℕ) : |m.Γ p q r s| ≤ 1 :=
    (abs_real_inner_le_norm _ _).trans (mul_le_one₀ (g p q) (norm_nonneg _) (g r s))
  exact (abs_sum_le_of fun _ _ => abs_sum_le_of fun _ _ => k ..).trans (by norm_num)

theorem s4_symm (n : ℕ) (W : ℕ → ℕ → ℕ → ℕ → ℝ) : (s4 n fun p q r s => W p q r s * Gam m p q r s) =
    s4 n fun p q r s => (W p q r s + W q p s r) / 2 * Gam m p q r s := by
  have g (p q r s : ℕ) : Gam m q p s r = Gam m p q r s := by
    unfold Gam
    --> ⊢ ∑ σ ∈ range 2, ∑ τ ∈ range 2, m.Γ (2 * q + σ) (2 * p + τ) (2 * s + σ) (2 * r + τ) = ∑ σ ∈ range 2, ∑ τ ∈ range 2, m.Γ (2 * p + σ) (2 * q + τ) (2 * r + σ) (2 * s + τ)
    rw [sum_comm]
    --> ⊢ ∑ y ∈ range 2, ∑ x ∈ range 2, m.Γ (2 * q + x) (2 * p + y) (2 * s + x) (2 * r + y) = …
    exact sum_congr rfl fun _ _ => sum_congr rfl fun _ _ => by rw [m.Γ_swap_left, m.Γ_swap_right, neg_neg]
  have e : (s4 n fun p q r s => W q p s r * Gam m p q r s) = s4 n fun p q r s => W p q r s * Gam m p q r s := by
    rw [s4_34]
    --> ⊢ (s4 n fun p q r s => W q p r s * Gam m p q s r) = s4 n fun p q r s => W p q r s * Gam m p q r s
    unfold s4
    --> ⊢ ∑ p ∈ range n, ∑ q ∈ range n, ∑ r ∈ range n, ∑ s ∈ range n, (fun p q r s => W q p r s * Gam m p q s r) p q r s = ∑ p ∈ range n, ∑ q ∈ range n, ∑ r ∈ range n, ∑ s ∈ range n, (fun p q r s => W p q r s * Gam m p q r s) p q r s
    rw [sum_comm]
    --> ⊢ ∑ y ∈ range n, ∑ x ∈ range n, ∑ r ∈ range n, ∑ s ∈ range n, … x y r s = …
    exact sum_congr rfl fun p _ => sum_congr rfl fun q _ => sum_congr rfl fun r _ => sum_congr rfl fun s _ => congrArg _ (g p q r s)
  simp only [s4, div_mul_eq_mul_div, ← sum_div, add_mul, sum_add_distrib] at e ⊢
  --> e : ∑ x ∈ range n, ∑ x_1 ∈ range n, ∑ x_2 ∈ range n, ∑ x_3 ∈ range n, W x_1 x x_3 x_2 * Gam m x x_1 x_2 x_3 = ∑ x ∈ range n, ∑ x_1 ∈ range n, ∑ x_2 ∈ range n, ∑ x_3 ∈ range n, W x x_1 x_2 x_3 * Gam m x x_1 x_2 x_3
  --> ⊢ ∑ x ∈ range n, ∑ x_1 ∈ range n, ∑ x_2 ∈ range n, ∑ x_3 ∈ range n, W x x_1 x_2 x_3 * Gam m x x_1 x_2 x_3 = (∑ x ∈ range n, ∑ x_1 ∈ range n, ∑ x_2 ∈ range n, ∑ x_3 ∈ range n, W x x_1 x_2 x_3 * Gam m x x_1 x_2 x_3 + ∑ x ∈ range n, ∑ x_1 ∈ range n, ∑ x_2 ∈ range n, ∑ x_3 ∈ range n, W x_1 x x_3 x_2 * Gam m x x_1 x_2 x_3) / 2
  linarith

def pqgK (n : ℕ) (Z : ℕ → ℕ → ℕ → ℕ → ℕ → ℝ) (p r : ℕ) : ℝ :=
  ∑ q ∈ range n, (2 * (Z 0 q p q r + Z 0 p q r q) - Z 0 q p r q - Z 0 p q q r - Z 1 p q r q - 3 * Z 2 p q r q) - 2 * Z 1 n 0 p r
def pqgE (n : ℕ) (Z : ℕ → ℕ → ℕ → ℕ → ℕ → ℝ) : ℝ :=
  ∑ p ∈ range n, ∑ q ∈ range n, (4 * Z 0 p q p q - 2 * Z 0 p q q p) + Z 1 n 0 n 0

theorem pqg (n : ℕ) {Z : ℕ → ℕ → ℕ → ℕ → ℕ → ℝ} (hZ : ∀ t, PK (Z t)) {W : ℕ → ℕ → ℕ → ℕ → ℝ} {ε : ℝ}
    (hW : ∀ p < n, ∀ q < n, ∀ r < n, ∀ s < n,
      |Z 0 p q r s + (Z 1 p r s q - Z 2 p r s q) - 2 * Z 2 p s r q - W p q r s| ≤ ε) :
    ∑ p ∈ range n, ∑ r ∈ range n, pqgK n Z p r * gam m p r - (pqgE n Z + 4 * ε * n ^ 4) ≤
      s4 n fun p q r s => W p q r s * Gam m p q r s := by
  have dual (t : ℕ) {T : ℕ → ℕ → ℕ → ℕ → ℝ} (hT : PK T) : 0 ≤ s4 n fun p q r s => Z t p q r s * T p q r s := by
    simpa only [s4, sum_product, one_mul, mul_one] using
      (PosKernel.mul (hZ t) hT).sum_nonneg (range n ×ˢ range n) (fun _ => 1) fun u => u
  have hQ := dual 0 (T := fun p q r s => 4 * δ p r * δ q s - 2 * δ p s * δ q r - 2 * δ p r * gam m q s -
      2 * δ q s * gam m p r + δ p s * gam m q r + δ q r * gam m p s + Gam m p q r s) (by
    --> ⊢ PK fun p q r s => 4 * δ p r * δ q s - 2 * δ p s * δ q r - 2 * δ p r * gam m q s - 2 * δ q s * gam m p r + δ p s * gam m q r + δ q r * gam m p s + Gam m p q r s
    refine (PosKernel.sum (s := range 2) fun σ _ => PosKernel.sum (s := range 2) fun τ _ =>
      pk_inner fun u : ℕ × ℕ => m.c (2 * u.1 + σ) (m.c (2 * u.2 + τ) m.Ψ)).congr fun ⟨p, q⟩ ⟨r, s⟩ => ?_
    --> x✝¹ x✝ : ℕ × ℕ;  p q r s : ℕ
    --> ⊢ ∑ a ∈ range 2, ∑ a_1 ∈ range 2, inner ℝ ((m.c (2 * (p, q).1 + a)) ((m.c (2 * (p, q).2 + a_1)) m.Ψ)) ((m.c (2 * (r, s).1 + a)) ((m.c (2 * (r, s).2 + a_1)) m.Ψ)) = (fun p q r s => …) (p, q).1 (p, q).2 (r, s).1 (r, s).2
    rw [sum_congr rfl fun _ _ => sum_congr rfl fun _ _ => real_inner_comm _ _]
    --> ⊢ ∑ x ∈ range 2, ∑ x_1 ∈ range 2, inner ℝ ((m.c (2 * (r, s).1 + x)) ((m.c (2 * (r, s).2 + x_1)) m.Ψ)) ((m.c (2 * (p, q).1 + x)) ((m.c (2 * (p, q).2 + x_1)) m.Ψ)) = …
    simp only [m.Q, gam, Gam, sum_range_succ, sum_range_zero, add_zero, d00, d01, d10, d11]
    rw [SpinOrbitals.δ_comm r p, SpinOrbitals.δ_comm s q, SpinOrbitals.δ_comm r q, SpinOrbitals.δ_comm s p]
    ring)
  --> hQ : 0 ≤ s4 n fun p q r s => Z 0 p q r s * (4 * δ p r * δ q s - 2 * δ p s * δ q r - 2 * δ p r * gam m q s - 2 * δ q s * gam m p r + δ p s * gam m q r + δ q r * gam m p s + Gam m p q r s)
  have h1 := dual 2 (T := fun p q r s => 3 * δ q s * gam m p r - 2 * Gam m p s r q - Gam m p s q r) (by
    --> ⊢ PK fun p q r s => 3 * δ q s * gam m p r - 2 * Gam m p s r q - Gam m p s q r
    refine ((((pk_inner fun u : ℕ × ℕ => m.c (2 * u.2) (m.a (2 * u.1 + 1) m.Ψ)).add
      (pk_inner fun u : ℕ × ℕ => m.c (2 * u.2 + 1) (m.a (2 * u.1) m.Ψ))).const_mul zero_le_two).add
      (pk_inner fun u : ℕ × ℕ => m.c (2 * u.2) (m.a (2 * u.1) m.Ψ) - m.c (2 * u.2 + 1) (m.a (2 * u.1 + 1) m.Ψ))).congr
      fun ⟨p, q⟩ ⟨r, s⟩ => ?_
    --> x✝¹ x✝ : ℕ × ℕ;  p q r s : ℕ  ⊢ (long)
    dsimp only
    --> ⊢ 2 * (inner ℝ ((m.c (2 * q)) ((m.a (2 * p + 1)) m.Ψ)) ((m.c (2 * s)) ((m.a (2 * r + 1)) m.Ψ)) + inner ℝ ((m.c (2 * q + 1)) ((m.a (2 * p)) m.Ψ)) ((m.c (2 * s + 1)) ((m.a (2 * r)) m.Ψ))) + inner ℝ ((m.c (2 * q)) ((m.a (2 * p)) m.Ψ) - (m.c (2 * q + 1)) ((m.a (2 * p + 1)) m.Ψ)) ((m.c (2 * s)) ((m.a (2 * r)) m.Ψ) - (m.c (2 * s + 1)) ((m.a (2 * r + 1)) m.Ψ)) = …
    rw [Gam_swap m p s r q]
    --> ⊢ … = … - -∑ σ ∈ range 2, ∑ τ ∈ range 2, m.Γ (2 * p + σ) (2 * s + τ) (2 * r + τ) (2 * q + σ)
    simp only [inner_sub_left, inner_sub_right, m.G, gam, Gam, sum_range_succ, sum_range_zero, add_zero, d00, d01, d10, d11]
    ring)
  --> h1 : 0 ≤ s4 n fun p q r s => Z 2 p q r s * (3 * δ q s * gam m p r - 2 * Gam m p s r q - Gam m p s q r)
  have h0 : 0 ≤ Z 1 n 0 n 0 + 2 * ∑ p ∈ range n, ∑ r ∈ range n, Z 1 n 0 p r * gam m p r +
      s4 n fun p q r s => Z 1 p q r s * (δ q s * gam m p r + Gam m p s q r) := by
    have := ((PosKernel.comp (hZ 1) fun o : Option (ℕ × ℕ) => o.getD (n, 0)).mul
      (pk_inner fun o : Option (ℕ × ℕ) => o.elim m.Ψ (ex0 m))).sum_nonneg (insertNone (range n ×ˢ range n)) (fun _ => 1) fun u => u
    --> this : 0 ≤ ∑ i ∈ insertNone (range n ×ˢ range n), ∑ j ∈ insertNone (range n ×ˢ range n), 1 * (Z 1 (i.getD (n, 0)).1 (i.getD (n, 0)).2 (j.getD (n, 0)).1 (j.getD (n, 0)).2 * inner ℝ (i.elim m.Ψ (ex0 m)) (j.elim m.Ψ (ex0 m))) * 1
    have e (p r : ℕ) : inner ℝ (ex0 m (p, r)) m.Ψ = gam m p r := by
      simp only [ex0, inner_add_left, m.adjoint, gam, sum_range_succ, sum_range_zero, zero_add]; /-> ⊢ inner ℝ ((m.a (2 * p)) m.Ψ) ((m.a (2 * r)) m.Ψ) + inner ℝ ((m.a (2 * p + 1)) m.Ψ) ((m.a (2 * r + 1)) m.Ψ) = m.γ (2 * p + 0) (2 * r + 0) + m.γ (2 * p + 1) (2 * r + 1) -/ rfl
    have e' (p r : ℕ) : inner ℝ m.Ψ (ex0 m (p, r)) = gam m p r := by rw [real_inner_comm, e]
    have sy (p r : ℕ) (x : ℝ) : Z 1 p r n 0 * gam m p r = Z 1 n 0 p r * gam m p r :=
      congrArg (· * _) (PosKernel.symm (hZ 1) (p, r) (n, 0))
    simp only [sum_insertNone, sum_product, one_mul, mul_one, Option.getD_none, Option.getD_some, Option.elim_none,
      Option.elim_some, m.normal, e, e', ex0_inner, sum_add_distrib, sy _ _ 0] at this
    --> this : 0 ≤ Z 1 n 0 n 0 + ∑ x ∈ range n, ∑ x_1 ∈ range n, Z 1 n 0 x x_1 * gam m x x_1 + (∑ x ∈ range n, ∑ x_1 ∈ range n, Z 1 n 0 x x_1 * gam m x x_1 + ∑ x ∈ range n, ∑ x_1 ∈ range n, ∑ x_2 ∈ range n, ∑ x_3 ∈ range n, Z 1 x x_1 x_2 x_3 * (δ x_1 x_3 * gam m x x_2 + Gam m x x_3 x_1 x_2))
    unfold s4; /-> ⊢ 0 ≤ … + ∑ p ∈ range n, ∑ q ∈ range n, ∑ r ∈ range n, ∑ s ∈ range n, (fun p q r s => …) p q r s -/ linarith
  have err : |s4 n fun p q r s => (Z 0 p q r s + (Z 1 p r s q - Z 2 p r s q) - 2 * Z 2 p s r q - W p q r s) * Gam m p q r s| ≤ _ :=
    abs_sum_le_of fun p hp => abs_sum_le_of fun q hq => abs_sum_le_of fun r hr => abs_sum_le_of fun s hs =>
      abs_mul_le_of (hW p hp q hq r hr s hs) (Gam_le m p q r s)
  --> err : |s4 n fun p q r s => (Z 0 p q r s + (Z 1 p r s q - Z 2 p r s q) - 2 * Z 2 p s r q - W p q r s) * Gam m p q r s| ≤ ↑n * (↑n * (↑n * (↑n * (ε * 4))))
  have p1 : (s4 n fun p q r s => (Z 1 p q r s - Z 2 p q r s) * Gam m p s q r) =
      s4 n fun p q r s => (Z 1 p r s q - Z 2 p r s q) * Gam m p q r s := by rw [s4_34, s4_23]
  have p2 : (s4 n fun p q r s => 2 * Z 2 p q r s * Gam m p s r q) =
      s4 n fun p q r s => 2 * Z 2 p s r q * Gam m p q r s := by rw [s4_34, s4_23, s4_34]
  have a1 := (dsum n fun p q r s => 2 * Z 0 p q r s * gam m q s).1
  --> a1 : (s4 n fun p q r s => δ p r * (2 * Z 0 p q r s * gam m q s)) = ∑ p ∈ range n, ∑ r ∈ range n, ∑ q ∈ range n, 2 * Z 0 q p q r * gam m p r
  have a2 := (dsum n fun p q r s => (2 * Z 0 p q r s - Z 1 p q r s - 3 * Z 2 p q r s) * gam m p r).2.1
  --> a2 : (s4 n fun p q r s => δ q s * ((2 * Z 0 p q r s - Z 1 p q r s - 3 * Z 2 p q r s) * gam m p r)) = ∑ p ∈ range n, ∑ r ∈ range n, ∑ q ∈ range n, (2 * Z 0 p q r q - Z 1 p q r q - 3 * Z 2 p q r q) * gam m p r
  have a3 := (dsum n fun p q r s => -Z 0 p q r s * gam m q r).2.2.1
  --> a3 : (s4 n fun p q r s => δ p s * (-Z 0 p q r s * gam m q r)) = ∑ p ∈ range n, ∑ r ∈ range n, ∑ q ∈ range n, -Z 0 q p r q * gam m p r
  have a4 := (dsum n fun p q r s => -Z 0 p q r s * gam m p s).2.2.2
  --> a4 : (s4 n fun p q r s => δ q r * (-Z 0 p q r s * gam m p s)) = ∑ p ∈ range n, ∑ r ∈ range n, ∑ q ∈ range n, -Z 0 p q q r * gam m p r
  have a5 : (s4 n fun p q r s => δ p r * (δ q s * (4 * Z 0 p q r s)) - δ q r * (δ p s * (2 * Z 0 p q r s))) =
      ∑ p ∈ range n, ∑ q ∈ range n, (4 * Z 0 p q p q - 2 * Z 0 p q q p) :=
    sum_congr rfl fun p hp => sum_congr rfl fun q hq => by simp [δ, mem_range.1 hp, mem_range.1 hq]
  have a := (congrArg₂ (· + ·) (congrArg₂ (· + ·) a1 a2) (congrArg₂ (· + ·) a3 a4)).trans
    (c := ∑ p ∈ range n, ∑ r ∈ range n, pqgK n Z p r * gam m p r + 2 * ∑ p ∈ range n, ∑ r ∈ range n, Z 1 n 0 p r * gam m p r) (by
      --> ⊢ ∑ p ∈ range n, ∑ r ∈ range n, ∑ q ∈ range n, 2 * Z 0 q p q r * gam m p r + ∑ p ∈ range n, ∑ r ∈ range n, ∑ q ∈ range n, (2 * Z 0 p q r q - Z 1 p q r q - 3 * Z 2 p q r q) * gam m p r + (∑ p ∈ range n, ∑ r ∈ range n, ∑ q ∈ range n, -Z 0 q p r q * gam m p r + ∑ p ∈ range n, ∑ r ∈ range n, ∑ q ∈ range n, -Z 0 p q q r * gam m p r) = … + 2 * ∑ p ∈ range n, ∑ r ∈ range n, Z 1 n 0 p r * gam m p r
      simp only [mul_sum, ← sum_add_distrib]
      --> ⊢ ∑ x ∈ range n, ∑ x_1 ∈ range n, ∑ x_2 ∈ range n, (2 * Z 0 x_2 x x_2 x_1 * gam m x x_1 + (2 * Z 0 x x_2 x_1 x_2 - Z 1 x x_2 x_1 x_2 - 3 * Z 2 x x_2 x_1 x_2) * gam m x x_1 + (-Z 0 x_2 x x_1 x_2 * gam m x x_1 + -Z 0 x x_2 x_2 x_1 * gam m x x_1)) = ∑ x ∈ range n, ∑ x_1 ∈ range n, (pqgK n Z x x_1 * gam m x x_1 + 2 * (Z 1 n 0 x x_1 * gam m x x_1))
      refine sum_congr rfl fun p _ => sum_congr rfl fun r _ => ?_
      --> p : ℕ;  x✝¹ : p ∈ range n;  r : ℕ;  x✝ : r ∈ range n
      --> ⊢ ∑ x ∈ range n, (2 * Z 0 x p x r * gam m p r + (2 * Z 0 p x r x - Z 1 p x r x - 3 * Z 2 p x r x) * gam m p r + (-Z 0 x p r x * gam m p r + -Z 0 p x x r * gam m p r)) = pqgK n Z p r * gam m p r + 2 * (Z 1 n 0 p r * gam m p r)
      rw [pqgK, sub_mul, mul_assoc, sub_add_cancel, sum_mul]
      --> ⊢ … = ∑ i ∈ range n, (2 * (Z 0 i p i r + Z 0 p i r i) - Z 0 i p r i - Z 0 p i i r - Z 1 p i r i - 3 * Z 2 p i r i) * gam m p r
      exact sum_congr rfl fun q _ => by ring)
  --> a : ((s4 n fun p q r s => δ p r * (2 * Z 0 p q r s * gam m q s)) + s4 n fun p q r s => δ q s * ((2 * Z 0 p q r s - Z 1 p q r s - 3 * Z 2 p q r s) * gam m p r)) + ((s4 n fun p q r s => δ p s * (-Z 0 p q r s * gam m q r)) + s4 n fun p q r s => δ q r * (-Z 0 p q r s * gam m p s)) = ∑ p ∈ range n, ∑ r ∈ range n, pqgK n Z p r * gam m p r + 2 * ∑ p ∈ range n, ∑ r ∈ range n, Z 1 n 0 p r * gam m p r
  have tot := add_le_add (add_le_add (add_le_add hQ h1) (add_le_add p1.le p2.ge)) (add_le_add (add_le_add a.ge a5.le) (abs_le.1 err).2)
  have fin {A B C D E F G H I J K L M N O P Q R S T : ℝ} (h : 0 + 0 + (C + F) + (G + I + K) ≤ A + B + (D + E) + (H + J + L))
      (h0 : 0 ≤ M + N + O) (e : A + B + O + D + E + H = C + F + I + K + P) (g : G = Q + N) (r : R = J + M + L) (_ : S = 0) (_ : T = 0) : Q - R ≤ P := by
    linarith
  refine fin tot h0 ?_ rfl (by rw [pqgE]; ring) rfl rfl
  simp only [s4, ← sum_add_distrib]
  exact sum_congr rfl fun p _ => sum_congr rfl fun q _ => sum_congr rfl fun r _ => sum_congr rfl fun s _ => by ring
end

def rdm (ψ : Config 28 → ℝ) (f g : Space → ℝ) : ℝ := ∑ s ∈ range 2, spinRdm₁ 14 ψ s f g

def pairE (ψ : Config 28 → ℝ) (w : Config 2 → ℝ) : ℝ :=
  ∑ i, ∑ j ∈ Iio i, ((∫ x, w ![x i, x j] * ψ x ^ 2) + ∫ x, w ![x j, x i] * ψ x ^ 2)

def Q2 {ι : Type} (s : Finset ι) (A : ι → ι → ℝ) (x : ι → ℝ) : ℝ := ∑ i ∈ s, ∑ j ∈ s, A i j * (x i * x j)

theorem pair_bound (n : ℕ) {Z : ℕ → ℕ → ℕ → ℕ → ℕ → ℝ} (hZ : ∀ t, PK (Z t)) {W : ℕ → ℕ → ℕ → ℕ → ℝ} {ε : ℝ}
    (hW : ∀ p < n, ∀ q < n, ∀ r < n, ∀ s < n,
      |Z 0 p q r s + (Z 1 p r s q - Z 2 p r s q) - 2 * Z 2 p s r q - W p q r s| ≤ ε)
    {φ : ℕ → Space → ℝ} (hφ : ∀ p, Rapid (φ p)) (hS : psd n fun p q => δ p q - ov (φ p) (φ q))
    {w : Config 2 → ℝ} (hw : Weight w)
    (h : ∀ u, Test u → Q2 (range n ×ˢ range n) (fun a b => (W a.1 a.2 b.1 b.2 + W a.2 a.1 b.2 b.1) / 2)
      (fun a => ∫ y, φ a.1 (y 0) * φ a.2 (y 1) * u y) ≤ ∫ y, w y * u y ^ 2)
    {ψ : Config 28 → ℝ} (hψ : Test ψ) (hP : Pauli 14 ψ) (h1 : ∫ x, ψ x ^ 2 = 1) :
    ∑ p ∈ range n, ∑ r ∈ range n, pqgK n Z p r * rdm ψ (φ p) (φ r) - (pqgE n Z + 4 * ε * n ^ 4) ≤ pairE ψ w := by
  obtain ⟨m, m1, m2⟩ := exists_spinOrbitals (n := n * 2) (· % 2) (f := fun p => φ (p / 2)) (by norm_num) hP hψ.rapid h1
    (fun _ _ => hφ _) (psd_congr (psd_of_blocks (m := 2) (size := fun _ => n) (fun _ _ => hS) (· % 2) (· / 2)
      fun i hi => by omega) fun i _ j _ => by
        --> i : ℕ;  x✝¹ : i < n * 2;  j : ℕ;  x✝ : j < n * 2
        --> ⊢ (if i % 2 = j % 2 then δ (i / 2) (j / 2) - ov (φ (i / 2)) (φ (j / 2)) else 0) = δ i j - δ (i % 2) (j % 2) * ∫ (y : Space), φ (i / 2) y * φ (j / 2) y
        simp only [δ, ov]
        --> ⊢ (if i % 2 = j % 2 then (if i / 2 = j / 2 then 1 else 0) - ∫ (x : Space), φ (i / 2) x * φ (j / 2) x else 0) = (if i = j then 1 else 0) - (if i % 2 = j % 2 then 1 else 0) * ∫ (x : Space), φ (i / 2) x * φ (j / 2) x
        split_ifs <;> first | omega | simp)
  --> m : SpinOrbitals (fun x => x % 2) (spinCount 28 14)
  --> m1 : ∀ p < n * 2, ∀ q < n * 2, p % 2 = q % 2 → m.γ p q = spinRdm₁ 14 ψ (p % 2) (φ (p / 2)) (φ (q / 2))
  --> m2 : ∀ p < n * 2, ∀ q < n * 2, ∀ r < n * 2, ∀ s < n * 2, p % 2 = r % 2 → q % 2 = s % 2 → m.Γ p q r s = spinRdm₂ 14 ψ (p % 2) (q % 2) (φ (p / 2)) (φ (q / 2)) (φ (r / 2)) (φ (s / 2))
  have k (p : ℕ) (hp : p ∈ range n) (σ : ℕ) (hσ : σ ∈ range 2) : 2 * p + σ < n * 2 ∧ (2 * p + σ) % 2 = σ ∧ (2 * p + σ) / 2 = p := by
    rw [mem_range] at hp hσ; /-> hp : p < n;  hσ : σ < 2 -/ omega
  refine le_trans (le_of_eq ?_) ((pqg m n hZ hW).trans ?_)
  --> ⊢ … = ∑ p ∈ range n, ∑ r ∈ range n, pqgK n Z p r * gam m p r - (pqgE n Z + 4 * ε * ↑n ^ 4)
  · congr 1
    --> ⊢ ∑ p ∈ range n, ∑ r ∈ range n, pqgK n Z p r * rdm ψ (φ p) (φ r) = ∑ p ∈ range n, ∑ r ∈ range n, pqgK n Z p r * gam m p r
    refine sum_congr rfl fun p hp => sum_congr rfl fun r hr => congrArg _ (sum_congr rfl fun σ hσ => ?_)
    --> p : ℕ;  hp : p ∈ range n;  r : ℕ;  hr : r ∈ range n;  σ : ℕ;  hσ : σ ∈ range 2
    --> ⊢ spinRdm₁ 14 ψ σ (φ p) (φ r) = m.γ (2 * p + σ) (2 * r + σ)
    obtain ⟨a1, a2, a3⟩ := k p hp σ hσ
    --> a1 : 2 * p + σ < n * 2;  a2 : (2 * p + σ) % 2 = σ;  a3 : (2 * p + σ) / 2 = p
    obtain ⟨b1, b2, b3⟩ := k r hr σ hσ
    --> b1 : 2 * r + σ < n * 2;  b2 : (2 * r + σ) % 2 = σ;  b3 : (2 * r + σ) / 2 = r
    rw [m1 _ a1 _ b1 (a2.trans b2.symm), a2, a3, b3]
  --> ⊢ (s4 n fun p q r s => W p q r s * Gam m p q r s) ≤ pairE ψ w
  rw [s4_symm, pairE, sum_pairs_by_spin 14 fun i j => ∫ x, w ![x i, x j] * ψ x ^ 2]
  --> ⊢ (s4 n fun p q r s => (W p q r s + W q p s r) / 2 * Gam m p q r s) ≤ ∑ s ∈ range 2, ∑ t ∈ range 2, ∑ i with spin 14 i = s, ∑ j with spin 14 j = t ∧ j ≠ i, ∫ (x : Config 28), w ![x i, x j] * ψ x ^ 2
  refine le_trans (le_of_eq ?_) (sum_le_sum fun σ _ => sum_le_sum fun τ _ =>
    lift_pairs (I := range n ×ˢ range n) (f := fun a => φ a.1) (g := fun a => φ a.2) σ τ hP hψ hw (fun _ _ => ⟨hφ _, hφ _⟩)
      fun u hu _ => h u hu)
  --> ⊢ … = ∑ i ∈ range 2, ∑ i_1 ∈ range 2, ∑ a ∈ range n ×ˢ range n, ∑ b ∈ range n ×ˢ range n, (W a.1 a.2 b.1 b.2 + W a.2 a.1 b.2 b.1) / 2 * spinRdm₂ 14 ψ i i_1 (φ a.1) (φ a.2) (φ b.1) (φ b.2)
  simp only [sum_product, s4, Gam, mul_sum, sum_comm (s := range 2) (t := range n)]
  --> ⊢ ∑ x ∈ range n, ∑ x_1 ∈ range n, ∑ x_2 ∈ range n, ∑ s ∈ range n, ∑ x_3 ∈ range 2, ∑ i ∈ range 2, (W x x_1 x_2 s + W x_1 x s x_2) / 2 * m.Γ (2 * x + x_3) (2 * x_1 + i) (2 * x_2 + x_3) (2 * s + i) = ∑ x ∈ range n, ∑ x_1 ∈ range n, ∑ x_2 ∈ range n, ∑ y ∈ range n, ∑ x_3 ∈ range 2, ∑ x_4 ∈ range 2, (W x x_1 x_2 y + W x_1 x y x_2) / 2 * spinRdm₂ 14 ψ x_3 x_4 (φ x) (φ x_1) (φ x_2) (φ y)
  refine sum_congr rfl fun p hp => sum_congr rfl fun q hq => sum_congr rfl fun r hr => sum_congr rfl fun s hs =>
    sum_congr rfl fun σ hσ => sum_congr rfl fun τ hτ => ?_
  --> p : ℕ;  hp : p ∈ range n;  q : ℕ;  hq : q ∈ range n;  r : ℕ;  hr : r ∈ range n;  s : ℕ
  --> hs : s ∈ range n;  σ : ℕ;  hσ : σ ∈ range 2;  τ : ℕ;  hτ : τ ∈ range 2
  --> ⊢ (W p q r s + W q p s r) / 2 * m.Γ (2 * p + σ) (2 * q + τ) (2 * r + σ) (2 * s + τ) = (W p q r s + W q p s r) / 2 * spinRdm₂ 14 ψ σ τ (φ p) (φ q) (φ r) (φ s)
  obtain ⟨a1, a2, a3⟩ := k p hp σ hσ
  --> a1 : 2 * p + σ < n * 2;  a2 : (2 * p + σ) % 2 = σ;  a3 : (2 * p + σ) / 2 = p
  obtain ⟨b1, b2, b3⟩ := k q hq τ hτ
  --> b1 : 2 * q + τ < n * 2;  b2 : (2 * q + τ) % 2 = τ;  b3 : (2 * q + τ) / 2 = q
  obtain ⟨c1, c2, c3⟩ := k r hr σ hσ
  --> c1 : 2 * r + σ < n * 2;  c2 : (2 * r + σ) % 2 = σ;  c3 : (2 * r + σ) / 2 = r
  obtain ⟨d1, d2, d3⟩ := k s hs τ hτ
  --> d1 : 2 * s + τ < n * 2;  d2 : (2 * s + τ) % 2 = τ;  d3 : (2 * s + τ) / 2 = s
  rw [m2 _ a1 _ b1 _ c1 _ d1 (a2.trans c2.symm) (b2.trans d2.symm), a2, a3, b2, b3, c3, d3]

end S
end
end

-- Module Ang
def Ang.Facts : Prop :=
  (((0 : ℝ) ≤ (Numerics.«hEpsO»)) ∧ (∀ «m» : ℕ, «m» < (25 : ℕ) → (((Numerics.«hL» «m») ≤ (4 : ℕ)) ∧ (∀ «t» : ℕ, «t» < (Numerics.«hT» «m») → ((((Numerics.«hP» «m» «t» (0 : ℕ)) + (Numerics.«hP» «m» «t» (1 : ℕ))) + (Numerics.«hP» «m» «t» (2 : ℕ))) = (Numerics.«hL» «m»)))))) ∧
  … (the rest restates the numerics in Lean)
section
noncomputable section
namespace S
open Real Finset QM Numerics

def orb (A : Space) (n : ℕ) (c ζ : ℕ → ℝ) (m : ℕ) (x : Space) : ℝ := ∑ e ∈ range n, c e * sph A (ζ e) m x

theorem trial_orb {n : ℕ} {ζ : ℕ → ℝ} (h : ∀ e < n, 0 < ζ e) (A : Space) (c : ℕ → ℝ) (m : ℕ) : Trial (orb A n c ζ m) :=
  Trial.sum _ fun e he => (trial_sph (h e (mem_range.1 he)) A m).const_mul _

def dens (A : Space) (p : ℝ) (m n : ℕ) (x : Space) : ℝ :=
  ∑ t ∈ range (hT m * hT n), hPCt m n t * gto p A (fun k => hPP m n t k) x

theorem sph_mul (A x : Space) (a b β : ℝ) (m n : ℕ) :
    dens A (a + b - β) m n x = exp (β * ‖x - A‖ ^ 2) * (sph A a m x * sph A b n x) := by
  rw [sph, sph, sum_mul_sum, ← sum_range_div_mod, mul_sum]
  --> ⊢ dens A (a + b - β) m n x = ∑ i ∈ range (hT m * hT n), rexp (β * ‖x - A‖ ^ 2) * (hC m (i / hT n) * gto a A (fun k => hP m (i / hT n) ↑k) x * (hC n (i % hT n) * gto b A (fun k => hP n (i % hT n) ↑k) x))
  refine sum_congr rfl fun t ht => ?_
  --> t : ℕ;  ht : t ∈ range (hT m * hT n)
  --> ⊢ hPCt m n t * gto (a + b - β) A (fun k => hPP m n t ↑k) x = rexp (β * ‖x - A‖ ^ 2) * (hC m (t / hT n) * gto a A (fun k => hP m (t / hT n) ↑k) x * (hC n (t % hT n) * gto b A (fun k => hP n (t % hT n) ↑k) x))
  rw [hPCt, if_pos (mem_range.1 ht)]
  --> ⊢ hPC m n t * … = …
  simp only [gto, hPC, hPP, pow_add, prod_mul_distrib]
  rw [show -(a + b - β) * ‖x - A‖ ^ 2 = β * ‖x - A‖ ^ 2 + -a * ‖x - A‖ ^ 2 + -b * ‖x - A‖ ^ 2 by ring, exp_add, exp_add]
  ring

theorem orb_mul (A x : Space) (N : ℕ) (c d ζ : ℕ → ℝ) (m n : ℕ) : orb A N c ζ m x * orb A N d ζ n x =
    ∑ e ∈ range (N * N), c (e / N) * d (e % N) * (sph A (ζ (e / N)) m x * sph A (ζ (e % N)) n x) := by
  rw [orb, orb, sum_mul_sum, ← sum_range_div_mod]
  --> ⊢ ∑ p ∈ range (N * N), c (p / N) * sph A (ζ (p / N)) m x * (d (p % N) * sph A (ζ (p % N)) n x) = …
  exact sum_congr rfl fun _ _ => by ring

theorem dens_int (F : Ang.Facts) {p q α : ℝ} (hp : 0 < p) (hq : 0 < q) (hα : 0 ≤ α) (A : Space) {a b c d : ℕ}
    (ha : a < 25) (hb : b < 25) (hc : c < 25) (hd : d < 25) :
    HasInt (fun y => exp (-α * ‖y 0 - y 1‖ ^ 2) * (dens A p a c (y 0) * dens A q b d (y 1)))
      (∑ i ∈ range 9, (1 / √(p + α * q / (q + α))) ^ (hL a + hL c + 3) * (1 / √(q + α)) ^ (hL b + hL d + 3) *
          (α * (1 / √(p + α * q / (q + α))) * (1 / √(q + α))) ^ i * hAng a b c d i) := by
  have deg {a c t : ℕ} (ha : a < 25) (hc : c < 25) (ht : t ∈ range (hT a * hT c)) :
      hPP a c t 0 + hPP a c t 1 + hPP a c t 2 = hL a + hL c ∧ hL a + hL c < 9 := by
    rw [mem_range] at ht
    --> ht : t < hT a * hT c
    have h1 := (F.1.2 a ha).2 (t / hT c) (Nat.div_lt_of_lt_mul (by rwa [mul_comm]))
    --> h1 : hP a (t / hT c) 0 + hP a (t / hT c) 1 + hP a (t / hT c) 2 = hL a
    have h2 := (F.1.2 c hc).2 (t % hT c) (Nat.mod_lt _ (Nat.pos_of_lt_mul_left ht))
    --> h2 : hP c (t % hT c) 0 + hP c (t % hT c) 1 + hP c (t % hT c) 2 = hL c
    have := (F.1.2 a ha).1
    --> this : hL a ≤ 4
    have := (F.1.2 c hc).1
    --> this : hL c ≤ 4
    unfold hPP; /-> ⊢ hP a (t / hT c) 0 + hP c (t % hT c) 0 + (hP a (t / hT c) 1 + hP c (t % hT c) 1) + (hP a (t / hT c) 2 + hP c (t % hT c) 2) = hL a + hL c ∧ hL a + hL c < 9 -/ omega
  refine (HasInt.sum (range (hT a * hT c)) (hPCt a c) fun t _ => HasInt.sum (range (hT b * hT d)) (hPCt b d) fun s _ =>
    moment6 hp hq hα (hPP a c t) (hPP b d s) A).congr (fun y => ?_) ?_
  --> y : Config 2
  --> ⊢ ∑ i ∈ range (hT a * hT c), hPCt a c i * ∑ i_1 ∈ range (hT b * hT d), hPCt b d i_1 * (rexp (-α * ‖y 0 - y 1‖ ^ 2) * (gto p A (fun k => hPP a c i ↑k) (y 0) * gto q A (fun k => hPP b d i_1 ↑k) (y 1))) = …
  · rw [dens, dens, sum_mul_sum]
    --> ⊢ … = rexp (-α * ‖y 0 - y 1‖ ^ 2) * ∑ i ∈ range (hT a * hT c), ∑ j ∈ range (hT b * hT d), hPCt a c i * gto p A (fun k => hPP a c i ↑k) (y 0) * (hPCt b d j * gto q A (fun k => hPP b d j ↑k) (y 1))
    simp only [mul_sum]
    --> ⊢ ∑ x ∈ range (hT a * hT c), ∑ i ∈ range (hT b * hT d), hPCt a c x * (hPCt b d i * (rexp (-α * ‖y 0 - y 1‖ ^ 2) * (gto p A (fun k => hPP a c x ↑k) (y 0) * gto q A (fun k => hPP b d i ↑k) (y 1)))) = ∑ x ∈ range (hT a * hT c), ∑ i ∈ range (hT b * hT d), rexp (-α * ‖y 0 - y 1‖ ^ 2) * (hPCt a c x * gto p A (fun k => hPP a c x ↑k) (y 0) * (hPCt b d i * gto q A (fun k => hPP b d i ↑k) (y 1)))
    exact sum_congr rfl fun _ _ => sum_congr rfl fun _ _ => by ring
  generalize 1 / √(q + α) = u
  --> u : ℝ  ⊢ (long)
  generalize 1 / √(p + α * q / (q + α)) = v
  --> v : ℝ  ⊢ (long)
  simp only [hAng, mul_sum]
  rw [← sum_comm_cycle]
  refine sum_congr rfl fun t ht => sum_congr rfl fun s hs => ?_
  --> t : ℕ;  ht : t ∈ range (hT a * hT c);  s : ℕ;  hs : s ∈ range (hT b * hT d)  ⊢ (long)
  obtain ⟨a1, a2⟩ := deg ha hc ht
  --> a1 : hPP a c t 0 + hPP a c t 1 + hPP a c t 2 = hL a + hL c;  a2 : hL a + hL c < 9  ⊢ (long)
  obtain ⟨b1, b2⟩ := deg hb hd hs
  --> b1 : hPP b d s 0 + hPP b d s 1 + hPP b d s 2 = hL b + hL d;  b2 : hL b + hL d < 9  ⊢ (long)
  rw [nest_expand _ _ _ (b1.trans_lt b2), mul_sum, mul_sum, a1, b1]
  refine sum_congr rfl fun i _ => ?_
  --> i : ℕ;  x✝ : i ∈ range 9  ⊢ (long)
  rw [hW3, if_pos ⟨a1.trans_lt a2, b1.trans_lt b2⟩, mul_left_comm (hPCt b d s), mul_left_comm (hPCt a c t)]
  rfl

theorem hPar_comm (L a b : ℕ) : hPar L a b = hPar L b a := by unfold hPar; split_ifs <;> omega

theorem hB_swap (F : Ang.Facts) {L a b c d : ℕ} (hK : L < 9) (ha : a < 25) (hb : b < 25) (hc : c < 25) (hd : d < 25)
    (h : hPar L (hL a) (hL b) = hPar L (hL c) (hL d)) : hB b a d c L = hB a b c d L := by
  have s := F.2.2.2.2.2.2.1 L hK
  --> s : ∀ m < 25, ∀ n < 25, ∀ M < 17, ∀ k < 3, hCGd L n m M k = hSg L (hPar L (hL m) (hL n)) * hCGd L m n M k
  unfold hB
  --> ⊢ ∑ M ∈ range 17, hCG L b a M * hCG L d c M = ∑ M ∈ range 17, hCG L a b M * hCG L c d M
  refine sum_congr rfl fun M hM => ?_
  --> M : ℕ;  hM : M ∈ range 17  ⊢ hCG L b a M * hCG L d c M = hCG L a b M * hCG L c d M
  have e {a b : ℕ} (ha : a < 25) (hb : b < 25) : hCG L b a M = hSg L (hPar L (hL a) (hL b)) * hCG L a b M := by
    have k := s a ha b hb M (mem_range.1 hM)
    --> k : ∀ k < 3, hCGd L b a M k = hSg L (hPar L (hL a) (hL b)) * hCGd L a b M k
    rw [hCG, hCG, k 0 (by omega), k 1 (by omega), k 2 (by omega)]; /-> ⊢ hSg L (hPar L (hL a) (hL b)) * hCGd L a b M 0 + hSg L (hPar L (hL a) (hL b)) * hCGd L a b M 1 + hSg L (hPar L (hL a) (hL b)) * hCGd L a b M 2 = hSg L (hPar L (hL a) (hL b)) * (hCGd L a b M 0 + hCGd L a b M 1 + hCGd L a b M 2) -/ ring
  rw [e ha hb, e hc hd, h, hSg]
  --> ⊢ (if hPar L (hL c) (hL d) = L % 2 then 1 else -1) * hCG L a b M * ((if hPar L (hL c) (hL d) = L % 2 then 1 else -1) * hCG L c d M) = hCG L a b M * hCG L c d M
  split_ifs <;> ring

theorem count_sum {s t : Finset ℕ} {f g : ℕ → ℕ} (hf : ∀ p ∈ s, f p < 25) (hg : ∀ p ∈ t, g p < 25)
    (h : ∀ m < 25, (∑ p ∈ s, if f p = m then 1 else 0 : ℕ) = ∑ p ∈ t, if g p = m then 1 else 0) (G : ℕ → ℝ) :
    ∑ p ∈ s, G (f p) = ∑ p ∈ t, G (g p) := by
  rw [← sum_fiberwise_of_maps_to' (fun p hp => mem_range.2 (hf p hp)), ← sum_fiberwise_of_maps_to' fun p hp => mem_range.2 (hg p hp)]
  --> ⊢ ∑ j ∈ range 25, ∑ i ∈ s with f i = j, G j = ∑ j ∈ range 25, ∑ i ∈ t with g i = j, G j
  exact sum_congr rfl fun m hm => by rw [sum_const, sum_const, card_filter, card_filter, h m (mem_range.1 hm)]

/-- The inverse of a fragment's share of the short-range repulsion. -/
def iot (A : Space) (γ s : ℝ) (x y : Space) : ℝ := 1.000001 * (1 + exp (γ * ‖(1 / 2 : ℝ) • (x + y) - A‖ ^ 2 - s))

def fragV (A : Space) (γ s : ℝ) (y : Config 2) : ℝ := vS ‖y 0 - y 1‖ * (iot A γ s (y 0) (y 1))⁻¹

theorem iot_ge (A : Space) (γ s : ℝ) (x y : Space) : 1 ≤ iot A γ s x y := by
  unfold iot; /-> ⊢ 1 ≤ 1.000001 * (1 + rexp (γ * ‖(1 / 2) • (x + y) - A‖ ^ 2 - s)) -/ linarith [exp_pos (γ * ‖(1 / 2 : ℝ) • (x + y) - A‖ ^ 2 - s)]

theorem slow_fragV (B : Base.Facts) (A : Space) (γ s : ℝ) {N : ℕ} (i j : Fin N) :
    Slow fun x : Config N => fragV A γ s ![x i, x j] := by
  simp only [fragV, Matrix.cons_val_zero, Matrix.cons_val_one]
  --> ⊢ Slow fun x => vS ‖x i - x j‖ * (iot A γ s (x i) (x j))⁻¹
  refine (slow_gs (fun j _ => vA_pos B j) (by fun_prop)).mul (.of_bounded (by unfold iot; fun_prop) 1 fun x => ?_)
  --> x : Config N  ⊢ |(iot A γ s (x i) (x j))⁻¹| ≤ 1
  rw [abs_inv]
  --> ⊢ |iot A γ s (x i) (x j)|⁻¹ ≤ 1
  exact inv_le_one_of_one_le₀ ((iot_ge ..).trans (le_abs_self _))

theorem mid_sq (A x y : Space) : ‖(1 / 2 : ℝ) • (x + y) - A‖ ^ 2 = ‖x - A‖ ^ 2 / 2 + ‖y - A‖ ^ 2 / 2 - ‖x - y‖ ^ 2 / 4 := by
  simp only [nsq, PiLp.sub_apply, PiLp.smul_apply, PiLp.add_apply, smul_eq_mul]; /-> ⊢ (1 / 2 * (x.ofLp 0 + y.ofLp 0) - A.ofLp 0) ^ 2 + (1 / 2 * (x.ofLp 1 + y.ofLp 1) - A.ofLp 1) ^ 2 + (1 / 2 * (x.ofLp 2 + y.ofLp 2) - A.ofLp 2) ^ 2 = ((x.ofLp 0 - A.ofLp 0) ^ 2 + (x.ofLp 1 - A.ofLp 1) ^ 2 + (x.ofLp 2 - A.ofLp 2) ^ 2) / 2 + ((y.ofLp 0 - A.ofLp 0) ^ 2 + (y.ofLp 1 - A.ofLp 1) ^ 2 + (y.ofLp 2 - A.ofLp 2) ^ 2) / 2 - ((x.ofLp 0 - y.ofLp 0) ^ 2 + (x.ofLp 1 - y.ofLp 1) ^ 2 + (x.ofLp 2 - y.ofLp 2) ^ 2) / 4 -/ ring

end S
end
end

-- Module FragA
def FragA.Facts : Prop :=
  (((0 : ℝ) < (Numerics.«faGam»)) ∧ (∀ «e» : ℕ, «e» < (Numerics.«faNE») → (((Numerics.«faGam») / (4 : ℝ)) < (Numerics.«faEx» «e»)))) ∧
  (∀ «p» : ℕ, «p» < (Numerics.«faN») → (((Numerics.«faSh» «p») < (Numerics.«faNS»)) ∧ (((Numerics.«faH» «p») < (25 : ℕ)) ∧ ((Numerics.«hL» … (the rest restates the numerics in Lean)
section
noncomputable section
namespace S.FragA
open Real Finset QM Numerics

def φ (p : ℕ) : Space → ℝ := orb (ctr faAt) faNE (faCo (faSh p)) faEx (faH p)

def ker (y : Config 2) : ℝ := iot (ctr faAt) faGam faOff (y 0) (y 1) * vR ‖y 0 - y 1‖

theorem ker_eq (y : Config 2) : ker y = ∑ j ∈ range faNJ, faKc j * (exp (-faKa j * ‖y 0 - y 1‖ ^ 2) *
    (exp (faKg (j / vRN) / 2 * ‖y 0 - ctr faAt‖ ^ 2) * exp (faKg (j / vRN) / 2 * ‖y 1 - ctr faAt‖ ^ 2))) := by
  have : iot (ctr faAt) faGam faOff (y 0) (y 1) =
      ∑ n ∈ range 2, faKd n * exp (faKg n * ‖(1 / 2 : ℝ) • (y 0 + y 1) - ctr faAt‖ ^ 2) := by
    rw [iot]
    --> ⊢ 1.000001 * (1 + rexp (faGam * … - faOff)) = ∑ n ∈ range 2, faKd n * rexp (faKg n * ‖(1 / 2) • (y 0 + y 1) - ctr faAt‖ ^ 2)
    generalize ‖(1 / 2 : ℝ) • (y 0 + y 1) - ctr faAt‖ = r
    --> r : ℝ
    --> ⊢ 1.000001 * (1 + rexp (faGam * r ^ 2 - faOff)) = ∑ n ∈ range 2, faKd n * rexp (faKg n * r ^ 2)
    simp [sum_range_succ, faKd, faKg, exp_sub, exp_neg]; /-> ⊢ 1.000001 * (1 + rexp (faGam * r ^ 2) / rexp faOff) = 1.000001 + 1.000001 * (rexp faOff)⁻¹ * rexp (faGam * r ^ 2) -/ ring
  rw [ker, this, vR, gs, sum_mul_sum, ← sum_range_div_mod, mid_sq]
  --> ⊢ ∑ p ∈ range (2 * vRN), faKd (p / vRN) * rexp (faKg (p / vRN) * (‖y 0 - ctr faAt‖ ^ 2 / 2 + ‖y 1 - ctr faAt‖ ^ 2 / 2 - ‖y 0 - y 1‖ ^ 2 / 4)) * (vRC (p % vRN) * rexp (-|vRA (p % vRN)| * ‖y 0 - y 1‖ ^ 2)) = …
  refine sum_congr rfl fun j _ => ?_
  --> j : ℕ;  x✝ : j ∈ range faNJ
  --> ⊢ faKd (j / vRN) * rexp (faKg (j / vRN) * …) * (vRC (j % vRN) * rexp (-|vRA (j % vRN)| * ‖y 0 - y 1‖ ^ 2)) = …
  rw [mul_mul_mul_comm, ← exp_add, ← exp_add, ← exp_add, faKc, faKa]
  --> ⊢ faKd (j / vRN) * vRC (j % vRN) * rexp (faKg (j / vRN) * … + -|vRA (j % vRN)| * ‖y 0 - y 1‖ ^ 2) = faKd (j / vRN) * vRC (j % vRN) * rexp (-(|vRA (j % vRN)| + faKg (j / vRN) / 4) * ‖y 0 - y 1‖ ^ 2 + (faKg (j / vRN) / 2 * ‖y 0 - ctr faAt‖ ^ 2 + faKg (j / vRN) / 2 * ‖y 1 - ctr faAt‖ ^ 2))
  congr 2; /-> ⊢ … + -|vRA (j % vRN)| * ‖y 0 - y 1‖ ^ 2 = … + … -/ ring

theorem ZL_eq (t p q r s : ℕ) : faZL t p q r s =
    ∑ L ∈ range 9, faZ t L (faSh p) (faSh q) (faSh r) (faSh s) * hB (faH p) (faH q) (faH r) (faH s) L := by
  simp only [faZL]
  --> ⊢ (∑ L ∈ range 9, if faPar L (faSh p) (faSh q) = faPar L (faSh r) (faSh s) ∧ faPar L (faSh p) (faSh q) < 2 then … else 0) = ∑ L ∈ range 9, faZ t L (faSh p) (faSh q) (faSh r) (faSh s) * hB (faH p) (faH q) (faH r) (faH s) L
  refine sum_congr rfl fun L _ => ?_
  --> L : ℕ;  x✝ : L ∈ range 9  ⊢ (if … then … else 0) = …
  split_ifs with h
  --> h : faPar L (faSh p) (faSh q) = faPar L (faSh r) (faSh s) ∧ faPar L (faSh p) (faSh q) < 2
  --> ⊢ faZ t L (faSh p) (faSh q) (faSh r) (faSh s) * hB (faH p) (faH q) (faH r) (faH s) L = faZ t L (faSh p) (faSh q) (faSh r) (faSh s) * hB (faH p) (faH q) (faH r) (faH s) L
  · rfl
  --> h : ¬(faPar L (faSh p) (faSh q) = faPar L (faSh r) (faSh s) ∧ faPar L (faSh p) (faSh q) < 2)
  --> ⊢ 0 = faZ t L (faSh p) (faSh q) (faSh r) (faSh s) * hB (faH p) (faH q) (faH r) (faH s) L
  · simp only [faZ, if_neg h, zero_mul]

theorem pk (t : ℕ) : PK (faZL t) := by
  simp only [PK, ZL_eq]
  --> ⊢ PosKernel fun u v => ∑ L ∈ range 9, faZ t L (faSh u.1) (faSh u.2) (faSh v.1) (faSh v.2) * hB (faH u.1) (faH u.2) (faH v.1) (faH v.2) L
  refine PosKernel.sum fun L _ => PosKernel.mul ?_ (PosKernel.sum fun M _ => posKernel_rank_one fun u : ℕ × ℕ => hCG L (faH u.1) (faH u.2) M)
  --> L : ℕ;  x✝ : L ∈ range 9  ⊢ PosKernel fun u v => faZ t L (faSh u.1) (faSh u.2) (faSh v.1) (faSh v.2)
  have e (b i j : ℕ) (h : j ≤ i) : faZT t L b i j = ∑ k ∈ range (faRank t L b), faF t L b i k * faF t L b j k := by
    rw [faZT]
    --> ⊢ (if j ≤ i ∧ i ≤ faSize L b then … else 0) = ∑ k ∈ range (faRank t L b), faF t L b i k * faF t L b j k
    split_ifs with g
    --> g : j ≤ i ∧ i ≤ faSize L b
    --> ⊢ ∑ k ∈ range (faRank t L b), faF t L b i k * faF t L b j k = ∑ k ∈ range (faRank t L b), faF t L b i k * faF t L b j k
    · rfl
    --> g : ¬(j ≤ i ∧ i ≤ faSize L b)  ⊢ 0 = ∑ k ∈ range (faRank t L b), faF t L b i k * faF t L b j k
    refine (sum_eq_zero fun k _ => mul_eq_zero_of_left ?_ _).symm
    --> k : ℕ;  x✝ : k ∈ range (faRank t L b)  ⊢ faF t L b i k = 0
    exact if_neg fun c => g ⟨h, c.2⟩
  refine (pk_blocks (fun u : ℕ × ℕ => faPar L (faSh u.1) (faSh u.2)) (faRank t L)
    fun b u k => faF t L b (faPos L (faSh u.1) (faSh u.2)) k).congr fun u v => ?_
  --> u v : ℕ × ℕ
  --> ⊢ (if faPar L (faSh u.1) (faSh u.2) = faPar L (faSh v.1) (faSh v.2) ∧ faPar L (faSh u.1) (faSh u.2) < 2 then ∑ k ∈ range (faRank t L (faPar L (faSh u.1) (faSh u.2))), faF t L (faPar L (faSh u.1) (faSh u.2)) (faPos L (faSh u.1) (faSh u.2)) k * faF t L (faPar L (faSh u.1) (faSh u.2)) (faPos L (faSh v.1) (faSh v.2)) k else 0) = …
  simp only [faZ]
  --> ⊢ … = if faPar L (faSh u.1) (faSh u.2) = faPar L (faSh v.1) (faSh v.2) ∧ faPar L (faSh u.1) (faSh u.2) < 2 then faZT t L (faPar L (faSh u.1) (faSh u.2)) (max (faPos L (faSh u.1) (faSh u.2)) (faPos L (faSh v.1) (faSh v.2))) (min (faPos L (faSh u.1) (faSh u.2)) (faPos L (faSh v.1) (faSh v.2))) else 0
  rw [e _ _ _ min_le_max]
  --> ⊢ … = if … then ∑ k ∈ range (faRank t L (faPar L (faSh u.1) (faSh u.2))), faF t L (faPar L (faSh u.1) (faSh u.2)) … k * faF t L (faPar L (faSh u.1) (faSh u.2)) … k else 0
  rcases le_total (faPos L (faSh u.1) (faSh u.2)) (faPos L (faSh v.1) (faSh v.2)) with g | g
  --> g : faPos L (faSh u.1) (faSh u.2) ≤ faPos L (faSh v.1) (faSh v.2)
  · rw [max_eq_right g, min_eq_left g]; /-> ⊢ … = if … then ∑ k ∈ …, faF t L (faPar L (faSh u.1) (faSh u.2)) (faPos L (faSh v.1) (faSh v.2)) k * faF t L (faPar L (faSh u.1) (faSh u.2)) (faPos L (faSh u.1) (faSh u.2)) k else 0 -/ simp only [mul_comm]
  --> g : faPos L (faSh v.1) (faSh v.2) ≤ faPos L (faSh u.1) (faSh u.2)
  · rw [max_eq_left g, min_eq_right g]

theorem rec_zero {K a b c d : ℕ} (h : ¬(faPar K a b = faPar K c d ∧ faPar K a b < 2)) (t L : ℕ) :
    hRec t (faL a) (faL b) (faL c) (faL d) L K = 0 := if_neg h

theorem W_zero {K a b c d : ℕ} (h : ¬(faPar K a b = faPar K c d ∧ faPar K a b < 2)) : faW0 K a b c d = 0 := by
  have z : faZ 0 K a b c d = 0 := if_neg h
  simp only [faW0, rec_zero h, z, zero_mul, sum_const_zero]; /-> ⊢ 0 + 0 - 2 * 0 = 0 -/ ring

theorem W_zero' {K a b c d : ℕ} (h : ¬(faPar K a b = faPar K c d ∧ faPar K a b < 2)) : faW0 K b a d c = 0 :=
  W_zero (by unfold faPar at h ⊢; /-> h : ¬(hPar K (faL a) (faL b) = hPar K (faL c) (faL d) ∧ hPar K (faL a) (faL b) < 2)  ⊢ ¬(hPar K (faL b) (faL a) = hPar K (faL d) (faL c) ∧ hPar K (faL b) (faL a) < 2) -/ rwa [hPar_comm K (faL b), hPar_comm K (faL d)])

theorem R_eq (K a b c d : ℕ) : faR K a b c d = ∑ n ∈ range 9, hRec 0 (faL a) (faL b) (faL c) (faL d) n K * faRad b d a c n := by
  rw [faR]
  --> ⊢ (if faPar K a b = faPar K c d ∧ faPar K a b < 2 then … else 0) = ∑ n ∈ range 9, hRec 0 (faL a) (faL b) (faL c) (faL d) n K * faRad b d a c n
  split_ifs with h
  --> h : faPar K a b = faPar K c d ∧ faPar K a b < 2
  --> ⊢ ∑ n ∈ range 9, hRec 0 (faL a) (faL b) (faL c) (faL d) n K * faRad b d a c n = ∑ n ∈ range 9, hRec 0 (faL a) (faL b) (faL c) (faL d) n K * faRad b d a c n
  · rfl
  --> h : ¬(faPar K a b = faPar K c d ∧ faPar K a b < 2)
  --> ⊢ 0 = ∑ n ∈ range 9, hRec 0 (faL a) (faL b) (faL c) (faL d) n K * faRad b d a c n
  · simp only [rec_zero h, zero_mul, sum_const_zero]

theorem t_φ (F : FragA.Facts) (p : ℕ) : Trial (φ p) :=
  trial_orb (fun e he => by linarith [F.1.1, F.1.2 e he]) _ _ _

variable (A : Ang.Facts) (F : FragA.Facts)
include A F

theorem ints {p q r s : ℕ} (hp : p < faN) (hq : q < faN) (hr : r < faN) (hs : s < faN) :
    HasInt (fun y => ker y * (φ p (y 0) * φ q (y 1) * (φ r (y 0) * φ s (y 1))))
      (∑ n ∈ range 9, faRad (faSh q) (faSh s) (faSh p) (faSh r) n * hAng (faH p) (faH q) (faH r) (faH s) n) := by
  obtain ⟨⟨g0, ex⟩, ob, -⟩ := F
  --> g0 : 0 < faGam;  ex : ∀ e < faNE, faGam / 4 < faEx e
  --> ob : ∀ p < faN, faSh p < faNS ∧ faH p < 25 ∧ hL (faH p) = faL (faSh p)
  have kg (n : ℕ) : 0 ≤ faKg n ∧ faKg n ≤ faGam := by unfold faKg; /-> ⊢ (0 ≤ if n = 0 then 0 else faGam) ∧ (if n = 0 then 0 else faGam) ≤ faGam -/ split_ifs <;> constructor <;> linarith
  have kp {e : ℕ} (he : e ∈ range faNEE) (j : ℕ) : 0 < faKp e j := by
    have he : e < faNE * faNE := mem_range.1 he
    unfold faKp
    --> ⊢ 0 < faEx (e / faNE) + faEx (e % faNE) - faKg (j / vRN) / 2
    linarith [ex _ (Nat.div_lt_of_lt_mul he), ex _ (Nat.mod_lt e (Nat.pos_of_lt_mul_left he)), (kg (j / vRN)).2]
  have ka (j : ℕ) : 0 ≤ faKa j := add_nonneg (abs_nonneg _) (by linarith [(kg (j / vRN)).1])
  refine (HasInt.sum (range faNEE) (faCC (faSh p) (faSh r)) fun e he => HasInt.sum (range faNEE) (faCC (faSh q) (faSh s)) fun f hf =>
    HasInt.sum (range faNJ) faKc fun j _ => dens_int A (kp he j) (kp hf j) (ka j) (ctr faAt)
      (ob p hp).2.1 (ob q hq).2.1 (ob r hr).2.1 (ob s hs).2.1).congr (fun y => ?_) ?_
  --> y : Config 2
  --> ⊢ ∑ i ∈ range faNEE, faCC (faSh p) (faSh r) i * ∑ i_1 ∈ range faNEE, faCC (faSh q) (faSh s) i_1 * ∑ i_2 ∈ range faNJ, faKc i_2 * (rexp (-faKa i_2 * ‖y 0 - y 1‖ ^ 2) * (dens (ctr faAt) (faKp i i_2) (faH p) (faH r) (y 0) * dens (ctr faAt) (faKp i_1 i_2) (faH q) (faH s) (y 1))) = …
  · rw [mul_mul_mul_comm]
    --> ⊢ … = ker y * (φ p (y 0) * φ r (y 0) * (φ q (y 1) * φ s (y 1)))
    simp only [φ, orb_mul]
    --> ⊢ … = ker y * ((∑ e ∈ range (faNE * faNE), faCo (faSh p) (e / faNE) * faCo (faSh r) (e % faNE) * (sph (ctr faAt) (faEx (e / faNE)) (faH p) (y 0) * sph (ctr faAt) (faEx (e % faNE)) (faH r) (y 0))) * ∑ e ∈ range (faNE * faNE), faCo (faSh q) (e / faNE) * faCo (faSh s) (e % faNE) * (sph (ctr faAt) (faEx (e / faNE)) (faH q) (y 1) * sph (ctr faAt) (faEx (e % faNE)) (faH s) (y 1)))
    rw [sum_mul_sum, mul_sum]
    --> ⊢ … = ∑ i ∈ range (faNE * faNE), ker y * ∑ j ∈ range (faNE * faNE), faCo (faSh p) (i / faNE) * faCo (faSh r) (i % faNE) * (sph (ctr faAt) (faEx (i / faNE)) (faH p) (y 0) * sph (ctr faAt) (faEx (i % faNE)) (faH r) (y 0)) * (faCo (faSh q) (j / faNE) * faCo (faSh s) (j % faNE) * (sph (ctr faAt) (faEx (j / faNE)) (faH q) (y 1) * sph (ctr faAt) (faEx (j % faNE)) (faH s) (y 1)))
    refine sum_congr rfl fun e _ => ?_
    --> e : ℕ;  x✝ : e ∈ range (faNE * faNE)  ⊢ (long)
    rw [mul_sum, mul_sum]
    refine sum_congr rfl fun f _ => ?_
    --> f : ℕ;  x✝ : f ∈ range (faNE * faNE)  ⊢ (long)
    rw [ker_eq, sum_mul, mul_sum, mul_sum]
    refine sum_congr rfl fun j _ => ?_
    --> j : ℕ;  x✝ : j ∈ range faNJ  ⊢ (long)
    simp only [faKp, sph_mul, faCC]; ring
  simp only [mul_sum (range 9), sum_comm (t := range 9) (s := range faNJ), sum_comm (t := range 9) (s := range faNEE)]
  refine sum_congr rfl fun n hn => ?_
  --> n : ℕ;  hn : n ∈ range 9  ⊢ (long)
  rcases A.2.2.2.2.1 _ (ob p hp).2.1 _ (ob q hq).2.1 _ (ob r hr).2.1 _ (ob s hs).2.1 n (mem_range.1 hn) with h | h
  swap
  --> h : hAng (faH p) (faH q) (faH r) (faH s) n = 0  ⊢ (long)
  · simp only [h, mul_zero, sum_const_zero]
  --> h : hUse n (hL (faH p) + hL (faH r)) (hL (faH q) + hL (faH s)) = 1  ⊢ (long)
  rw [(ob p hp).2.2, (ob q hq).2.2, (ob r hr).2.2, (ob s hs).2.2] at h ⊢
  --> h : hUse n (faL (faSh p) + faL (faSh r)) (faL (faSh q) + faL (faSh s)) = 1  ⊢ (long)
  simp only [faRad, faT1, faPr, if_pos h, sum_mul, mul_sum]
  refine sum_congr rfl fun e _ => sum_congr rfl fun f _ => sum_congr rfl fun j _ => ?_
  --> e : ℕ;  x✝² : e ∈ range faNEE;  f : ℕ;  x✝¹ : f ∈ range faNEE;  j : ℕ;  x✝ : j ∈ range faNJ  ⊢ (long)
  rw [faKsp, faKup, faKtp, faKs, faKu]
  generalize 1 / √(faKp f j + faKa j) = u
  --> u : ℝ  ⊢ (long)
  generalize 1 / √(faKp e j + _) = v
  --> v : ℝ
  --> ⊢ faCC (faSh p) (faSh r) e * (faCC (faSh q) (faSh s) f * (faKc j * (v ^ (faL (faSh p) + faL (faSh r) + 3) * u ^ (faL (faSh q) + faL (faSh s) + 3) * (faKa j * v * u) ^ n * …))) = faCC (faSh p) (faSh r) e * (faCC (faSh q) (faSh s) f * (v ^ (faL (faSh p) + faL (faSh r) + 3) * (faKc j * u ^ (faL (faSh q) + faL (faSh s) + 3)) * (faKa j * v * u) ^ n)) * hAng (faH p) (faH q) (faH r) (faH s) n
  ring

theorem bound (B : Base.Facts) (R : Rad.Facts) (hS : psd faN fun p q => SpinOrbitals.δ p q - ov (φ p) (φ q))
    {ψ : Config 28 → ℝ} (hψ : Test ψ) (hP : Pauli 14 ψ) (h1 : ∫ x, ψ x ^ 2 = 1) :
    ∑ p ∈ range faN, ∑ r ∈ range faN, faK p r * rdm ψ (φ p) (φ r) - faE ≤ pairE ψ (fragV (ctr faAt) faGam faOff) := by
  have ⟨_, ob, cnt, l1, l2, bd, eta, ps, _⟩ := F
  --> left✝ : 0 < faGam ∧ ∀ e < faNE, faGam / 4 < faEx e
  --> ob : ∀ p < faN, faSh p < faNS ∧ faH p < 25 ∧ hL (faH p) = faL (faSh p)
  --> cnt : ∀ a < faNS, faL a < 5 ∧ ∀ m < 25, (∑ p ∈ range faN, if faSh p = a ∧ faH p = m then 1 else 0) = ∑ k ∈ range (2 * faL a + 1), if faL a * faL a + k = m then 1 else 0
  --> l1 : ∀ L < 9, ∀ b < 2, ∀ i < faSize L b, faPa L b i < faNS ∧ faPb L b i < faNS ∧ faPar L (faPa L b i) (faPb L b i) = b ∧ faPos L (faPa L b i) (faPb L b i) = i
  --> l2 : ∀ L < 9, ∀ a < faNS, ∀ b < faNS, 2 ≤ faPar L a b ∨ faPos L a b < faSize L (faPar L a b) ∧ faPa L (faPar L a b) (faPos L a b) = a ∧ faPb L (faPar L a b) (faPos L a b) = b
  --> bd : ∀ a < faNS, ∀ b < faNS, ∀ c < faNS, ∀ d < faNS, ∀ L < 9, |faRad b d a c L| ≤ faRho 0 L ∧ |faZ 1 L a b c d - faZ 2 L a b c d| ≤ faRho 1 L ∧ |faZ 2 L a b c d| ≤ faRho 2 L ∧ |faR L a b c d| ≤ faRhoR
  --> eta : (25 * ∑ L ∈ range 9, faRho 0 L * hEps 0 L) * ↑faN ^ 4 + ↑(153 ^ 2) * ↑faNS ^ 4 * faRhoR * hEpsO * (2 + 153 * hEpsO) ≤ faEta
  --> ps : ∀ u < 3, ∀ v < 3, ∀ b < 2, psd (faSize (3 * u + v) b) fun i j => 2 * faX (3 * u + v) b i j - faP (3 * u + v) b (max i j) (min i j) - faW (3 * u + v) (faPa (3 * u + v) b i) (faPb (3 * u + v) b i) (faPa (3 * u + v) b j) (faPb (3 * u + v) b j)
  --> right✝ : True
  have ⟨⟨e0, _⟩, c1, orth, cz, _, rcp, _⟩ := A
  --> e0 : 0 ≤ hEpsO
  --> right✝¹ : ∀ m < 25, hL m ≤ 4 ∧ ∀ t < hT m, Numerics.hP m t 0 + Numerics.hP m t 1 + Numerics.hP m t 2 = hL m
  --> c1 : ∀ m < 25, ∀ n < 25, ∑ L ∈ range 9, ∑ M ∈ range 17, |hCG L m n M| ≤ 5
  --> orth : ∀ L < 9, ∀ M < 17, ∀ K < 9, ∀ N < 2 * K + 1, ∀ a < 5, ∀ b < 5, 2 ≤ hPar K a b ∨ |∑ m ∈ range (2 * a + 1), ∑ n ∈ range (2 * b + 1), hCG L (a * a + m) (b * b + n) M * hCG K (a * a + m) (b * b + n) N - if L = K ∧ M = N then 1 else 0| ≤ hEpsO
  --> cz : ∀ L < 9, ∀ M < 17, ∀ m < 25, ∀ n < 25, M < 2 * L + 1 ∨ hCG L m n M = 0
  --> left✝ : ∀ a < 25, ∀ b < 25, ∀ c < 25, ∀ d < 25, ∀ n < 9, hUse n (hL a + hL c) (hL b + hL d) = 1 ∨ hAng a b c d n = 0
  --> rcp : ∀ t < 3, ∀ a < 25, ∀ b < 25, ∀ c < 25, ∀ d < 25, ∀ L < 9, |hFam t a b c d L - ∑ K ∈ range 9, hRec t (hL a) (hL b) (hL c) (hL d) L K * hB a b c d K| ≤ hEps t L
  --> right✝ : (∀ L < 9, ∀ m < 25, ∀ n < 25, ∀ M < 17, ∀ k < 3, hCGd L n m M k = hSg L (hPar L (hL m) (hL n)) * hCGd L m n M k) ∧ True
  have hw : Weight (fragV (ctr faAt) faGam faOff) := (slow_fragV B (ctr faAt) faGam faOff (0 : Fin 2) 1).weight
  have rc (t : ℕ) (ht : t < 3) {p q r s : ℕ} (hp : p < faN) (hq : q < faN) (hr : r < faN) (hs : s < faN) :=
    rcp t ht _ (ob p hp).2.1 _ (ob q hq).2.1 _ (ob r hr).2.1 _ (ob s hs).2.1
  --> rc : ∀ t < 3, ∀ {p q r s : ℕ}, p < faN → q < faN → r < faN → s < faN → ∀ L < 9, |hFam t (faH p) (faH q) (faH r) (faH s) L - ∑ K ∈ range 9, hRec t (hL (faH p)) (hL (faH q)) (hL (faH r)) (hL (faH s)) L K * hB (faH p) (faH q) (faH r) (faH s) K| ≤ hEps t L
  have b4 {p q r s : ℕ} (hp : p < faN) (hq : q < faN) (hr : r < faN) (hs : s < faN) :=
    bd _ (ob p hp).1 _ (ob q hq).1 _ (ob r hr).1 _ (ob s hs).1
  --> b4 : ∀ {p q r s : ℕ}, p < faN → q < faN → r < faN → s < faN → ∀ L < 9, |faRad (faSh q) (faSh s) (faSh p) (faSh r) L| ≤ faRho 0 L ∧ |faZ 1 L (faSh p) (faSh q) (faSh r) (faSh s) - faZ 2 L (faSh p) (faSh q) (faSh r) (faSh s)| ≤ faRho 1 L ∧ |faZ 2 L (faSh p) (faSh q) (faSh r) (faSh s)| ≤ faRho 2 L ∧ |faR L (faSh p) (faSh q) (faSh r) (faSh s)| ≤ faRhoR
  refine pair_bound faN pk (W := fun p q r s => ∑ K ∈ range 9,
    faW0 K (faSh p) (faSh q) (faSh r) (faSh s) * hB (faH p) (faH q) (faH r) (faH s) K) (fun p hp q hq r hr s hs => ?_)
    (fun p => (t_φ F p).rapid) hS hw (fun u hu => ?_) hψ hP h1
  --> p : ℕ;  hp : p < faN;  q : ℕ;  hq : q < faN;  r : ℕ;  hr : r < faN;  s : ℕ;  hs : s < faN
  --> ⊢ |faZL 0 p q r s + (faZL 1 p r s q - faZL 2 p r s q) - 2 * faZL 2 p s r q - ∑ K ∈ range 9, faW0 K (faSh p) (faSh q) (faSh r) (faSh s) * hB (faH p) (faH q) (faH r) (faH s) K| ≤ ∑ L ∈ range 9, faRho 1 L * hEps 1 L + 2 * ∑ L ∈ range 9, faRho 2 L * hEps 2 L
  · have r1 := recouple (fun L hL => (b4 hp hr hs hq L hL).2.1) (rc 1 (by omega) hp hq hr hs)
    --> r1 : |∑ t ∈ range 9, (faZ 1 t (faSh p) (faSh r) (faSh s) (faSh q) - faZ 2 t (faSh p) (faSh r) (faSh s) (faSh q)) * hFam 1 (faH p) (faH q) (faH r) (faH s) t - ∑ k ∈ range 9, (∑ t ∈ range 9, hRec 1 (hL (faH p)) (hL (faH q)) (hL (faH r)) (hL (faH s)) t k * (faZ 1 t (faSh p) (faSh r) (faSh s) (faSh q) - faZ 2 t (faSh p) (faSh r) (faSh s) (faSh q))) * hB (faH p) (faH q) (faH r) (faH s) k| ≤ ∑ t ∈ range 9, faRho 1 t * hEps 1 t
    have r2 := recouple (fun L hL => (b4 hp hs hr hq L hL).2.2.1) (rc 2 (by omega) hp hq hr hs)
    --> r2 : |∑ t ∈ range 9, faZ 2 t (faSh p) (faSh s) (faSh r) (faSh q) * hFam 2 (faH p) (faH q) (faH r) (faH s) t - ∑ k ∈ range 9, (∑ t ∈ range 9, hRec 2 (hL (faH p)) (hL (faH q)) (hL (faH r)) (hL (faH s)) t k * faZ 2 t (faSh p) (faSh s) (faSh r) (faSh q)) * hB (faH p) (faH q) (faH r) (faH s) k| ≤ ∑ t ∈ range 9, faRho 2 t * hEps 2 t
    refine le_trans (le_of_eq (congrArg _ ?_)) ((abs_sub _ _).trans (add_le_add r1 (abs_mul_le_of abs_two.le r2)))
    rw [(ob p hp).2.2, (ob q hq).2.2, (ob r hr).2.2, (ob s hs).2.2]
    simp only [ZL_eq, ← sum_sub_distrib, mul_sum _ _ (2 : ℝ), ← sum_add_distrib]
    refine sum_congr rfl fun K _ => ?_
    --> K : ℕ;  x✝ : K ∈ range 9  ⊢ (long)
    have m (t : ℕ) {p q r s : ℕ} (hp : p < faN) (hq : q < faN) (hr : r < faN) (hs : s < faN) :
        faZ t K (faSh p) (faSh q) (faSh r) (faSh s) * hB (faH p) (faH q) (faH r) (faH s) K =
        faZ t K (faSh p) (faSh q) (faSh r) (faSh s) * hBm (faH p) (faH q) (faH r) (faH s) K := by
      rw [hBm, (ob p hp).2.2, (ob q hq).2.2, (ob r hr).2.2, (ob s hs).2.2]
      --> ⊢ … = … * if hPar K (faL (faSh p)) (faL (faSh q)) = hPar K (faL (faSh r)) (faL (faSh s)) then hB (faH p) (faH q) (faH r) (faH s) K else 0
      split_ifs with h
      --> h : hPar K (faL (faSh p)) (faL (faSh q)) = hPar K (faL (faSh r)) (faL (faSh s))
      --> ⊢ faZ t K (faSh p) (faSh q) (faSh r) (faSh s) * hB (faH p) (faH q) (faH r) (faH s) K = faZ t K (faSh p) (faSh q) (faSh r) (faSh s) * hB (faH p) (faH q) (faH r) (faH s) K
      · rfl
      --> h : ¬hPar K (faL (faSh p)) (faL (faSh q)) = hPar K (faL (faSh r)) (faL (faSh s))
      --> ⊢ faZ t K (faSh p) (faSh q) (faSh r) (faSh s) * hB (faH p) (faH q) (faH r) (faH s) K = faZ t K (faSh p) (faSh q) (faSh r) (faSh s) * 0
      · rw [show faZ t K (faSh p) (faSh q) (faSh r) (faSh s) = 0 from if_neg fun g => h g.1, zero_mul, zero_mul]
    simp only [faW0, hFam, if_true, one_ne_zero, if_false, OfNat.ofNat_ne_zero, OfNat.ofNat_ne_one]
    linear_combination m 1 hp hr hs hq - m 2 hp hr hs hq - 2 * m 2 hp hs hr hq
  --> u : Config 2 → ℝ;  hu : Test u
  --> ⊢ (Q2 (range faN ×ˢ range faN) (fun a b => (∑ K ∈ range 9, faW0 K (faSh a.1) (faSh a.2) (faSh b.1) (faSh b.2) * hB (faH a.1) (faH a.2) (faH b.1) (faH b.2) K + ∑ K ∈ range 9, faW0 K (faSh a.2) (faSh a.1) (faSh b.2) (faSh b.1) * hB (faH a.2) (faH a.1) (faH b.2) (faH b.1) K) / 2) fun a => ∫ (y : Config 2), φ a.1 (y 0) * φ a.2 (y 1) * u y) ≤ ∫ (y : Config 2), fragV (ctr faAt) faGam faOff y * u y ^ 2
  have mem {a b : ℕ} {u : ℕ × ℕ} : u ∈ range a ×ˢ range b ↔ u.1 < a ∧ u.2 < b := by simp
  have lift (Z : ℕ → ℝ) (a b c d : ℕ) : ∑ k ∈ range 9 ×ˢ range 17, Z k.1 * (hCG k.1 a b k.2 * hCG k.1 c d k.2) =
      ∑ K ∈ range 9, Z K * hB a b c d K := by simp only [sum_product, hB, mul_sum]
  obtain ⟨x, hx⟩ := baz_lift (I := range faN ×ˢ range faN) (U := range faNS ×ˢ range faNS) (Λ := range 9 ×ˢ range 17)
    (σ := fun i => (faSh i.1, faSh i.2)) (c := fun k i => hCG k.1 (faH i.1) (faH i.2) k.2)
    (fun i hi => mem.2 ⟨(ob _ (mem.1 hi).1).1, (ob _ (mem.1 hi).2).1⟩)
    (W := fun k u v => faW k.1 u.1 u.2 v.1 v.2) (R := fun k u v => faR k.1 u.1 u.2 v.1 v.2)
    (T := fun i j => ∑ n ∈ range 9, faRad (faSh i.2) (faSh j.2) (faSh i.1) (faSh j.1) n * hAng (faH i.1) (faH i.2) (faH j.1) (faH j.2) n)
    (ok := fun k u => k.2 < 2 * k.1 + 1 ∧ faPar k.1 u.1 u.2 < 2) (η := faEta) (ρ := faRhoR)
    (τ := ∑ L ∈ range 9, faRho 0 L * hEps 0 L) e0
    (by
      rintro ⟨L, M⟩ hk w w0
      --> L M : ℕ;  hk : (L, M) ∈ range 9 ×ˢ range 17;  w : ℕ × ℕ → ℝ
      --> w0 : (∀ i ∈ range faN ×ˢ range faN, hCG (L, M).1 (faH i.1) (faH i.2) (L, M).2 = 0) → w = 0
      --> ⊢ ∃ y, (∀ (u : ℕ × ℕ), ¬((L, M).2 < 2 * (L, M).1 + 1 ∧ faPar (L, M).1 u.1 u.2 < 2) → y u = 0) ∧ QQ (range faNS ×ˢ range faNS) (fun u v => faW (L, M).1 u.1 u.2 v.1 v.2) w ≤ 2 * ∑ u ∈ range faNS ×ˢ range faNS, y u * w u - QQ (range faNS ×ˢ range faNS) (fun u v => faR (L, M).1 u.1 u.2 v.1 v.2) y - faEta * ∑ u ∈ range faNS ×ˢ range faNS, y u ^ 2
      obtain ⟨hL, hM⟩ : L < 9 ∧ M < 17 := mem.1 hk
      by_cases g : M < 2 * L + 1
      swap
      --> g : ¬M < 2 * L + 1
      · rw [w0 fun i hi => (cz L hL M hM _ (ob _ (mem.1 hi).1).2.1 _ (ob _ (mem.1 hi).2).2.1).resolve_left g]
        --> ⊢ ∃ y, … ∧ QQ (range faNS ×ˢ range faNS) … 0 ≤ 2 * ∑ u ∈ range faNS ×ˢ range faNS, y u * 0 u - … - …
        exact ⟨0, fun _ _ => rfl, by simp [QQ]⟩
      --> g : M < 2 * L + 1
      obtain ⟨y, y0, hy⟩ := baz_block (U := range faNS ×ˢ range faNS) (par := fun u => faPar L u.1 u.2) (pos := fun u => faPos L u.1 u.2)
        (n := faSize L) (e := fun b i => (faPa L b i, faPb L b i)) (W := fun u v => faW L u.1 u.2 v.1 v.2)
        (R := fun u v => faR L u.1 u.2 v.1 v.2) (X := faX L) (A := faA L) (P := faP L) (η := faEta)
        (fun b hb i hi => have h := l1 L hL b hb i hi; ⟨mem.2 ⟨h.1, h.2.1⟩, h.2.2⟩)
        (fun u hu h => have k := (l2 L hL _ (mem.1 hu).1 _ (mem.1 hu).2).resolve_left h.not_ge; ⟨k.1, Prod.ext k.2.1 k.2.2⟩)
        (fun u v h => ⟨by simp only [faW, W_zero h, W_zero' h]; ring, if_neg h⟩)
        (fun b i hi j hj => by simp only [faA, faRB, if_pos (max_lt hi hj), if_pos (max_lt hj hi)])
        (fun b i hi j hj => by
          --> b i : ℕ;  hi : i < faSize L b;  j : ℕ;  hj : j ≤ i
          --> ⊢ faP L b i j = ∑ k ∈ range (faSize L b), faX L b i k * ∑ l ∈ range (faSize L b), faX L b j l * faA L b k l
          rw [faP, if_pos ⟨hj, hi⟩]
          --> ⊢ ∑ k ∈ range (faSize L b), faX L b i k * faAX L b j k = …
          exact sum_congr rfl fun k hk => by rw [faAX, if_pos (max_lt (hj.trans_lt hi) (mem_range.1 hk))])
        (by have := ps (L / 3) (by omega) (L % 3) (by omega); rwa [Nat.div_add_mod] at this) w
      --> y : ℕ × ℕ → ℝ;  y0 : ∀ (u : ℕ × ℕ), ¬faPar L u.1 u.2 < 2 → y u = 0
      --> hy : QQ (range faNS ×ˢ range faNS) (fun u v => faW L u.1 u.2 v.1 v.2) w ≤ 2 * ∑ u ∈ range faNS ×ˢ range faNS, y u * w u - QQ (range faNS ×ˢ range faNS) (fun u v => faR L u.1 u.2 v.1 v.2) y - faEta * ∑ u ∈ range faNS ×ˢ range faNS, y u ^ 2
      exact ⟨y, fun u h => y0 u fun k => h ⟨g, k⟩, hy⟩)
    (by
      --> ⊢ ∀ k ∈ range 9 ×ˢ range 17, ∀ l ∈ range 9 ×ˢ range 17, ∀ u ∈ range faNS ×ˢ range faNS, l.2 < 2 * l.1 + 1 ∧ faPar l.1 u.1 u.2 < 2 → |∑ i ∈ range faN ×ˢ range faN with (faSh i.1, faSh i.2) = u, hCG k.1 (faH i.1) (faH i.2) k.2 * hCG l.1 (faH i.1) (faH i.2) l.2 - if k = l then 1 else 0| ≤ hEpsO
      rintro ⟨L, M⟩ hk ⟨K, N⟩ hl ⟨a, b⟩ hu ⟨o1, o2⟩
      --> L M : ℕ;  hk : (L, M) ∈ range 9 ×ˢ range 17;  K N : ℕ;  hl : (K, N) ∈ range 9 ×ˢ range 17;  a b : ℕ
      --> hu : (a, b) ∈ range faNS ×ˢ range faNS;  o1 : (K, N).2 < 2 * (K, N).1 + 1
      --> o2 : faPar (K, N).1 (a, b).1 (a, b).2 < 2
      --> ⊢ |∑ i ∈ range faN ×ˢ range faN with (faSh i.1, faSh i.2) = (a, b), hCG (L, M).1 (faH i.1) (faH i.2) (L, M).2 * hCG (K, N).1 (faH i.1) (faH i.2) (K, N).2 - if (L, M) = (K, N) then 1 else 0| ≤ hEpsO
      have re {a : ℕ} (ha : a < faNS) (G : ℕ → ℝ) :
          ∑ p ∈ range faN with faSh p = a, G (faH p) = ∑ m ∈ range (2 * faL a + 1), G (faL a * faL a + m) :=
        count_sum (fun p hp => (ob p (mem_range.1 (mem_filter.1 hp).1)).2.1)
          (fun m hm => by nlinarith [mem_range.1 hm, (cnt a ha).1])
          (fun m hm => by rw [← (cnt a ha).2 m hm, sum_filter]; simp only [ite_and]) G
      refine le_trans (le_of_eq (congrArg _ ?_)) ((orth L (mem.1 hk).1 M (mem.1 hk).2 K (mem.1 hl).1 N o1
        _ (cnt a (mem.1 hu).1).1 _ (cnt b (mem.1 hu).2).1).resolve_left o2.not_ge)
      --> ⊢ (… - if (L, M) = (K, N) then 1 else 0) = ∑ m ∈ range (2 * faL a + 1), ∑ n ∈ range (2 * faL b + 1), hCG L (faL a * faL a + m) (faL b * faL b + n) M * hCG K (faL a * faL a + m) (faL b * faL b + n) N - if L = K ∧ M = N then 1 else 0
      simp only [Prod.mk.injEq]
      --> ⊢ (∑ x ∈ range faN ×ˢ range faN with faSh x.1 = a ∧ faSh x.2 = b, hCG L (faH x.1) (faH x.2) M * hCG K (faH x.1) (faH x.2) N - if L = K ∧ M = N then 1 else 0) = …
      rw [filter_product (fun p => faSh p = a) (fun p => faSh p = b), sum_product,
        re (mem.1 hu).1 fun m => ∑ q ∈ range faN with faSh q = b, hCG L m (faH q) M * hCG K m (faH q) N]
      --> ⊢ (∑ m ∈ range (2 * faL (a, b).1 + 1), ∑ q ∈ range faN with faSh q = b, hCG L (faL (a, b).1 * faL (a, b).1 + m) (faH q) M * hCG K (faL (a, b).1 * faL (a, b).1 + m) (faH q) N - if L = K ∧ M = N then 1 else 0) = …
      congr 1
      --> ⊢ ∑ m ∈ range (2 * faL (a, b).1 + 1), ∑ q ∈ range faN with faSh q = b, hCG L (faL (a, b).1 * faL (a, b).1 + m) (faH q) M * hCG K (faL (a, b).1 * faL (a, b).1 + m) (faH q) N = ∑ m ∈ range (2 * faL a + 1), ∑ n ∈ range (2 * faL b + 1), hCG L (faL a * faL a + m) (faL b * faL b + n) M * hCG K (faL a * faL a + m) (faL b * faL b + n) N
      exact sum_congr rfl fun m _ => re (mem.1 hu).2 fun n => hCG L _ n M * hCG K _ n N)
    (fun i hi => by rw [sum_product]; /-> i : ℕ × ℕ;  hi : i ∈ range faN ×ˢ range faN  ⊢ ∑ x ∈ range 9, ∑ y ∈ range 17, |hCG (x, y).1 (faH i.1) (faH i.2) (x, y).2| ≤ 5 -/ exact c1 _ (ob _ (mem.1 hi).1).2.1 _ (ob _ (mem.1 hi).2).2.1)
    (fun k hk u hu v hv => (bd _ (mem.1 hu).1 _ (mem.1 hu).2 _ (mem.1 hv).1 _ (mem.1 hv).2 _ (mem.1 hk).1).2.2.2)
    (by
      --> ⊢ ∀ i ∈ range faN ×ˢ range faN, ∀ j ∈ range faN ×ˢ range faN, |∑ n ∈ range 9, faRad (faSh i.2) (faSh j.2) (faSh i.1) (faSh j.1) n * hAng (faH i.1) (faH i.2) (faH j.1) (faH j.2) n - ∑ k ∈ range 9 ×ˢ range 17, faR k.1 (faSh i.1, faSh i.2).1 (faSh i.1, faSh i.2).2 (faSh j.1, faSh j.2).1 (faSh j.1, faSh j.2).2 * (hCG k.1 (faH i.1) (faH i.2) k.2 * hCG k.1 (faH j.1) (faH j.2) k.2)| ≤ ∑ L ∈ range 9, faRho 0 L * hEps 0 L
      intro i hi j hj
      --> i : ℕ × ℕ;  hi : i ∈ range faN ×ˢ range faN;  j : ℕ × ℕ;  hj : j ∈ range faN ×ˢ range faN
      obtain ⟨hp, hq⟩ := mem.1 hi
      --> hp : i.1 < faN;  hq : i.2 < faN
      obtain ⟨hr, hs⟩ := mem.1 hj
      --> hr : j.1 < faN;  hs : j.2 < faN
      have r0 := recouple (fun L hL => (b4 hp hq hr hs L hL).1) (rc 0 (by omega) hp hq hr hs)
      --> r0 : |∑ t ∈ range 9, faRad (faSh i.2) (faSh j.2) (faSh i.1) (faSh j.1) t * hFam 0 (faH i.1) (faH i.2) (faH j.1) (faH j.2) t - ∑ k ∈ range 9, (∑ t ∈ range 9, hRec 0 (hL (faH i.1)) (hL (faH i.2)) (hL (faH j.1)) (hL (faH j.2)) t k * faRad (faSh i.2) (faSh j.2) (faSh i.1) (faSh j.1) t) * hB (faH i.1) (faH i.2) (faH j.1) (faH j.2) k| ≤ ∑ t ∈ range 9, faRho 0 t * hEps 0 t
      rw [(ob _ hp).2.2, (ob _ hq).2.2, (ob _ hr).2.2, (ob _ hs).2.2] at r0
      --> r0 : |… - ∑ k ∈ range 9, (∑ t ∈ range 9, hRec 0 (faL (faSh i.1)) (faL (faSh i.2)) (faL (faSh j.1)) (faL (faSh j.2)) t k * …) * …| ≤ ∑ t ∈ range 9, faRho 0 t * hEps 0 t
      rw [lift fun K => faR K (faSh i.1) (faSh i.2) (faSh j.1) (faSh j.2)]
      --> ⊢ |… - ∑ K ∈ range 9, faR K (faSh i.1) (faSh i.2) (faSh j.1) (faSh j.2) * hB (faH i.1) (faH i.2) (faH j.1) (faH j.2) K| ≤ ∑ L ∈ range 9, faRho 0 L * hEps 0 L
      simp only [R_eq]
      --> ⊢ |… - ∑ x ∈ range 9, (∑ n ∈ range 9, hRec 0 (faL (faSh i.1)) (faL (faSh i.2)) (faL (faSh j.1)) (faL (faSh j.2)) n x * faRad (faSh i.2) (faSh j.2) (faSh i.1) (faSh j.1) n) * hB (faH i.1) (faH i.2) (faH j.1) (faH j.2) x| ≤ ∑ L ∈ range 9, faRho 0 L * hEps 0 L
      exact r0)
    (by simp only [card_product, card_range]; push_cast at eta ⊢; /-> eta : … + 23409 * ↑faNS ^ 4 * faRhoR * hEpsO * (2 + 153 * hEpsO) ≤ faEta  ⊢ (25 * ∑ L ∈ range 9, faRho 0 L * hEps 0 L) * (↑faN * ↑faN) ^ 2 + (153 * (↑faNS * ↑faNS)) ^ 2 * faRhoR * hEpsO * (2 + 153 * hEpsO) ≤ faEta -/ linarith only [eta])
    fun a => ∫ y, φ a.1 (y 0) * φ a.2 (y 1) * u y
  --> x : ℕ × ℕ → ℝ
  refine le_trans (le_of_eq ?_) (hx.trans (baz_int (K := ker) (Φ := fun a y => φ a.1 (y 0) * φ a.2 (y 1)) hw hu
    (fun a => (t_φ F _).rapid.pair (t_φ F _).rapid) ?_
    (fun i hi j hj => ints A F (mem.1 hi).1 (mem.1 hi).2 (mem.1 hj).1 (mem.1 hj).2) x))
  --> ⊢ … = QQ (range faN ×ˢ range faN) (fun i j => ∑ k ∈ range 9 ×ˢ range 17, faW k.1 (faSh i.1, faSh i.2).1 (faSh i.1, faSh i.2).2 (faSh j.1, faSh j.2).1 (faSh j.1, faSh j.2).2 * (hCG k.1 (faH i.1) (faH i.2) k.2 * hCG k.1 (faH j.1) (faH j.2) k.2)) fun a => ∫ (y : Config 2), φ a.1 (y 0) * φ a.2 (y 1) * u y
  · refine sum_congr rfl fun i hi => sum_congr rfl fun j hj => congrArg (· * _) ?_
    --> i : ℕ × ℕ;  hi : i ∈ range faN ×ˢ range faN;  j : ℕ × ℕ;  hj : j ∈ range faN ×ˢ range faN  ⊢ (long)
    obtain ⟨hp, hq⟩ := mem.1 hi
    --> hp : i.1 < faN;  hq : i.2 < faN  ⊢ (long)
    obtain ⟨hr, hs⟩ := mem.1 hj
    --> hr : j.1 < faN;  hs : j.2 < faN  ⊢ (long)
    refine Eq.trans ?_ (lift (fun K => faW K (faSh i.1) (faSh i.2) (faSh j.1) (faSh j.2)) _ _ _ _).symm
    --> ⊢ … i j = ∑ K ∈ range 9, faW K (faSh i.1) (faSh i.2) (faSh j.1) (faSh j.2) * hB (faH i.1) (faH i.2) (faH j.1) (faH j.2) K
    beta_reduce
    --> ⊢ (∑ K ∈ range 9, faW0 K (faSh i.1) (faSh i.2) (faSh j.1) (faSh j.2) * … + ∑ K ∈ range 9, faW0 K (faSh i.2) (faSh i.1) (faSh j.2) (faSh j.1) * hB (faH i.2) (faH i.1) (faH j.2) (faH j.1) K) / 2 = ∑ K ∈ range 9, faW K (faSh i.1) (faSh i.2) (faSh j.1) (faSh j.2) * hB (faH i.1) (faH i.2) (faH j.1) (faH j.2) K
    rw [← sum_add_distrib, sum_div]
    --> ⊢ ∑ i_1 ∈ range 9, (faW0 i_1 (faSh i.1) (faSh i.2) (faSh j.1) (faSh j.2) * hB (faH i.1) (faH i.2) (faH j.1) (faH j.2) i_1 + faW0 i_1 (faSh i.2) (faSh i.1) (faSh j.2) (faSh j.1) * hB (faH i.2) (faH i.1) (faH j.2) (faH j.1) i_1) / 2 = …
    refine sum_congr rfl fun K hK => ?_
    --> K : ℕ;  hK : K ∈ range 9
    --> ⊢ (faW0 K (faSh i.1) (faSh i.2) (faSh j.1) (faSh j.2) * … + faW0 K (faSh i.2) (faSh i.1) (faSh j.2) (faSh j.1) * hB (faH i.2) (faH i.1) (faH j.2) (faH j.1) K) / 2 = faW K (faSh i.1) (faSh i.2) (faSh j.1) (faSh j.2) * hB (faH i.1) (faH i.2) (faH j.1) (faH j.2) K
    by_cases h : faPar K (faSh i.1) (faSh i.2) = faPar K (faSh j.1) (faSh j.2) ∧ faPar K (faSh i.1) (faSh i.2) < 2
    --> h : faPar K (faSh i.1) (faSh i.2) = faPar K (faSh j.1) (faSh j.2) ∧ faPar K (faSh i.1) (faSh i.2) < 2
    · rw [faW, hB_swap A (mem_range.1 hK) (ob _ hp).2.1 (ob _ hq).2.1 (ob _ hr).2.1 (ob _ hs).2.1
        (by rw [(ob _ hp).2.2, (ob _ hq).2.2, (ob _ hr).2.2, (ob _ hs).2.2]; /-> ⊢ hPar K (faL (faSh i.1)) (faL (faSh i.2)) = hPar K (faL (faSh j.1)) (faL (faSh j.2)) -/ exact h.1)]
      --> ⊢ (… + … * …) / 2 = (faW0 K (faSh i.1) (faSh i.2) (faSh j.1) (faSh j.2) + faW0 K (faSh i.2) (faSh i.1) (faSh j.2) (faSh j.1)) / 2 * hB (faH i.1) (faH i.2) (faH j.1) (faH j.2) K
      ring
    --> h : ¬(faPar K (faSh i.1) (faSh i.2) = faPar K (faSh j.1) (faSh j.2) ∧ faPar K (faSh i.1) (faSh i.2) < 2)
    · rw [faW, W_zero h, W_zero' h]; /-> ⊢ (0 * … + 0 * …) / 2 = (0 + 0) / 2 * … -/ ring
  --> ⊢ ∀ᵐ (y : Config 2), 0 ≤ fragV (ctr faAt) faGam faOff y ∧ 1 ≤ ker y * fragV (ctr faAt) faGam faOff y
  filter_upwards [ae_distinct] with y hy
  --> y : Config 2;  hy : ∀ (i j : Fin 2), i ≠ j → y i ≠ y j
  obtain ⟨v0, v1⟩ := vR_vS B R (norm_sub_pos_iff.2 (hy 0 1 (by decide)))
  --> v0 : 0 ≤ vS ‖y 0 - y 1‖;  v1 : 1 ≤ vR ‖y 0 - y 1‖ * vS ‖y 0 - y 1‖
  have := one_pos.trans_le (iot_ge (ctr faAt) faGam faOff (y 0) (y 1))
  --> this : 0 < iot (ctr faAt) faGam faOff (y 0) (y 1)
  unfold ker fragV
  --> ⊢ 0 ≤ vS ‖y 0 - y 1‖ * (iot (ctr faAt) faGam faOff (y 0) (y 1))⁻¹ ∧ 1 ≤ iot (ctr faAt) faGam faOff (y 0) (y 1) * vR ‖y 0 - y 1‖ * (vS ‖y 0 - y 1‖ * (iot (ctr faAt) faGam faOff (y 0) (y 1))⁻¹)
  exact ⟨by positivity, v1.trans_eq (by field_simp)⟩

end S.FragA
end
end

-- Module FragO
def FragO.Facts : Prop :=
  (((0 : ℝ) < (Numerics.«foGam»)) ∧ (∀ «e» : ℕ, «e» < (Numerics.«foNE») → (((Numerics.«foGam») / (4 : ℝ)) < (Numerics.«foEx» «e»)))) ∧
  (∀ «p» : ℕ, «p» < (Numerics.«foN») → (((Numerics.«foSh» «p») < (Numerics.«foNS»)) ∧ (((Numerics.«foH» «p») < (25 : ℕ)) ∧ ((Numerics.«hL» … (the rest restates the numerics in Lean)
section
noncomputable section
namespace S.FragO
open Real Finset QM Numerics

def φ (p : ℕ) : Space → ℝ := orb (ctr foAt) foNE (foCo (foSh p)) foEx (foH p)

def ker (y : Config 2) : ℝ := iot (ctr foAt) foGam foOff (y 0) (y 1) * vR ‖y 0 - y 1‖

theorem ker_eq (y : Config 2) : ker y = ∑ j ∈ range foNJ, foKc j * (exp (-foKa j * ‖y 0 - y 1‖ ^ 2) *
    (exp (foKg (j / vRN) / 2 * ‖y 0 - ctr foAt‖ ^ 2) * exp (foKg (j / vRN) / 2 * ‖y 1 - ctr foAt‖ ^ 2))) := by
  have : iot (ctr foAt) foGam foOff (y 0) (y 1) =
      ∑ n ∈ range 2, foKd n * exp (foKg n * ‖(1 / 2 : ℝ) • (y 0 + y 1) - ctr foAt‖ ^ 2) := by
    rw [iot]
    --> ⊢ 1.000001 * (1 + rexp (foGam * … - foOff)) = ∑ n ∈ range 2, foKd n * rexp (foKg n * ‖(1 / 2) • (y 0 + y 1) - ctr foAt‖ ^ 2)
    generalize ‖(1 / 2 : ℝ) • (y 0 + y 1) - ctr foAt‖ = r
    --> r : ℝ
    --> ⊢ 1.000001 * (1 + rexp (foGam * r ^ 2 - foOff)) = ∑ n ∈ range 2, foKd n * rexp (foKg n * r ^ 2)
    simp [sum_range_succ, foKd, foKg, exp_sub, exp_neg]; /-> ⊢ 1.000001 * (1 + rexp (foGam * r ^ 2) / rexp foOff) = 1.000001 + 1.000001 * (rexp foOff)⁻¹ * rexp (foGam * r ^ 2) -/ ring
  rw [ker, this, vR, gs, sum_mul_sum, ← sum_range_div_mod, mid_sq]
  --> ⊢ ∑ p ∈ range (2 * vRN), foKd (p / vRN) * rexp (foKg (p / vRN) * (‖y 0 - ctr foAt‖ ^ 2 / 2 + ‖y 1 - ctr foAt‖ ^ 2 / 2 - ‖y 0 - y 1‖ ^ 2 / 4)) * (vRC (p % vRN) * rexp (-|vRA (p % vRN)| * ‖y 0 - y 1‖ ^ 2)) = …
  refine sum_congr rfl fun j _ => ?_
  --> j : ℕ;  x✝ : j ∈ range foNJ
  --> ⊢ foKd (j / vRN) * rexp (foKg (j / vRN) * …) * (vRC (j % vRN) * rexp (-|vRA (j % vRN)| * ‖y 0 - y 1‖ ^ 2)) = …
  rw [mul_mul_mul_comm, ← exp_add, ← exp_add, ← exp_add, foKc, foKa]
  --> ⊢ foKd (j / vRN) * vRC (j % vRN) * rexp (foKg (j / vRN) * … + -|vRA (j % vRN)| * ‖y 0 - y 1‖ ^ 2) = foKd (j / vRN) * vRC (j % vRN) * rexp (-(|vRA (j % vRN)| + foKg (j / vRN) / 4) * ‖y 0 - y 1‖ ^ 2 + (foKg (j / vRN) / 2 * ‖y 0 - ctr foAt‖ ^ 2 + foKg (j / vRN) / 2 * ‖y 1 - ctr foAt‖ ^ 2))
  congr 2; ring

theorem ZL_eq (t p q r s : ℕ) : foZL t p q r s =
    ∑ L ∈ range 9, foZ t L (foSh p) (foSh q) (foSh r) (foSh s) * hB (foH p) (foH q) (foH r) (foH s) L := by
  simp only [foZL]
  --> ⊢ (∑ L ∈ range 9, if foPar L (foSh p) (foSh q) = foPar L (foSh r) (foSh s) ∧ foPar L (foSh p) (foSh q) < 2 then … else 0) = ∑ L ∈ range 9, foZ t L (foSh p) (foSh q) (foSh r) (foSh s) * hB (foH p) (foH q) (foH r) (foH s) L
  refine sum_congr rfl fun L _ => ?_
  --> L : ℕ;  x✝ : L ∈ range 9  ⊢ (if … then … else 0) = …
  split_ifs with h
  --> h : foPar L (foSh p) (foSh q) = foPar L (foSh r) (foSh s) ∧ foPar L (foSh p) (foSh q) < 2
  --> ⊢ foZ t L (foSh p) (foSh q) (foSh r) (foSh s) * hB (foH p) (foH q) (foH r) (foH s) L = foZ t L (foSh p) (foSh q) (foSh r) (foSh s) * hB (foH p) (foH q) (foH r) (foH s) L
  · rfl
  --> h : ¬(foPar L (foSh p) (foSh q) = foPar L (foSh r) (foSh s) ∧ foPar L (foSh p) (foSh q) < 2)
  --> ⊢ 0 = foZ t L (foSh p) (foSh q) (foSh r) (foSh s) * hB (foH p) (foH q) (foH r) (foH s) L
  · simp only [foZ, if_neg h, zero_mul]

theorem pk (t : ℕ) : PK (foZL t) := by
  simp only [PK, ZL_eq]
  --> ⊢ PosKernel fun u v => ∑ L ∈ range 9, foZ t L (foSh u.1) (foSh u.2) (foSh v.1) (foSh v.2) * hB (foH u.1) (foH u.2) (foH v.1) (foH v.2) L
  refine PosKernel.sum fun L _ => PosKernel.mul ?_ (PosKernel.sum fun M _ => posKernel_rank_one fun u : ℕ × ℕ => hCG L (foH u.1) (foH u.2) M)
  --> L : ℕ;  x✝ : L ∈ range 9  ⊢ PosKernel fun u v => foZ t L (foSh u.1) (foSh u.2) (foSh v.1) (foSh v.2)
  have e (b i j : ℕ) (h : j ≤ i) : foZT t L b i j = ∑ k ∈ range (foRank t L b), foF t L b i k * foF t L b j k := by
    rw [foZT]
    --> ⊢ (if j ≤ i ∧ i ≤ foSize L b then … else 0) = ∑ k ∈ range (foRank t L b), foF t L b i k * foF t L b j k
    split_ifs with g
    --> g : j ≤ i ∧ i ≤ foSize L b
    --> ⊢ ∑ k ∈ range (foRank t L b), foF t L b i k * foF t L b j k = ∑ k ∈ range (foRank t L b), foF t L b i k * foF t L b j k
    · rfl
    --> g : ¬(j ≤ i ∧ i ≤ foSize L b)  ⊢ 0 = ∑ k ∈ range (foRank t L b), foF t L b i k * foF t L b j k
    refine (sum_eq_zero fun k _ => mul_eq_zero_of_left ?_ _).symm
    --> k : ℕ;  x✝ : k ∈ range (foRank t L b)  ⊢ foF t L b i k = 0
    exact if_neg fun c => g ⟨h, c.2⟩
  refine (pk_blocks (fun u : ℕ × ℕ => foPar L (foSh u.1) (foSh u.2)) (foRank t L)
    fun b u k => foF t L b (foPos L (foSh u.1) (foSh u.2)) k).congr fun u v => ?_
  --> u v : ℕ × ℕ
  --> ⊢ (if foPar L (foSh u.1) (foSh u.2) = foPar L (foSh v.1) (foSh v.2) ∧ foPar L (foSh u.1) (foSh u.2) < 2 then ∑ k ∈ range (foRank t L (foPar L (foSh u.1) (foSh u.2))), foF t L (foPar L (foSh u.1) (foSh u.2)) (foPos L (foSh u.1) (foSh u.2)) k * foF t L (foPar L (foSh u.1) (foSh u.2)) (foPos L (foSh v.1) (foSh v.2)) k else 0) = …
  simp only [foZ]
  --> ⊢ … = if foPar L (foSh u.1) (foSh u.2) = foPar L (foSh v.1) (foSh v.2) ∧ foPar L (foSh u.1) (foSh u.2) < 2 then foZT t L (foPar L (foSh u.1) (foSh u.2)) (max (foPos L (foSh u.1) (foSh u.2)) (foPos L (foSh v.1) (foSh v.2))) (min (foPos L (foSh u.1) (foSh u.2)) (foPos L (foSh v.1) (foSh v.2))) else 0
  rw [e _ _ _ min_le_max]
  --> ⊢ … = if … then ∑ k ∈ range (foRank t L (foPar L (foSh u.1) (foSh u.2))), foF t L (foPar L (foSh u.1) (foSh u.2)) … k * foF t L (foPar L (foSh u.1) (foSh u.2)) … k else 0
  rcases le_total (foPos L (foSh u.1) (foSh u.2)) (foPos L (foSh v.1) (foSh v.2)) with g | g
  --> g : foPos L (foSh u.1) (foSh u.2) ≤ foPos L (foSh v.1) (foSh v.2)
  · rw [max_eq_right g, min_eq_left g]; /-> ⊢ … = if … then ∑ k ∈ …, foF t L (foPar L (foSh u.1) (foSh u.2)) (foPos L (foSh v.1) (foSh v.2)) k * foF t L (foPar L (foSh u.1) (foSh u.2)) (foPos L (foSh u.1) (foSh u.2)) k else 0 -/ simp only [mul_comm]
  --> g : foPos L (foSh v.1) (foSh v.2) ≤ foPos L (foSh u.1) (foSh u.2)
  · rw [max_eq_left g, min_eq_right g]

theorem rec_zero {K a b c d : ℕ} (h : ¬(foPar K a b = foPar K c d ∧ foPar K a b < 2)) (t L : ℕ) :
    hRec t (foL a) (foL b) (foL c) (foL d) L K = 0 := if_neg h

theorem W_zero {K a b c d : ℕ} (h : ¬(foPar K a b = foPar K c d ∧ foPar K a b < 2)) : foW0 K a b c d = 0 := by
  have z : foZ 0 K a b c d = 0 := if_neg h
  simp only [foW0, rec_zero h, z, zero_mul, sum_const_zero]; ring

theorem W_zero' {K a b c d : ℕ} (h : ¬(foPar K a b = foPar K c d ∧ foPar K a b < 2)) : foW0 K b a d c = 0 :=
  W_zero (by unfold foPar at h ⊢; /-> h : ¬(hPar K (foL a) (foL b) = hPar K (foL c) (foL d) ∧ hPar K (foL a) (foL b) < 2)  ⊢ ¬(hPar K (foL b) (foL a) = hPar K (foL d) (foL c) ∧ hPar K (foL b) (foL a) < 2) -/ rwa [hPar_comm K (foL b), hPar_comm K (foL d)])

theorem R_eq (K a b c d : ℕ) : foR K a b c d = ∑ n ∈ range 9, hRec 0 (foL a) (foL b) (foL c) (foL d) n K * foRad b d a c n := by
  rw [foR]
  --> ⊢ (if foPar K a b = foPar K c d ∧ foPar K a b < 2 then … else 0) = ∑ n ∈ range 9, hRec 0 (foL a) (foL b) (foL c) (foL d) n K * foRad b d a c n
  split_ifs with h
  --> h : foPar K a b = foPar K c d ∧ foPar K a b < 2
  --> ⊢ ∑ n ∈ range 9, hRec 0 (foL a) (foL b) (foL c) (foL d) n K * foRad b d a c n = ∑ n ∈ range 9, hRec 0 (foL a) (foL b) (foL c) (foL d) n K * foRad b d a c n
  · rfl
  --> h : ¬(foPar K a b = foPar K c d ∧ foPar K a b < 2)
  --> ⊢ 0 = ∑ n ∈ range 9, hRec 0 (foL a) (foL b) (foL c) (foL d) n K * foRad b d a c n
  · simp only [rec_zero h, zero_mul, sum_const_zero]

theorem t_φ (F : FragO.Facts) (p : ℕ) : Trial (φ p) :=
  trial_orb (fun e he => by linarith [F.1.1, F.1.2 e he]) _ _ _

variable (A : Ang.Facts) (F : FragO.Facts)
include A F

theorem ints {p q r s : ℕ} (hp : p < foN) (hq : q < foN) (hr : r < foN) (hs : s < foN) :
    HasInt (fun y => ker y * (φ p (y 0) * φ q (y 1) * (φ r (y 0) * φ s (y 1))))
      (∑ n ∈ range 9, foRad (foSh q) (foSh s) (foSh p) (foSh r) n * hAng (foH p) (foH q) (foH r) (foH s) n) := by
  obtain ⟨⟨g0, ex⟩, ob, -⟩ := F
  --> g0 : 0 < foGam;  ex : ∀ e < foNE, foGam / 4 < foEx e
  --> ob : ∀ p < foN, foSh p < foNS ∧ foH p < 25 ∧ hL (foH p) = foL (foSh p)
  have kg (n : ℕ) : 0 ≤ foKg n ∧ foKg n ≤ foGam := by unfold foKg; /-> ⊢ (0 ≤ if n = 0 then 0 else foGam) ∧ (if n = 0 then 0 else foGam) ≤ foGam -/ split_ifs <;> constructor <;> linarith
  have kp {e : ℕ} (he : e ∈ range foNEE) (j : ℕ) : 0 < foKp e j := by
    have he : e < foNE * foNE := mem_range.1 he
    unfold foKp
    --> ⊢ 0 < foEx (e / foNE) + foEx (e % foNE) - foKg (j / vRN) / 2
    linarith [ex _ (Nat.div_lt_of_lt_mul he), ex _ (Nat.mod_lt e (Nat.pos_of_lt_mul_left he)), (kg (j / vRN)).2]
  have ka (j : ℕ) : 0 ≤ foKa j := add_nonneg (abs_nonneg _) (by linarith [(kg (j / vRN)).1])
  refine (HasInt.sum (range foNEE) (foCC (foSh p) (foSh r)) fun e he => HasInt.sum (range foNEE) (foCC (foSh q) (foSh s)) fun f hf =>
    HasInt.sum (range foNJ) foKc fun j _ => dens_int A (kp he j) (kp hf j) (ka j) (ctr foAt)
      (ob p hp).2.1 (ob q hq).2.1 (ob r hr).2.1 (ob s hs).2.1).congr (fun y => ?_) ?_
  --> y : Config 2
  --> ⊢ ∑ i ∈ range foNEE, foCC (foSh p) (foSh r) i * ∑ i_1 ∈ range foNEE, foCC (foSh q) (foSh s) i_1 * ∑ i_2 ∈ range foNJ, foKc i_2 * (rexp (-foKa i_2 * ‖y 0 - y 1‖ ^ 2) * (dens (ctr foAt) (foKp i i_2) (foH p) (foH r) (y 0) * dens (ctr foAt) (foKp i_1 i_2) (foH q) (foH s) (y 1))) = …
  · rw [mul_mul_mul_comm]
    --> ⊢ … = ker y * (φ p (y 0) * φ r (y 0) * (φ q (y 1) * φ s (y 1)))
    simp only [φ, orb_mul]
    --> ⊢ … = ker y * ((∑ e ∈ range (foNE * foNE), foCo (foSh p) (e / foNE) * foCo (foSh r) (e % foNE) * (sph (ctr foAt) (foEx (e / foNE)) (foH p) (y 0) * sph (ctr foAt) (foEx (e % foNE)) (foH r) (y 0))) * ∑ e ∈ range (foNE * foNE), foCo (foSh q) (e / foNE) * foCo (foSh s) (e % foNE) * (sph (ctr foAt) (foEx (e / foNE)) (foH q) (y 1) * sph (ctr foAt) (foEx (e % foNE)) (foH s) (y 1)))
    rw [sum_mul_sum, mul_sum]
    --> ⊢ … = ∑ i ∈ range (foNE * foNE), ker y * ∑ j ∈ range (foNE * foNE), foCo (foSh p) (i / foNE) * foCo (foSh r) (i % foNE) * (sph (ctr foAt) (foEx (i / foNE)) (foH p) (y 0) * sph (ctr foAt) (foEx (i % foNE)) (foH r) (y 0)) * (foCo (foSh q) (j / foNE) * foCo (foSh s) (j % foNE) * (sph (ctr foAt) (foEx (j / foNE)) (foH q) (y 1) * sph (ctr foAt) (foEx (j % foNE)) (foH s) (y 1)))
    refine sum_congr rfl fun e _ => ?_
    --> e : ℕ;  x✝ : e ∈ range (foNE * foNE)  ⊢ (long)
    rw [mul_sum, mul_sum]
    refine sum_congr rfl fun f _ => ?_
    --> f : ℕ;  x✝ : f ∈ range (foNE * foNE)  ⊢ (long)
    rw [ker_eq, sum_mul, mul_sum, mul_sum]
    refine sum_congr rfl fun j _ => ?_
    --> j : ℕ;  x✝ : j ∈ range foNJ  ⊢ (long)
    simp only [foKp, sph_mul, foCC]; ring
  simp only [mul_sum (range 9), sum_comm (t := range 9) (s := range foNJ), sum_comm (t := range 9) (s := range foNEE)]
  refine sum_congr rfl fun n hn => ?_
  --> n : ℕ;  hn : n ∈ range 9  ⊢ (long)
  rcases A.2.2.2.2.1 _ (ob p hp).2.1 _ (ob q hq).2.1 _ (ob r hr).2.1 _ (ob s hs).2.1 n (mem_range.1 hn) with h | h
  swap
  --> h : hAng (foH p) (foH q) (foH r) (foH s) n = 0  ⊢ (long)
  · simp only [h, mul_zero, sum_const_zero]
  --> h : hUse n (hL (foH p) + hL (foH r)) (hL (foH q) + hL (foH s)) = 1  ⊢ (long)
  rw [(ob p hp).2.2, (ob q hq).2.2, (ob r hr).2.2, (ob s hs).2.2] at h ⊢
  --> h : hUse n (foL (foSh p) + foL (foSh r)) (foL (foSh q) + foL (foSh s)) = 1  ⊢ (long)
  simp only [foRad, foT1, foPr, if_pos h, sum_mul, mul_sum]
  refine sum_congr rfl fun e _ => sum_congr rfl fun f _ => sum_congr rfl fun j _ => ?_
  --> e : ℕ;  x✝² : e ∈ range foNEE;  f : ℕ;  x✝¹ : f ∈ range foNEE;  j : ℕ;  x✝ : j ∈ range foNJ  ⊢ (long)
  rw [foKsp, foKup, foKtp, foKs, foKu]
  generalize 1 / √(foKp f j + foKa j) = u
  --> u : ℝ  ⊢ (long)
  generalize 1 / √(foKp e j + _) = v
  --> v : ℝ
  --> ⊢ foCC (foSh p) (foSh r) e * (foCC (foSh q) (foSh s) f * (foKc j * (v ^ (foL (foSh p) + foL (foSh r) + 3) * u ^ (foL (foSh q) + foL (foSh s) + 3) * (foKa j * v * u) ^ n * …))) = foCC (foSh p) (foSh r) e * (foCC (foSh q) (foSh s) f * (v ^ (foL (foSh p) + foL (foSh r) + 3) * (foKc j * u ^ (foL (foSh q) + foL (foSh s) + 3)) * (foKa j * v * u) ^ n)) * hAng (foH p) (foH q) (foH r) (foH s) n
  ring

theorem bound (B : Base.Facts) (R : Rad.Facts) (hS : psd foN fun p q => SpinOrbitals.δ p q - ov (φ p) (φ q))
    {ψ : Config 28 → ℝ} (hψ : Test ψ) (hP : Pauli 14 ψ) (h1 : ∫ x, ψ x ^ 2 = 1) :
    ∑ p ∈ range foN, ∑ r ∈ range foN, foK p r * rdm ψ (φ p) (φ r) - foE ≤ pairE ψ (fragV (ctr foAt) foGam foOff) := by
  have ⟨_, ob, cnt, l1, l2, bd, eta, ps, _⟩ := F
  --> left✝ : 0 < foGam ∧ ∀ e < foNE, foGam / 4 < foEx e
  --> ob : ∀ p < foN, foSh p < foNS ∧ foH p < 25 ∧ hL (foH p) = foL (foSh p)
  --> cnt : ∀ a < foNS, foL a < 5 ∧ ∀ m < 25, (∑ p ∈ range foN, if foSh p = a ∧ foH p = m then 1 else 0) = ∑ k ∈ range (2 * foL a + 1), if foL a * foL a + k = m then 1 else 0
  --> l1 : ∀ L < 9, ∀ b < 2, ∀ i < foSize L b, foPa L b i < foNS ∧ foPb L b i < foNS ∧ foPar L (foPa L b i) (foPb L b i) = b ∧ foPos L (foPa L b i) (foPb L b i) = i
  --> l2 : ∀ L < 9, ∀ a < foNS, ∀ b < foNS, 2 ≤ foPar L a b ∨ foPos L a b < foSize L (foPar L a b) ∧ foPa L (foPar L a b) (foPos L a b) = a ∧ foPb L (foPar L a b) (foPos L a b) = b
  --> bd : ∀ a < foNS, ∀ b < foNS, ∀ c < foNS, ∀ d < foNS, ∀ L < 9, |foRad b d a c L| ≤ foRho 0 L ∧ |foZ 1 L a b c d - foZ 2 L a b c d| ≤ foRho 1 L ∧ |foZ 2 L a b c d| ≤ foRho 2 L ∧ |foR L a b c d| ≤ foRhoR
  --> eta : (25 * ∑ L ∈ range 9, foRho 0 L * hEps 0 L) * ↑foN ^ 4 + ↑(153 ^ 2) * ↑foNS ^ 4 * foRhoR * hEpsO * (2 + 153 * hEpsO) ≤ foEta
  --> ps : ∀ u < 3, ∀ v < 3, ∀ b < 2, psd (foSize (3 * u + v) b) fun i j => 2 * foX (3 * u + v) b i j - foP (3 * u + v) b (max i j) (min i j) - foW (3 * u + v) (foPa (3 * u + v) b i) (foPb (3 * u + v) b i) (foPa (3 * u + v) b j) (foPb (3 * u + v) b j)
  --> right✝ : True
  have ⟨⟨e0, _⟩, c1, orth, cz, _, rcp, _⟩ := A
  --> e0 : 0 ≤ hEpsO
  --> right✝¹ : ∀ m < 25, hL m ≤ 4 ∧ ∀ t < hT m, Numerics.hP m t 0 + Numerics.hP m t 1 + Numerics.hP m t 2 = hL m
  --> c1 : ∀ m < 25, ∀ n < 25, ∑ L ∈ range 9, ∑ M ∈ range 17, |hCG L m n M| ≤ 5
  --> orth : ∀ L < 9, ∀ M < 17, ∀ K < 9, ∀ N < 2 * K + 1, ∀ a < 5, ∀ b < 5, 2 ≤ hPar K a b ∨ |∑ m ∈ range (2 * a + 1), ∑ n ∈ range (2 * b + 1), hCG L (a * a + m) (b * b + n) M * hCG K (a * a + m) (b * b + n) N - if L = K ∧ M = N then 1 else 0| ≤ hEpsO
  --> cz : ∀ L < 9, ∀ M < 17, ∀ m < 25, ∀ n < 25, M < 2 * L + 1 ∨ hCG L m n M = 0
  --> left✝ : ∀ a < 25, ∀ b < 25, ∀ c < 25, ∀ d < 25, ∀ n < 9, hUse n (hL a + hL c) (hL b + hL d) = 1 ∨ hAng a b c d n = 0
  --> rcp : ∀ t < 3, ∀ a < 25, ∀ b < 25, ∀ c < 25, ∀ d < 25, ∀ L < 9, |hFam t a b c d L - ∑ K ∈ range 9, hRec t (hL a) (hL b) (hL c) (hL d) L K * hB a b c d K| ≤ hEps t L
  --> right✝ : (∀ L < 9, ∀ m < 25, ∀ n < 25, ∀ M < 17, ∀ k < 3, hCGd L n m M k = hSg L (hPar L (hL m) (hL n)) * hCGd L m n M k) ∧ True
  have hw : Weight (fragV (ctr foAt) foGam foOff) := (slow_fragV B (ctr foAt) foGam foOff (0 : Fin 2) 1).weight
  have rc (t : ℕ) (ht : t < 3) {p q r s : ℕ} (hp : p < foN) (hq : q < foN) (hr : r < foN) (hs : s < foN) :=
    rcp t ht _ (ob p hp).2.1 _ (ob q hq).2.1 _ (ob r hr).2.1 _ (ob s hs).2.1
  --> rc : ∀ t < 3, ∀ {p q r s : ℕ}, p < foN → q < foN → r < foN → s < foN → ∀ L < 9, |hFam t (foH p) (foH q) (foH r) (foH s) L - ∑ K ∈ range 9, hRec t (hL (foH p)) (hL (foH q)) (hL (foH r)) (hL (foH s)) L K * hB (foH p) (foH q) (foH r) (foH s) K| ≤ hEps t L
  have b4 {p q r s : ℕ} (hp : p < foN) (hq : q < foN) (hr : r < foN) (hs : s < foN) :=
    bd _ (ob p hp).1 _ (ob q hq).1 _ (ob r hr).1 _ (ob s hs).1
  --> b4 : ∀ {p q r s : ℕ}, p < foN → q < foN → r < foN → s < foN → ∀ L < 9, |foRad (foSh q) (foSh s) (foSh p) (foSh r) L| ≤ foRho 0 L ∧ |foZ 1 L (foSh p) (foSh q) (foSh r) (foSh s) - foZ 2 L (foSh p) (foSh q) (foSh r) (foSh s)| ≤ foRho 1 L ∧ |foZ 2 L (foSh p) (foSh q) (foSh r) (foSh s)| ≤ foRho 2 L ∧ |foR L (foSh p) (foSh q) (foSh r) (foSh s)| ≤ foRhoR
  refine pair_bound foN pk (W := fun p q r s => ∑ K ∈ range 9,
    foW0 K (foSh p) (foSh q) (foSh r) (foSh s) * hB (foH p) (foH q) (foH r) (foH s) K) (fun p hp q hq r hr s hs => ?_)
    (fun p => (t_φ F p).rapid) hS hw (fun u hu => ?_) hψ hP h1
  --> p : ℕ;  hp : p < foN;  q : ℕ;  hq : q < foN;  r : ℕ;  hr : r < foN;  s : ℕ;  hs : s < foN
  --> ⊢ |foZL 0 p q r s + (foZL 1 p r s q - foZL 2 p r s q) - 2 * foZL 2 p s r q - ∑ K ∈ range 9, foW0 K (foSh p) (foSh q) (foSh r) (foSh s) * hB (foH p) (foH q) (foH r) (foH s) K| ≤ ∑ L ∈ range 9, foRho 1 L * hEps 1 L + 2 * ∑ L ∈ range 9, foRho 2 L * hEps 2 L
  · have r1 := recouple (fun L hL => (b4 hp hr hs hq L hL).2.1) (rc 1 (by omega) hp hq hr hs)
    --> r1 : |∑ t ∈ range 9, (foZ 1 t (foSh p) (foSh r) (foSh s) (foSh q) - foZ 2 t (foSh p) (foSh r) (foSh s) (foSh q)) * hFam 1 (foH p) (foH q) (foH r) (foH s) t - ∑ k ∈ range 9, (∑ t ∈ range 9, hRec 1 (hL (foH p)) (hL (foH q)) (hL (foH r)) (hL (foH s)) t k * (foZ 1 t (foSh p) (foSh r) (foSh s) (foSh q) - foZ 2 t (foSh p) (foSh r) (foSh s) (foSh q))) * hB (foH p) (foH q) (foH r) (foH s) k| ≤ ∑ t ∈ range 9, foRho 1 t * hEps 1 t
    have r2 := recouple (fun L hL => (b4 hp hs hr hq L hL).2.2.1) (rc 2 (by omega) hp hq hr hs)
    --> r2 : |∑ t ∈ range 9, foZ 2 t (foSh p) (foSh s) (foSh r) (foSh q) * hFam 2 (foH p) (foH q) (foH r) (foH s) t - ∑ k ∈ range 9, (∑ t ∈ range 9, hRec 2 (hL (foH p)) (hL (foH q)) (hL (foH r)) (hL (foH s)) t k * foZ 2 t (foSh p) (foSh s) (foSh r) (foSh q)) * hB (foH p) (foH q) (foH r) (foH s) k| ≤ ∑ t ∈ range 9, foRho 2 t * hEps 2 t
    refine le_trans (le_of_eq (congrArg _ ?_)) ((abs_sub _ _).trans (add_le_add r1 (abs_mul_le_of abs_two.le r2)))
    rw [(ob p hp).2.2, (ob q hq).2.2, (ob r hr).2.2, (ob s hs).2.2]
    simp only [ZL_eq, ← sum_sub_distrib, mul_sum _ _ (2 : ℝ), ← sum_add_distrib]
    refine sum_congr rfl fun K _ => ?_
    --> K : ℕ;  x✝ : K ∈ range 9  ⊢ (long)
    have m (t : ℕ) {p q r s : ℕ} (hp : p < foN) (hq : q < foN) (hr : r < foN) (hs : s < foN) :
        foZ t K (foSh p) (foSh q) (foSh r) (foSh s) * hB (foH p) (foH q) (foH r) (foH s) K =
        foZ t K (foSh p) (foSh q) (foSh r) (foSh s) * hBm (foH p) (foH q) (foH r) (foH s) K := by
      rw [hBm, (ob p hp).2.2, (ob q hq).2.2, (ob r hr).2.2, (ob s hs).2.2]
      --> ⊢ … = … * if hPar K (foL (foSh p)) (foL (foSh q)) = hPar K (foL (foSh r)) (foL (foSh s)) then hB (foH p) (foH q) (foH r) (foH s) K else 0
      split_ifs with h
      --> h : hPar K (foL (foSh p)) (foL (foSh q)) = hPar K (foL (foSh r)) (foL (foSh s))
      --> ⊢ foZ t K (foSh p) (foSh q) (foSh r) (foSh s) * hB (foH p) (foH q) (foH r) (foH s) K = foZ t K (foSh p) (foSh q) (foSh r) (foSh s) * hB (foH p) (foH q) (foH r) (foH s) K
      · rfl
      --> h : ¬hPar K (foL (foSh p)) (foL (foSh q)) = hPar K (foL (foSh r)) (foL (foSh s))
      --> ⊢ foZ t K (foSh p) (foSh q) (foSh r) (foSh s) * hB (foH p) (foH q) (foH r) (foH s) K = foZ t K (foSh p) (foSh q) (foSh r) (foSh s) * 0
      · rw [show foZ t K (foSh p) (foSh q) (foSh r) (foSh s) = 0 from if_neg fun g => h g.1, zero_mul, zero_mul]
    simp only [foW0, hFam, if_true, one_ne_zero, if_false, OfNat.ofNat_ne_zero, OfNat.ofNat_ne_one]
    linear_combination m 1 hp hr hs hq - m 2 hp hr hs hq - 2 * m 2 hp hs hr hq
  --> u : Config 2 → ℝ;  hu : Test u
  --> ⊢ (Q2 (range foN ×ˢ range foN) (fun a b => (∑ K ∈ range 9, foW0 K (foSh a.1) (foSh a.2) (foSh b.1) (foSh b.2) * hB (foH a.1) (foH a.2) (foH b.1) (foH b.2) K + ∑ K ∈ range 9, foW0 K (foSh a.2) (foSh a.1) (foSh b.2) (foSh b.1) * hB (foH a.2) (foH a.1) (foH b.2) (foH b.1) K) / 2) fun a => ∫ (y : Config 2), φ a.1 (y 0) * φ a.2 (y 1) * u y) ≤ ∫ (y : Config 2), fragV (ctr foAt) foGam foOff y * u y ^ 2
  have mem {a b : ℕ} {u : ℕ × ℕ} : u ∈ range a ×ˢ range b ↔ u.1 < a ∧ u.2 < b := by simp
  have lift (Z : ℕ → ℝ) (a b c d : ℕ) : ∑ k ∈ range 9 ×ˢ range 17, Z k.1 * (hCG k.1 a b k.2 * hCG k.1 c d k.2) =
      ∑ K ∈ range 9, Z K * hB a b c d K := by simp only [sum_product, hB, mul_sum]
  obtain ⟨x, hx⟩ := baz_lift (I := range foN ×ˢ range foN) (U := range foNS ×ˢ range foNS) (Λ := range 9 ×ˢ range 17)
    (σ := fun i => (foSh i.1, foSh i.2)) (c := fun k i => hCG k.1 (foH i.1) (foH i.2) k.2)
    (fun i hi => mem.2 ⟨(ob _ (mem.1 hi).1).1, (ob _ (mem.1 hi).2).1⟩)
    (W := fun k u v => foW k.1 u.1 u.2 v.1 v.2) (R := fun k u v => foR k.1 u.1 u.2 v.1 v.2)
    (T := fun i j => ∑ n ∈ range 9, foRad (foSh i.2) (foSh j.2) (foSh i.1) (foSh j.1) n * hAng (foH i.1) (foH i.2) (foH j.1) (foH j.2) n)
    (ok := fun k u => k.2 < 2 * k.1 + 1 ∧ foPar k.1 u.1 u.2 < 2) (η := foEta) (ρ := foRhoR)
    (τ := ∑ L ∈ range 9, foRho 0 L * hEps 0 L) e0
    (by
      rintro ⟨L, M⟩ hk w w0
      --> L M : ℕ;  hk : (L, M) ∈ range 9 ×ˢ range 17;  w : ℕ × ℕ → ℝ
      --> w0 : (∀ i ∈ range foN ×ˢ range foN, hCG (L, M).1 (foH i.1) (foH i.2) (L, M).2 = 0) → w = 0
      --> ⊢ ∃ y, (∀ (u : ℕ × ℕ), ¬((L, M).2 < 2 * (L, M).1 + 1 ∧ foPar (L, M).1 u.1 u.2 < 2) → y u = 0) ∧ QQ (range foNS ×ˢ range foNS) (fun u v => foW (L, M).1 u.1 u.2 v.1 v.2) w ≤ 2 * ∑ u ∈ range foNS ×ˢ range foNS, y u * w u - QQ (range foNS ×ˢ range foNS) (fun u v => foR (L, M).1 u.1 u.2 v.1 v.2) y - foEta * ∑ u ∈ range foNS ×ˢ range foNS, y u ^ 2
      obtain ⟨hL, hM⟩ : L < 9 ∧ M < 17 := mem.1 hk
      by_cases g : M < 2 * L + 1
      swap
      --> g : ¬M < 2 * L + 1
      · rw [w0 fun i hi => (cz L hL M hM _ (ob _ (mem.1 hi).1).2.1 _ (ob _ (mem.1 hi).2).2.1).resolve_left g]
        --> ⊢ ∃ y, … ∧ QQ (range foNS ×ˢ range foNS) … 0 ≤ 2 * ∑ u ∈ range foNS ×ˢ range foNS, y u * 0 u - … - …
        exact ⟨0, fun _ _ => rfl, by simp [QQ]⟩
      --> g : M < 2 * L + 1
      obtain ⟨y, y0, hy⟩ := baz_block (U := range foNS ×ˢ range foNS) (par := fun u => foPar L u.1 u.2) (pos := fun u => foPos L u.1 u.2)
        (n := foSize L) (e := fun b i => (foPa L b i, foPb L b i)) (W := fun u v => foW L u.1 u.2 v.1 v.2)
        (R := fun u v => foR L u.1 u.2 v.1 v.2) (X := foX L) (A := foA L) (P := foP L) (η := foEta)
        (fun b hb i hi => have h := l1 L hL b hb i hi; ⟨mem.2 ⟨h.1, h.2.1⟩, h.2.2⟩)
        (fun u hu h => have k := (l2 L hL _ (mem.1 hu).1 _ (mem.1 hu).2).resolve_left h.not_ge; ⟨k.1, Prod.ext k.2.1 k.2.2⟩)
        (fun u v h => ⟨by simp only [foW, W_zero h, W_zero' h]; ring, if_neg h⟩)
        (fun b i hi j hj => by simp only [foA, foRB, if_pos (max_lt hi hj), if_pos (max_lt hj hi)])
        (fun b i hi j hj => by
          --> b i : ℕ;  hi : i < foSize L b;  j : ℕ;  hj : j ≤ i
          --> ⊢ foP L b i j = ∑ k ∈ range (foSize L b), foX L b i k * ∑ l ∈ range (foSize L b), foX L b j l * foA L b k l
          rw [foP, if_pos ⟨hj, hi⟩]
          --> ⊢ ∑ k ∈ range (foSize L b), foX L b i k * foAX L b j k = …
          exact sum_congr rfl fun k hk => by rw [foAX, if_pos (max_lt (hj.trans_lt hi) (mem_range.1 hk))])
        (by have := ps (L / 3) (by omega) (L % 3) (by omega); rwa [Nat.div_add_mod] at this) w
      --> y : ℕ × ℕ → ℝ;  y0 : ∀ (u : ℕ × ℕ), ¬foPar L u.1 u.2 < 2 → y u = 0
      --> hy : QQ (range foNS ×ˢ range foNS) (fun u v => foW L u.1 u.2 v.1 v.2) w ≤ 2 * ∑ u ∈ range foNS ×ˢ range foNS, y u * w u - QQ (range foNS ×ˢ range foNS) (fun u v => foR L u.1 u.2 v.1 v.2) y - foEta * ∑ u ∈ range foNS ×ˢ range foNS, y u ^ 2
      exact ⟨y, fun u h => y0 u fun k => h ⟨g, k⟩, hy⟩)
    (by
      --> ⊢ ∀ k ∈ range 9 ×ˢ range 17, ∀ l ∈ range 9 ×ˢ range 17, ∀ u ∈ range foNS ×ˢ range foNS, l.2 < 2 * l.1 + 1 ∧ foPar l.1 u.1 u.2 < 2 → |∑ i ∈ range foN ×ˢ range foN with (foSh i.1, foSh i.2) = u, hCG k.1 (foH i.1) (foH i.2) k.2 * hCG l.1 (foH i.1) (foH i.2) l.2 - if k = l then 1 else 0| ≤ hEpsO
      rintro ⟨L, M⟩ hk ⟨K, N⟩ hl ⟨a, b⟩ hu ⟨o1, o2⟩
      --> L M : ℕ;  hk : (L, M) ∈ range 9 ×ˢ range 17;  K N : ℕ;  hl : (K, N) ∈ range 9 ×ˢ range 17;  a b : ℕ
      --> hu : (a, b) ∈ range foNS ×ˢ range foNS;  o1 : (K, N).2 < 2 * (K, N).1 + 1
      --> o2 : foPar (K, N).1 (a, b).1 (a, b).2 < 2
      --> ⊢ |∑ i ∈ range foN ×ˢ range foN with (foSh i.1, foSh i.2) = (a, b), hCG (L, M).1 (foH i.1) (foH i.2) (L, M).2 * hCG (K, N).1 (foH i.1) (foH i.2) (K, N).2 - if (L, M) = (K, N) then 1 else 0| ≤ hEpsO
      have re {a : ℕ} (ha : a < foNS) (G : ℕ → ℝ) :
          ∑ p ∈ range foN with foSh p = a, G (foH p) = ∑ m ∈ range (2 * foL a + 1), G (foL a * foL a + m) :=
        count_sum (fun p hp => (ob p (mem_range.1 (mem_filter.1 hp).1)).2.1)
          (fun m hm => by nlinarith [mem_range.1 hm, (cnt a ha).1])
          (fun m hm => by rw [← (cnt a ha).2 m hm, sum_filter]; simp only [ite_and]) G
      refine le_trans (le_of_eq (congrArg _ ?_)) ((orth L (mem.1 hk).1 M (mem.1 hk).2 K (mem.1 hl).1 N o1
        _ (cnt a (mem.1 hu).1).1 _ (cnt b (mem.1 hu).2).1).resolve_left o2.not_ge)
      --> ⊢ (… - if (L, M) = (K, N) then 1 else 0) = ∑ m ∈ range (2 * foL a + 1), ∑ n ∈ range (2 * foL b + 1), hCG L (foL a * foL a + m) (foL b * foL b + n) M * hCG K (foL a * foL a + m) (foL b * foL b + n) N - if L = K ∧ M = N then 1 else 0
      simp only [Prod.mk.injEq]
      --> ⊢ (∑ x ∈ range foN ×ˢ range foN with foSh x.1 = a ∧ foSh x.2 = b, hCG L (foH x.1) (foH x.2) M * hCG K (foH x.1) (foH x.2) N - if L = K ∧ M = N then 1 else 0) = …
      rw [filter_product (fun p => foSh p = a) (fun p => foSh p = b), sum_product,
        re (mem.1 hu).1 fun m => ∑ q ∈ range foN with foSh q = b, hCG L m (foH q) M * hCG K m (foH q) N]
      --> ⊢ (∑ m ∈ range (2 * foL (a, b).1 + 1), ∑ q ∈ range foN with foSh q = b, hCG L (foL (a, b).1 * foL (a, b).1 + m) (foH q) M * hCG K (foL (a, b).1 * foL (a, b).1 + m) (foH q) N - if L = K ∧ M = N then 1 else 0) = …
      congr 1
      --> ⊢ ∑ m ∈ range (2 * foL (a, b).1 + 1), ∑ q ∈ range foN with foSh q = b, hCG L (foL (a, b).1 * foL (a, b).1 + m) (foH q) M * hCG K (foL (a, b).1 * foL (a, b).1 + m) (foH q) N = ∑ m ∈ range (2 * foL a + 1), ∑ n ∈ range (2 * foL b + 1), hCG L (foL a * foL a + m) (foL b * foL b + n) M * hCG K (foL a * foL a + m) (foL b * foL b + n) N
      exact sum_congr rfl fun m _ => re (mem.1 hu).2 fun n => hCG L _ n M * hCG K _ n N)
    (fun i hi => by rw [sum_product]; /-> i : ℕ × ℕ;  hi : i ∈ range foN ×ˢ range foN  ⊢ ∑ x ∈ range 9, ∑ y ∈ range 17, |hCG (x, y).1 (foH i.1) (foH i.2) (x, y).2| ≤ 5 -/ exact c1 _ (ob _ (mem.1 hi).1).2.1 _ (ob _ (mem.1 hi).2).2.1)
    (fun k hk u hu v hv => (bd _ (mem.1 hu).1 _ (mem.1 hu).2 _ (mem.1 hv).1 _ (mem.1 hv).2 _ (mem.1 hk).1).2.2.2)
    (by
      --> ⊢ ∀ i ∈ range foN ×ˢ range foN, ∀ j ∈ range foN ×ˢ range foN, |∑ n ∈ range 9, foRad (foSh i.2) (foSh j.2) (foSh i.1) (foSh j.1) n * hAng (foH i.1) (foH i.2) (foH j.1) (foH j.2) n - ∑ k ∈ range 9 ×ˢ range 17, foR k.1 (foSh i.1, foSh i.2).1 (foSh i.1, foSh i.2).2 (foSh j.1, foSh j.2).1 (foSh j.1, foSh j.2).2 * (hCG k.1 (foH i.1) (foH i.2) k.2 * hCG k.1 (foH j.1) (foH j.2) k.2)| ≤ ∑ L ∈ range 9, foRho 0 L * hEps 0 L
      intro i hi j hj
      --> i : ℕ × ℕ;  hi : i ∈ range foN ×ˢ range foN;  j : ℕ × ℕ;  hj : j ∈ range foN ×ˢ range foN
      obtain ⟨hp, hq⟩ := mem.1 hi
      --> hp : i.1 < foN;  hq : i.2 < foN
      obtain ⟨hr, hs⟩ := mem.1 hj
      --> hr : j.1 < foN;  hs : j.2 < foN
      have r0 := recouple (fun L hL => (b4 hp hq hr hs L hL).1) (rc 0 (by omega) hp hq hr hs)
      --> r0 : |∑ t ∈ range 9, foRad (foSh i.2) (foSh j.2) (foSh i.1) (foSh j.1) t * hFam 0 (foH i.1) (foH i.2) (foH j.1) (foH j.2) t - ∑ k ∈ range 9, (∑ t ∈ range 9, hRec 0 (hL (foH i.1)) (hL (foH i.2)) (hL (foH j.1)) (hL (foH j.2)) t k * foRad (foSh i.2) (foSh j.2) (foSh i.1) (foSh j.1) t) * hB (foH i.1) (foH i.2) (foH j.1) (foH j.2) k| ≤ ∑ t ∈ range 9, foRho 0 t * hEps 0 t
      rw [(ob _ hp).2.2, (ob _ hq).2.2, (ob _ hr).2.2, (ob _ hs).2.2] at r0
      --> r0 : |… - ∑ k ∈ range 9, (∑ t ∈ range 9, hRec 0 (foL (foSh i.1)) (foL (foSh i.2)) (foL (foSh j.1)) (foL (foSh j.2)) t k * …) * …| ≤ ∑ t ∈ range 9, foRho 0 t * hEps 0 t
      rw [lift fun K => foR K (foSh i.1) (foSh i.2) (foSh j.1) (foSh j.2)]
      --> ⊢ |… - ∑ K ∈ range 9, foR K (foSh i.1) (foSh i.2) (foSh j.1) (foSh j.2) * hB (foH i.1) (foH i.2) (foH j.1) (foH j.2) K| ≤ ∑ L ∈ range 9, foRho 0 L * hEps 0 L
      simp only [R_eq]
      --> ⊢ |… - ∑ x ∈ range 9, (∑ n ∈ range 9, hRec 0 (foL (foSh i.1)) (foL (foSh i.2)) (foL (foSh j.1)) (foL (foSh j.2)) n x * foRad (foSh i.2) (foSh j.2) (foSh i.1) (foSh j.1) n) * hB (foH i.1) (foH i.2) (foH j.1) (foH j.2) x| ≤ ∑ L ∈ range 9, foRho 0 L * hEps 0 L
      exact r0)
    (by simp only [card_product, card_range]; push_cast at eta ⊢; /-> eta : … + 23409 * ↑foNS ^ 4 * foRhoR * hEpsO * (2 + 153 * hEpsO) ≤ foEta  ⊢ (25 * ∑ L ∈ range 9, foRho 0 L * hEps 0 L) * (↑foN * ↑foN) ^ 2 + (153 * (↑foNS * ↑foNS)) ^ 2 * foRhoR * hEpsO * (2 + 153 * hEpsO) ≤ foEta -/ linarith only [eta])
    fun a => ∫ y, φ a.1 (y 0) * φ a.2 (y 1) * u y
  --> x : ℕ × ℕ → ℝ
  refine le_trans (le_of_eq ?_) (hx.trans (baz_int (K := ker) (Φ := fun a y => φ a.1 (y 0) * φ a.2 (y 1)) hw hu
    (fun a => (t_φ F _).rapid.pair (t_φ F _).rapid) ?_
    (fun i hi j hj => ints A F (mem.1 hi).1 (mem.1 hi).2 (mem.1 hj).1 (mem.1 hj).2) x))
  --> ⊢ … = QQ (range foN ×ˢ range foN) (fun i j => ∑ k ∈ range 9 ×ˢ range 17, foW k.1 (foSh i.1, foSh i.2).1 (foSh i.1, foSh i.2).2 (foSh j.1, foSh j.2).1 (foSh j.1, foSh j.2).2 * (hCG k.1 (foH i.1) (foH i.2) k.2 * hCG k.1 (foH j.1) (foH j.2) k.2)) fun a => ∫ (y : Config 2), φ a.1 (y 0) * φ a.2 (y 1) * u y
  · refine sum_congr rfl fun i hi => sum_congr rfl fun j hj => congrArg (· * _) ?_
    --> i : ℕ × ℕ;  hi : i ∈ range foN ×ˢ range foN;  j : ℕ × ℕ;  hj : j ∈ range foN ×ˢ range foN  ⊢ (long)
    obtain ⟨hp, hq⟩ := mem.1 hi
    --> hp : i.1 < foN;  hq : i.2 < foN  ⊢ (long)
    obtain ⟨hr, hs⟩ := mem.1 hj
    --> hr : j.1 < foN;  hs : j.2 < foN  ⊢ (long)
    refine Eq.trans ?_ (lift (fun K => foW K (foSh i.1) (foSh i.2) (foSh j.1) (foSh j.2)) _ _ _ _).symm
    --> ⊢ … i j = ∑ K ∈ range 9, foW K (foSh i.1) (foSh i.2) (foSh j.1) (foSh j.2) * hB (foH i.1) (foH i.2) (foH j.1) (foH j.2) K
    beta_reduce
    --> ⊢ (∑ K ∈ range 9, foW0 K (foSh i.1) (foSh i.2) (foSh j.1) (foSh j.2) * … + ∑ K ∈ range 9, foW0 K (foSh i.2) (foSh i.1) (foSh j.2) (foSh j.1) * hB (foH i.2) (foH i.1) (foH j.2) (foH j.1) K) / 2 = ∑ K ∈ range 9, foW K (foSh i.1) (foSh i.2) (foSh j.1) (foSh j.2) * hB (foH i.1) (foH i.2) (foH j.1) (foH j.2) K
    rw [← sum_add_distrib, sum_div]
    --> ⊢ ∑ i_1 ∈ range 9, (foW0 i_1 (foSh i.1) (foSh i.2) (foSh j.1) (foSh j.2) * hB (foH i.1) (foH i.2) (foH j.1) (foH j.2) i_1 + foW0 i_1 (foSh i.2) (foSh i.1) (foSh j.2) (foSh j.1) * hB (foH i.2) (foH i.1) (foH j.2) (foH j.1) i_1) / 2 = …
    refine sum_congr rfl fun K hK => ?_
    --> K : ℕ;  hK : K ∈ range 9
    --> ⊢ (foW0 K (foSh i.1) (foSh i.2) (foSh j.1) (foSh j.2) * … + foW0 K (foSh i.2) (foSh i.1) (foSh j.2) (foSh j.1) * hB (foH i.2) (foH i.1) (foH j.2) (foH j.1) K) / 2 = foW K (foSh i.1) (foSh i.2) (foSh j.1) (foSh j.2) * hB (foH i.1) (foH i.2) (foH j.1) (foH j.2) K
    by_cases h : foPar K (foSh i.1) (foSh i.2) = foPar K (foSh j.1) (foSh j.2) ∧ foPar K (foSh i.1) (foSh i.2) < 2
    --> h : foPar K (foSh i.1) (foSh i.2) = foPar K (foSh j.1) (foSh j.2) ∧ foPar K (foSh i.1) (foSh i.2) < 2
    · rw [foW, hB_swap A (mem_range.1 hK) (ob _ hp).2.1 (ob _ hq).2.1 (ob _ hr).2.1 (ob _ hs).2.1
        (by rw [(ob _ hp).2.2, (ob _ hq).2.2, (ob _ hr).2.2, (ob _ hs).2.2]; /-> ⊢ hPar K (foL (foSh i.1)) (foL (foSh i.2)) = hPar K (foL (foSh j.1)) (foL (foSh j.2)) -/ exact h.1)]
      --> ⊢ (… + … * …) / 2 = (foW0 K (foSh i.1) (foSh i.2) (foSh j.1) (foSh j.2) + foW0 K (foSh i.2) (foSh i.1) (foSh j.2) (foSh j.1)) / 2 * hB (foH i.1) (foH i.2) (foH j.1) (foH j.2) K
      ring
    --> h : ¬(foPar K (foSh i.1) (foSh i.2) = foPar K (foSh j.1) (foSh j.2) ∧ foPar K (foSh i.1) (foSh i.2) < 2)
    · rw [foW, W_zero h, W_zero' h]; ring
  --> ⊢ ∀ᵐ (y : Config 2), 0 ≤ fragV (ctr foAt) foGam foOff y ∧ 1 ≤ ker y * fragV (ctr foAt) foGam foOff y
  filter_upwards [ae_distinct] with y hy
  --> y : Config 2;  hy : ∀ (i j : Fin 2), i ≠ j → y i ≠ y j
  obtain ⟨v0, v1⟩ := vR_vS B R (norm_sub_pos_iff.2 (hy 0 1 (by decide)))
  --> v0 : 0 ≤ vS ‖y 0 - y 1‖;  v1 : 1 ≤ vR ‖y 0 - y 1‖ * vS ‖y 0 - y 1‖
  have := one_pos.trans_le (iot_ge (ctr foAt) foGam foOff (y 0) (y 1))
  --> this : 0 < iot (ctr foAt) foGam foOff (y 0) (y 1)
  unfold ker fragV
  --> ⊢ 0 ≤ vS ‖y 0 - y 1‖ * (iot (ctr foAt) foGam foOff (y 0) (y 1))⁻¹ ∧ 1 ≤ iot (ctr foAt) foGam foOff (y 0) (y 1) * vR ‖y 0 - y 1‖ * (vS ‖y 0 - y 1‖ * (iot (ctr foAt) foGam foOff (y 0) (y 1))⁻¹)
  exact ⟨by positivity, v1.trans_eq (by field_simp)⟩

end S.FragO
end
end

-- Module FragB
def FragB.Facts : Prop :=
  (((0 : ℝ) < (Numerics.«fbGam»)) ∧ (∀ «e» : ℕ, «e» < (Numerics.«fbNE») → (((Numerics.«fbGam») / (4 : ℝ)) < (Numerics.«fbEx» «e»)))) ∧
  (∀ «p» : ℕ, «p» < (Numerics.«fbN») → (((Numerics.«fbSh» «p») < (Numerics.«fbNS»)) ∧ (((Numerics.«fbH» «p») < (25 : ℕ)) ∧ ((Numerics.«hL» … (the rest restates the numerics in Lean)
section
noncomputable section
namespace S.FragB
open Real Finset QM Numerics

def φ (p : ℕ) : Space → ℝ := orb (ctr fbAt) fbNE (fbCo (fbSh p)) fbEx (fbH p)

def ker (y : Config 2) : ℝ := iot (ctr fbAt) fbGam fbOff (y 0) (y 1) * vR ‖y 0 - y 1‖

theorem ker_eq (y : Config 2) : ker y = ∑ j ∈ range fbNJ, fbKc j * (exp (-fbKa j * ‖y 0 - y 1‖ ^ 2) *
    (exp (fbKg (j / vRN) / 2 * ‖y 0 - ctr fbAt‖ ^ 2) * exp (fbKg (j / vRN) / 2 * ‖y 1 - ctr fbAt‖ ^ 2))) := by
  have : iot (ctr fbAt) fbGam fbOff (y 0) (y 1) =
      ∑ n ∈ range 2, fbKd n * exp (fbKg n * ‖(1 / 2 : ℝ) • (y 0 + y 1) - ctr fbAt‖ ^ 2) := by
    rw [iot]
    --> ⊢ 1.000001 * (1 + rexp (fbGam * … - fbOff)) = ∑ n ∈ range 2, fbKd n * rexp (fbKg n * ‖(1 / 2) • (y 0 + y 1) - ctr fbAt‖ ^ 2)
    generalize ‖(1 / 2 : ℝ) • (y 0 + y 1) - ctr fbAt‖ = r
    --> r : ℝ
    --> ⊢ 1.000001 * (1 + rexp (fbGam * r ^ 2 - fbOff)) = ∑ n ∈ range 2, fbKd n * rexp (fbKg n * r ^ 2)
    simp [sum_range_succ, fbKd, fbKg, exp_sub, exp_neg]; /-> ⊢ 1.000001 * (1 + rexp (fbGam * r ^ 2) / rexp fbOff) = 1.000001 + 1.000001 * (rexp fbOff)⁻¹ * rexp (fbGam * r ^ 2) -/ ring
  rw [ker, this, vR, gs, sum_mul_sum, ← sum_range_div_mod, mid_sq]
  --> ⊢ ∑ p ∈ range (2 * vRN), fbKd (p / vRN) * rexp (fbKg (p / vRN) * (‖y 0 - ctr fbAt‖ ^ 2 / 2 + ‖y 1 - ctr fbAt‖ ^ 2 / 2 - ‖y 0 - y 1‖ ^ 2 / 4)) * (vRC (p % vRN) * rexp (-|vRA (p % vRN)| * ‖y 0 - y 1‖ ^ 2)) = …
  refine sum_congr rfl fun j _ => ?_
  --> j : ℕ;  x✝ : j ∈ range fbNJ
  --> ⊢ fbKd (j / vRN) * rexp (fbKg (j / vRN) * …) * (vRC (j % vRN) * rexp (-|vRA (j % vRN)| * ‖y 0 - y 1‖ ^ 2)) = …
  rw [mul_mul_mul_comm, ← exp_add, ← exp_add, ← exp_add, fbKc, fbKa]
  --> ⊢ fbKd (j / vRN) * vRC (j % vRN) * rexp (fbKg (j / vRN) * … + -|vRA (j % vRN)| * ‖y 0 - y 1‖ ^ 2) = fbKd (j / vRN) * vRC (j % vRN) * rexp (-(|vRA (j % vRN)| + fbKg (j / vRN) / 4) * ‖y 0 - y 1‖ ^ 2 + (fbKg (j / vRN) / 2 * ‖y 0 - ctr fbAt‖ ^ 2 + fbKg (j / vRN) / 2 * ‖y 1 - ctr fbAt‖ ^ 2))
  congr 2; ring

theorem ZL_eq (t p q r s : ℕ) : fbZL t p q r s =
    ∑ L ∈ range 9, fbZ t L (fbSh p) (fbSh q) (fbSh r) (fbSh s) * hB (fbH p) (fbH q) (fbH r) (fbH s) L := by
  simp only [fbZL]
  --> ⊢ (∑ L ∈ range 9, if fbPar L (fbSh p) (fbSh q) = fbPar L (fbSh r) (fbSh s) ∧ fbPar L (fbSh p) (fbSh q) < 2 then … else 0) = ∑ L ∈ range 9, fbZ t L (fbSh p) (fbSh q) (fbSh r) (fbSh s) * hB (fbH p) (fbH q) (fbH r) (fbH s) L
  refine sum_congr rfl fun L _ => ?_
  --> L : ℕ;  x✝ : L ∈ range 9  ⊢ (if … then … else 0) = …
  split_ifs with h
  --> h : fbPar L (fbSh p) (fbSh q) = fbPar L (fbSh r) (fbSh s) ∧ fbPar L (fbSh p) (fbSh q) < 2
  --> ⊢ fbZ t L (fbSh p) (fbSh q) (fbSh r) (fbSh s) * hB (fbH p) (fbH q) (fbH r) (fbH s) L = fbZ t L (fbSh p) (fbSh q) (fbSh r) (fbSh s) * hB (fbH p) (fbH q) (fbH r) (fbH s) L
  · rfl
  --> h : ¬(fbPar L (fbSh p) (fbSh q) = fbPar L (fbSh r) (fbSh s) ∧ fbPar L (fbSh p) (fbSh q) < 2)
  --> ⊢ 0 = fbZ t L (fbSh p) (fbSh q) (fbSh r) (fbSh s) * hB (fbH p) (fbH q) (fbH r) (fbH s) L
  · simp only [fbZ, if_neg h, zero_mul]

theorem pk (t : ℕ) : PK (fbZL t) := by
  simp only [PK, ZL_eq]
  --> ⊢ PosKernel fun u v => ∑ L ∈ range 9, fbZ t L (fbSh u.1) (fbSh u.2) (fbSh v.1) (fbSh v.2) * hB (fbH u.1) (fbH u.2) (fbH v.1) (fbH v.2) L
  refine PosKernel.sum fun L _ => PosKernel.mul ?_ (PosKernel.sum fun M _ => posKernel_rank_one fun u : ℕ × ℕ => hCG L (fbH u.1) (fbH u.2) M)
  --> L : ℕ;  x✝ : L ∈ range 9  ⊢ PosKernel fun u v => fbZ t L (fbSh u.1) (fbSh u.2) (fbSh v.1) (fbSh v.2)
  have e (b i j : ℕ) (h : j ≤ i) : fbZT t L b i j = ∑ k ∈ range (fbRank t L b), fbF t L b i k * fbF t L b j k := by
    rw [fbZT]
    --> ⊢ (if j ≤ i ∧ i ≤ fbSize L b then … else 0) = ∑ k ∈ range (fbRank t L b), fbF t L b i k * fbF t L b j k
    split_ifs with g
    --> g : j ≤ i ∧ i ≤ fbSize L b
    --> ⊢ ∑ k ∈ range (fbRank t L b), fbF t L b i k * fbF t L b j k = ∑ k ∈ range (fbRank t L b), fbF t L b i k * fbF t L b j k
    · rfl
    --> g : ¬(j ≤ i ∧ i ≤ fbSize L b)  ⊢ 0 = ∑ k ∈ range (fbRank t L b), fbF t L b i k * fbF t L b j k
    refine (sum_eq_zero fun k _ => mul_eq_zero_of_left ?_ _).symm
    --> k : ℕ;  x✝ : k ∈ range (fbRank t L b)  ⊢ fbF t L b i k = 0
    exact if_neg fun c => g ⟨h, c.2⟩
  refine (pk_blocks (fun u : ℕ × ℕ => fbPar L (fbSh u.1) (fbSh u.2)) (fbRank t L)
    fun b u k => fbF t L b (fbPos L (fbSh u.1) (fbSh u.2)) k).congr fun u v => ?_
  --> u v : ℕ × ℕ
  --> ⊢ (if fbPar L (fbSh u.1) (fbSh u.2) = fbPar L (fbSh v.1) (fbSh v.2) ∧ fbPar L (fbSh u.1) (fbSh u.2) < 2 then ∑ k ∈ range (fbRank t L (fbPar L (fbSh u.1) (fbSh u.2))), fbF t L (fbPar L (fbSh u.1) (fbSh u.2)) (fbPos L (fbSh u.1) (fbSh u.2)) k * fbF t L (fbPar L (fbSh u.1) (fbSh u.2)) (fbPos L (fbSh v.1) (fbSh v.2)) k else 0) = …
  simp only [fbZ]
  --> ⊢ … = if fbPar L (fbSh u.1) (fbSh u.2) = fbPar L (fbSh v.1) (fbSh v.2) ∧ fbPar L (fbSh u.1) (fbSh u.2) < 2 then fbZT t L (fbPar L (fbSh u.1) (fbSh u.2)) (max (fbPos L (fbSh u.1) (fbSh u.2)) (fbPos L (fbSh v.1) (fbSh v.2))) (min (fbPos L (fbSh u.1) (fbSh u.2)) (fbPos L (fbSh v.1) (fbSh v.2))) else 0
  rw [e _ _ _ min_le_max]
  --> ⊢ … = if … then ∑ k ∈ range (fbRank t L (fbPar L (fbSh u.1) (fbSh u.2))), fbF t L (fbPar L (fbSh u.1) (fbSh u.2)) … k * fbF t L (fbPar L (fbSh u.1) (fbSh u.2)) … k else 0
  rcases le_total (fbPos L (fbSh u.1) (fbSh u.2)) (fbPos L (fbSh v.1) (fbSh v.2)) with g | g
  --> g : fbPos L (fbSh u.1) (fbSh u.2) ≤ fbPos L (fbSh v.1) (fbSh v.2)
  · rw [max_eq_right g, min_eq_left g]; /-> ⊢ … = if … then ∑ k ∈ …, fbF t L (fbPar L (fbSh u.1) (fbSh u.2)) (fbPos L (fbSh v.1) (fbSh v.2)) k * fbF t L (fbPar L (fbSh u.1) (fbSh u.2)) (fbPos L (fbSh u.1) (fbSh u.2)) k else 0 -/ simp only [mul_comm]
  --> g : fbPos L (fbSh v.1) (fbSh v.2) ≤ fbPos L (fbSh u.1) (fbSh u.2)
  · rw [max_eq_left g, min_eq_right g]

theorem rec_zero {K a b c d : ℕ} (h : ¬(fbPar K a b = fbPar K c d ∧ fbPar K a b < 2)) (t L : ℕ) :
    hRec t (fbL a) (fbL b) (fbL c) (fbL d) L K = 0 := if_neg h

theorem W_zero {K a b c d : ℕ} (h : ¬(fbPar K a b = fbPar K c d ∧ fbPar K a b < 2)) : fbW0 K a b c d = 0 := by
  have z : fbZ 0 K a b c d = 0 := if_neg h
  simp only [fbW0, rec_zero h, z, zero_mul, sum_const_zero]; ring

theorem W_zero' {K a b c d : ℕ} (h : ¬(fbPar K a b = fbPar K c d ∧ fbPar K a b < 2)) : fbW0 K b a d c = 0 :=
  W_zero (by unfold fbPar at h ⊢; /-> h : ¬(hPar K (fbL a) (fbL b) = hPar K (fbL c) (fbL d) ∧ hPar K (fbL a) (fbL b) < 2)  ⊢ ¬(hPar K (fbL b) (fbL a) = hPar K (fbL d) (fbL c) ∧ hPar K (fbL b) (fbL a) < 2) -/ rwa [hPar_comm K (fbL b), hPar_comm K (fbL d)])

theorem R_eq (K a b c d : ℕ) : fbR K a b c d = ∑ n ∈ range 9, hRec 0 (fbL a) (fbL b) (fbL c) (fbL d) n K * fbRad b d a c n := by
  rw [fbR]
  --> ⊢ (if fbPar K a b = fbPar K c d ∧ fbPar K a b < 2 then … else 0) = ∑ n ∈ range 9, hRec 0 (fbL a) (fbL b) (fbL c) (fbL d) n K * fbRad b d a c n
  split_ifs with h
  --> h : fbPar K a b = fbPar K c d ∧ fbPar K a b < 2
  --> ⊢ ∑ n ∈ range 9, hRec 0 (fbL a) (fbL b) (fbL c) (fbL d) n K * fbRad b d a c n = ∑ n ∈ range 9, hRec 0 (fbL a) (fbL b) (fbL c) (fbL d) n K * fbRad b d a c n
  · rfl
  --> h : ¬(fbPar K a b = fbPar K c d ∧ fbPar K a b < 2)
  --> ⊢ 0 = ∑ n ∈ range 9, hRec 0 (fbL a) (fbL b) (fbL c) (fbL d) n K * fbRad b d a c n
  · simp only [rec_zero h, zero_mul, sum_const_zero]

theorem t_φ (F : FragB.Facts) (p : ℕ) : Trial (φ p) :=
  trial_orb (fun e he => by linarith [F.1.1, F.1.2 e he]) _ _ _

variable (A : Ang.Facts) (F : FragB.Facts)
include A F

theorem ints {p q r s : ℕ} (hp : p < fbN) (hq : q < fbN) (hr : r < fbN) (hs : s < fbN) :
    HasInt (fun y => ker y * (φ p (y 0) * φ q (y 1) * (φ r (y 0) * φ s (y 1))))
      (∑ n ∈ range 9, fbRad (fbSh q) (fbSh s) (fbSh p) (fbSh r) n * hAng (fbH p) (fbH q) (fbH r) (fbH s) n) := by
  obtain ⟨⟨g0, ex⟩, ob, -⟩ := F
  --> g0 : 0 < fbGam;  ex : ∀ e < fbNE, fbGam / 4 < fbEx e
  --> ob : ∀ p < fbN, fbSh p < fbNS ∧ fbH p < 25 ∧ hL (fbH p) = fbL (fbSh p)
  have kg (n : ℕ) : 0 ≤ fbKg n ∧ fbKg n ≤ fbGam := by unfold fbKg; /-> ⊢ (0 ≤ if n = 0 then 0 else fbGam) ∧ (if n = 0 then 0 else fbGam) ≤ fbGam -/ split_ifs <;> constructor <;> linarith
  have kp {e : ℕ} (he : e ∈ range fbNEE) (j : ℕ) : 0 < fbKp e j := by
    have he : e < fbNE * fbNE := mem_range.1 he
    unfold fbKp
    --> ⊢ 0 < fbEx (e / fbNE) + fbEx (e % fbNE) - fbKg (j / vRN) / 2
    linarith [ex _ (Nat.div_lt_of_lt_mul he), ex _ (Nat.mod_lt e (Nat.pos_of_lt_mul_left he)), (kg (j / vRN)).2]
  have ka (j : ℕ) : 0 ≤ fbKa j := add_nonneg (abs_nonneg _) (by linarith [(kg (j / vRN)).1])
  refine (HasInt.sum (range fbNEE) (fbCC (fbSh p) (fbSh r)) fun e he => HasInt.sum (range fbNEE) (fbCC (fbSh q) (fbSh s)) fun f hf =>
    HasInt.sum (range fbNJ) fbKc fun j _ => dens_int A (kp he j) (kp hf j) (ka j) (ctr fbAt)
      (ob p hp).2.1 (ob q hq).2.1 (ob r hr).2.1 (ob s hs).2.1).congr (fun y => ?_) ?_
  --> y : Config 2
  --> ⊢ ∑ i ∈ range fbNEE, fbCC (fbSh p) (fbSh r) i * ∑ i_1 ∈ range fbNEE, fbCC (fbSh q) (fbSh s) i_1 * ∑ i_2 ∈ range fbNJ, fbKc i_2 * (rexp (-fbKa i_2 * ‖y 0 - y 1‖ ^ 2) * (dens (ctr fbAt) (fbKp i i_2) (fbH p) (fbH r) (y 0) * dens (ctr fbAt) (fbKp i_1 i_2) (fbH q) (fbH s) (y 1))) = …
  · rw [mul_mul_mul_comm]
    --> ⊢ … = ker y * (φ p (y 0) * φ r (y 0) * (φ q (y 1) * φ s (y 1)))
    simp only [φ, orb_mul]
    --> ⊢ … = ker y * ((∑ e ∈ range (fbNE * fbNE), fbCo (fbSh p) (e / fbNE) * fbCo (fbSh r) (e % fbNE) * (sph (ctr fbAt) (fbEx (e / fbNE)) (fbH p) (y 0) * sph (ctr fbAt) (fbEx (e % fbNE)) (fbH r) (y 0))) * ∑ e ∈ range (fbNE * fbNE), fbCo (fbSh q) (e / fbNE) * fbCo (fbSh s) (e % fbNE) * (sph (ctr fbAt) (fbEx (e / fbNE)) (fbH q) (y 1) * sph (ctr fbAt) (fbEx (e % fbNE)) (fbH s) (y 1)))
    rw [sum_mul_sum, mul_sum]
    --> ⊢ … = ∑ i ∈ range (fbNE * fbNE), ker y * ∑ j ∈ range (fbNE * fbNE), fbCo (fbSh p) (i / fbNE) * fbCo (fbSh r) (i % fbNE) * (sph (ctr fbAt) (fbEx (i / fbNE)) (fbH p) (y 0) * sph (ctr fbAt) (fbEx (i % fbNE)) (fbH r) (y 0)) * (fbCo (fbSh q) (j / fbNE) * fbCo (fbSh s) (j % fbNE) * (sph (ctr fbAt) (fbEx (j / fbNE)) (fbH q) (y 1) * sph (ctr fbAt) (fbEx (j % fbNE)) (fbH s) (y 1)))
    refine sum_congr rfl fun e _ => ?_
    --> e : ℕ;  x✝ : e ∈ range (fbNE * fbNE)  ⊢ (long)
    rw [mul_sum, mul_sum]
    refine sum_congr rfl fun f _ => ?_
    --> f : ℕ;  x✝ : f ∈ range (fbNE * fbNE)  ⊢ (long)
    rw [ker_eq, sum_mul, mul_sum, mul_sum]
    refine sum_congr rfl fun j _ => ?_
    --> j : ℕ;  x✝ : j ∈ range fbNJ  ⊢ (long)
    simp only [fbKp, sph_mul, fbCC]; ring
  simp only [mul_sum (range 9), sum_comm (t := range 9) (s := range fbNJ), sum_comm (t := range 9) (s := range fbNEE)]
  refine sum_congr rfl fun n hn => ?_
  --> n : ℕ;  hn : n ∈ range 9  ⊢ (long)
  rcases A.2.2.2.2.1 _ (ob p hp).2.1 _ (ob q hq).2.1 _ (ob r hr).2.1 _ (ob s hs).2.1 n (mem_range.1 hn) with h | h
  swap
  --> h : hAng (fbH p) (fbH q) (fbH r) (fbH s) n = 0  ⊢ (long)
  · simp only [h, mul_zero, sum_const_zero]
  --> h : hUse n (hL (fbH p) + hL (fbH r)) (hL (fbH q) + hL (fbH s)) = 1  ⊢ (long)
  rw [(ob p hp).2.2, (ob q hq).2.2, (ob r hr).2.2, (ob s hs).2.2] at h ⊢
  --> h : hUse n (fbL (fbSh p) + fbL (fbSh r)) (fbL (fbSh q) + fbL (fbSh s)) = 1  ⊢ (long)
  simp only [fbRad, fbT1, fbPr, if_pos h, sum_mul, mul_sum]
  refine sum_congr rfl fun e _ => sum_congr rfl fun f _ => sum_congr rfl fun j _ => ?_
  --> e : ℕ;  x✝² : e ∈ range fbNEE;  f : ℕ;  x✝¹ : f ∈ range fbNEE;  j : ℕ;  x✝ : j ∈ range fbNJ  ⊢ (long)
  rw [fbKsp, fbKup, fbKtp, fbKs, fbKu]
  generalize 1 / √(fbKp f j + fbKa j) = u
  --> u : ℝ  ⊢ (long)
  generalize 1 / √(fbKp e j + _) = v
  --> v : ℝ
  --> ⊢ fbCC (fbSh p) (fbSh r) e * (fbCC (fbSh q) (fbSh s) f * (fbKc j * (v ^ (fbL (fbSh p) + fbL (fbSh r) + 3) * u ^ (fbL (fbSh q) + fbL (fbSh s) + 3) * (fbKa j * v * u) ^ n * …))) = fbCC (fbSh p) (fbSh r) e * (fbCC (fbSh q) (fbSh s) f * (v ^ (fbL (fbSh p) + fbL (fbSh r) + 3) * (fbKc j * u ^ (fbL (fbSh q) + fbL (fbSh s) + 3)) * (fbKa j * v * u) ^ n)) * hAng (fbH p) (fbH q) (fbH r) (fbH s) n
  ring

theorem bound (B : Base.Facts) (R : Rad.Facts) (hS : psd fbN fun p q => SpinOrbitals.δ p q - ov (φ p) (φ q))
    {ψ : Config 28 → ℝ} (hψ : Test ψ) (hP : Pauli 14 ψ) (h1 : ∫ x, ψ x ^ 2 = 1) :
    ∑ p ∈ range fbN, ∑ r ∈ range fbN, fbK p r * rdm ψ (φ p) (φ r) - fbE ≤ pairE ψ (fragV (ctr fbAt) fbGam fbOff) := by
  have ⟨_, ob, cnt, l1, l2, bd, eta, ps, _⟩ := F
  --> left✝ : 0 < fbGam ∧ ∀ e < fbNE, fbGam / 4 < fbEx e
  --> ob : ∀ p < fbN, fbSh p < fbNS ∧ fbH p < 25 ∧ hL (fbH p) = fbL (fbSh p)
  --> cnt : ∀ a < fbNS, fbL a < 5 ∧ ∀ m < 25, (∑ p ∈ range fbN, if fbSh p = a ∧ fbH p = m then 1 else 0) = ∑ k ∈ range (2 * fbL a + 1), if fbL a * fbL a + k = m then 1 else 0
  --> l1 : ∀ L < 9, ∀ b < 2, ∀ i < fbSize L b, fbPa L b i < fbNS ∧ fbPb L b i < fbNS ∧ fbPar L (fbPa L b i) (fbPb L b i) = b ∧ fbPos L (fbPa L b i) (fbPb L b i) = i
  --> l2 : ∀ L < 9, ∀ a < fbNS, ∀ b < fbNS, 2 ≤ fbPar L a b ∨ fbPos L a b < fbSize L (fbPar L a b) ∧ fbPa L (fbPar L a b) (fbPos L a b) = a ∧ fbPb L (fbPar L a b) (fbPos L a b) = b
  --> bd : ∀ a < fbNS, ∀ b < fbNS, ∀ c < fbNS, ∀ d < fbNS, ∀ L < 9, |fbRad b d a c L| ≤ fbRho 0 L ∧ |fbZ 1 L a b c d - fbZ 2 L a b c d| ≤ fbRho 1 L ∧ |fbZ 2 L a b c d| ≤ fbRho 2 L ∧ |fbR L a b c d| ≤ fbRhoR
  --> eta : (25 * ∑ L ∈ range 9, fbRho 0 L * hEps 0 L) * ↑fbN ^ 4 + ↑(153 ^ 2) * ↑fbNS ^ 4 * fbRhoR * hEpsO * (2 + 153 * hEpsO) ≤ fbEta
  --> ps : ∀ u < 3, ∀ v < 3, ∀ b < 2, psd (fbSize (3 * u + v) b) fun i j => 2 * fbX (3 * u + v) b i j - fbP (3 * u + v) b (max i j) (min i j) - fbW (3 * u + v) (fbPa (3 * u + v) b i) (fbPb (3 * u + v) b i) (fbPa (3 * u + v) b j) (fbPb (3 * u + v) b j)
  --> right✝ : True
  have ⟨⟨e0, _⟩, c1, orth, cz, _, rcp, _⟩ := A
  --> e0 : 0 ≤ hEpsO
  --> right✝¹ : ∀ m < 25, hL m ≤ 4 ∧ ∀ t < hT m, Numerics.hP m t 0 + Numerics.hP m t 1 + Numerics.hP m t 2 = hL m
  --> c1 : ∀ m < 25, ∀ n < 25, ∑ L ∈ range 9, ∑ M ∈ range 17, |hCG L m n M| ≤ 5
  --> orth : ∀ L < 9, ∀ M < 17, ∀ K < 9, ∀ N < 2 * K + 1, ∀ a < 5, ∀ b < 5, 2 ≤ hPar K a b ∨ |∑ m ∈ range (2 * a + 1), ∑ n ∈ range (2 * b + 1), hCG L (a * a + m) (b * b + n) M * hCG K (a * a + m) (b * b + n) N - if L = K ∧ M = N then 1 else 0| ≤ hEpsO
  --> cz : ∀ L < 9, ∀ M < 17, ∀ m < 25, ∀ n < 25, M < 2 * L + 1 ∨ hCG L m n M = 0
  --> left✝ : ∀ a < 25, ∀ b < 25, ∀ c < 25, ∀ d < 25, ∀ n < 9, hUse n (hL a + hL c) (hL b + hL d) = 1 ∨ hAng a b c d n = 0
  --> rcp : ∀ t < 3, ∀ a < 25, ∀ b < 25, ∀ c < 25, ∀ d < 25, ∀ L < 9, |hFam t a b c d L - ∑ K ∈ range 9, hRec t (hL a) (hL b) (hL c) (hL d) L K * hB a b c d K| ≤ hEps t L
  --> right✝ : (∀ L < 9, ∀ m < 25, ∀ n < 25, ∀ M < 17, ∀ k < 3, hCGd L n m M k = hSg L (hPar L (hL m) (hL n)) * hCGd L m n M k) ∧ True
  have hw : Weight (fragV (ctr fbAt) fbGam fbOff) := (slow_fragV B (ctr fbAt) fbGam fbOff (0 : Fin 2) 1).weight
  have rc (t : ℕ) (ht : t < 3) {p q r s : ℕ} (hp : p < fbN) (hq : q < fbN) (hr : r < fbN) (hs : s < fbN) :=
    rcp t ht _ (ob p hp).2.1 _ (ob q hq).2.1 _ (ob r hr).2.1 _ (ob s hs).2.1
  --> rc : ∀ t < 3, ∀ {p q r s : ℕ}, p < fbN → q < fbN → r < fbN → s < fbN → ∀ L < 9, |hFam t (fbH p) (fbH q) (fbH r) (fbH s) L - ∑ K ∈ range 9, hRec t (hL (fbH p)) (hL (fbH q)) (hL (fbH r)) (hL (fbH s)) L K * hB (fbH p) (fbH q) (fbH r) (fbH s) K| ≤ hEps t L
  have b4 {p q r s : ℕ} (hp : p < fbN) (hq : q < fbN) (hr : r < fbN) (hs : s < fbN) :=
    bd _ (ob p hp).1 _ (ob q hq).1 _ (ob r hr).1 _ (ob s hs).1
  --> b4 : ∀ {p q r s : ℕ}, p < fbN → q < fbN → r < fbN → s < fbN → ∀ L < 9, |fbRad (fbSh q) (fbSh s) (fbSh p) (fbSh r) L| ≤ fbRho 0 L ∧ |fbZ 1 L (fbSh p) (fbSh q) (fbSh r) (fbSh s) - fbZ 2 L (fbSh p) (fbSh q) (fbSh r) (fbSh s)| ≤ fbRho 1 L ∧ |fbZ 2 L (fbSh p) (fbSh q) (fbSh r) (fbSh s)| ≤ fbRho 2 L ∧ |fbR L (fbSh p) (fbSh q) (fbSh r) (fbSh s)| ≤ fbRhoR
  refine pair_bound fbN pk (W := fun p q r s => ∑ K ∈ range 9,
    fbW0 K (fbSh p) (fbSh q) (fbSh r) (fbSh s) * hB (fbH p) (fbH q) (fbH r) (fbH s) K) (fun p hp q hq r hr s hs => ?_)
    (fun p => (t_φ F p).rapid) hS hw (fun u hu => ?_) hψ hP h1
  --> p : ℕ;  hp : p < fbN;  q : ℕ;  hq : q < fbN;  r : ℕ;  hr : r < fbN;  s : ℕ;  hs : s < fbN
  --> ⊢ |fbZL 0 p q r s + (fbZL 1 p r s q - fbZL 2 p r s q) - 2 * fbZL 2 p s r q - ∑ K ∈ range 9, fbW0 K (fbSh p) (fbSh q) (fbSh r) (fbSh s) * hB (fbH p) (fbH q) (fbH r) (fbH s) K| ≤ ∑ L ∈ range 9, fbRho 1 L * hEps 1 L + 2 * ∑ L ∈ range 9, fbRho 2 L * hEps 2 L
  · have r1 := recouple (fun L hL => (b4 hp hr hs hq L hL).2.1) (rc 1 (by omega) hp hq hr hs)
    --> r1 : |∑ t ∈ range 9, (fbZ 1 t (fbSh p) (fbSh r) (fbSh s) (fbSh q) - fbZ 2 t (fbSh p) (fbSh r) (fbSh s) (fbSh q)) * hFam 1 (fbH p) (fbH q) (fbH r) (fbH s) t - ∑ k ∈ range 9, (∑ t ∈ range 9, hRec 1 (hL (fbH p)) (hL (fbH q)) (hL (fbH r)) (hL (fbH s)) t k * (fbZ 1 t (fbSh p) (fbSh r) (fbSh s) (fbSh q) - fbZ 2 t (fbSh p) (fbSh r) (fbSh s) (fbSh q))) * hB (fbH p) (fbH q) (fbH r) (fbH s) k| ≤ ∑ t ∈ range 9, fbRho 1 t * hEps 1 t
    have r2 := recouple (fun L hL => (b4 hp hs hr hq L hL).2.2.1) (rc 2 (by omega) hp hq hr hs)
    --> r2 : |∑ t ∈ range 9, fbZ 2 t (fbSh p) (fbSh s) (fbSh r) (fbSh q) * hFam 2 (fbH p) (fbH q) (fbH r) (fbH s) t - ∑ k ∈ range 9, (∑ t ∈ range 9, hRec 2 (hL (fbH p)) (hL (fbH q)) (hL (fbH r)) (hL (fbH s)) t k * fbZ 2 t (fbSh p) (fbSh s) (fbSh r) (fbSh q)) * hB (fbH p) (fbH q) (fbH r) (fbH s) k| ≤ ∑ t ∈ range 9, fbRho 2 t * hEps 2 t
    refine le_trans (le_of_eq (congrArg _ ?_)) ((abs_sub _ _).trans (add_le_add r1 (abs_mul_le_of abs_two.le r2)))
    rw [(ob p hp).2.2, (ob q hq).2.2, (ob r hr).2.2, (ob s hs).2.2]
    simp only [ZL_eq, ← sum_sub_distrib, mul_sum _ _ (2 : ℝ), ← sum_add_distrib]
    refine sum_congr rfl fun K _ => ?_
    --> K : ℕ;  x✝ : K ∈ range 9  ⊢ (long)
    have m (t : ℕ) {p q r s : ℕ} (hp : p < fbN) (hq : q < fbN) (hr : r < fbN) (hs : s < fbN) :
        fbZ t K (fbSh p) (fbSh q) (fbSh r) (fbSh s) * hB (fbH p) (fbH q) (fbH r) (fbH s) K =
        fbZ t K (fbSh p) (fbSh q) (fbSh r) (fbSh s) * hBm (fbH p) (fbH q) (fbH r) (fbH s) K := by
      rw [hBm, (ob p hp).2.2, (ob q hq).2.2, (ob r hr).2.2, (ob s hs).2.2]
      --> ⊢ … = … * if hPar K (fbL (fbSh p)) (fbL (fbSh q)) = hPar K (fbL (fbSh r)) (fbL (fbSh s)) then hB (fbH p) (fbH q) (fbH r) (fbH s) K else 0
      split_ifs with h
      --> h : hPar K (fbL (fbSh p)) (fbL (fbSh q)) = hPar K (fbL (fbSh r)) (fbL (fbSh s))
      --> ⊢ fbZ t K (fbSh p) (fbSh q) (fbSh r) (fbSh s) * hB (fbH p) (fbH q) (fbH r) (fbH s) K = fbZ t K (fbSh p) (fbSh q) (fbSh r) (fbSh s) * hB (fbH p) (fbH q) (fbH r) (fbH s) K
      · rfl
      --> h : ¬hPar K (fbL (fbSh p)) (fbL (fbSh q)) = hPar K (fbL (fbSh r)) (fbL (fbSh s))
      --> ⊢ fbZ t K (fbSh p) (fbSh q) (fbSh r) (fbSh s) * hB (fbH p) (fbH q) (fbH r) (fbH s) K = fbZ t K (fbSh p) (fbSh q) (fbSh r) (fbSh s) * 0
      · rw [show fbZ t K (fbSh p) (fbSh q) (fbSh r) (fbSh s) = 0 from if_neg fun g => h g.1, zero_mul, zero_mul]
    simp only [fbW0, hFam, if_true, one_ne_zero, if_false, OfNat.ofNat_ne_zero, OfNat.ofNat_ne_one]
    linear_combination m 1 hp hr hs hq - m 2 hp hr hs hq - 2 * m 2 hp hs hr hq
  --> u : Config 2 → ℝ;  hu : Test u
  --> ⊢ (Q2 (range fbN ×ˢ range fbN) (fun a b => (∑ K ∈ range 9, fbW0 K (fbSh a.1) (fbSh a.2) (fbSh b.1) (fbSh b.2) * hB (fbH a.1) (fbH a.2) (fbH b.1) (fbH b.2) K + ∑ K ∈ range 9, fbW0 K (fbSh a.2) (fbSh a.1) (fbSh b.2) (fbSh b.1) * hB (fbH a.2) (fbH a.1) (fbH b.2) (fbH b.1) K) / 2) fun a => ∫ (y : Config 2), φ a.1 (y 0) * φ a.2 (y 1) * u y) ≤ ∫ (y : Config 2), fragV (ctr fbAt) fbGam fbOff y * u y ^ 2
  have mem {a b : ℕ} {u : ℕ × ℕ} : u ∈ range a ×ˢ range b ↔ u.1 < a ∧ u.2 < b := by simp
  have lift (Z : ℕ → ℝ) (a b c d : ℕ) : ∑ k ∈ range 9 ×ˢ range 17, Z k.1 * (hCG k.1 a b k.2 * hCG k.1 c d k.2) =
      ∑ K ∈ range 9, Z K * hB a b c d K := by simp only [sum_product, hB, mul_sum]
  obtain ⟨x, hx⟩ := baz_lift (I := range fbN ×ˢ range fbN) (U := range fbNS ×ˢ range fbNS) (Λ := range 9 ×ˢ range 17)
    (σ := fun i => (fbSh i.1, fbSh i.2)) (c := fun k i => hCG k.1 (fbH i.1) (fbH i.2) k.2)
    (fun i hi => mem.2 ⟨(ob _ (mem.1 hi).1).1, (ob _ (mem.1 hi).2).1⟩)
    (W := fun k u v => fbW k.1 u.1 u.2 v.1 v.2) (R := fun k u v => fbR k.1 u.1 u.2 v.1 v.2)
    (T := fun i j => ∑ n ∈ range 9, fbRad (fbSh i.2) (fbSh j.2) (fbSh i.1) (fbSh j.1) n * hAng (fbH i.1) (fbH i.2) (fbH j.1) (fbH j.2) n)
    (ok := fun k u => k.2 < 2 * k.1 + 1 ∧ fbPar k.1 u.1 u.2 < 2) (η := fbEta) (ρ := fbRhoR)
    (τ := ∑ L ∈ range 9, fbRho 0 L * hEps 0 L) e0
    (by
      rintro ⟨L, M⟩ hk w w0
      --> L M : ℕ;  hk : (L, M) ∈ range 9 ×ˢ range 17;  w : ℕ × ℕ → ℝ
      --> w0 : (∀ i ∈ range fbN ×ˢ range fbN, hCG (L, M).1 (fbH i.1) (fbH i.2) (L, M).2 = 0) → w = 0
      --> ⊢ ∃ y, (∀ (u : ℕ × ℕ), ¬((L, M).2 < 2 * (L, M).1 + 1 ∧ fbPar (L, M).1 u.1 u.2 < 2) → y u = 0) ∧ QQ (range fbNS ×ˢ range fbNS) (fun u v => fbW (L, M).1 u.1 u.2 v.1 v.2) w ≤ 2 * ∑ u ∈ range fbNS ×ˢ range fbNS, y u * w u - QQ (range fbNS ×ˢ range fbNS) (fun u v => fbR (L, M).1 u.1 u.2 v.1 v.2) y - fbEta * ∑ u ∈ range fbNS ×ˢ range fbNS, y u ^ 2
      obtain ⟨hL, hM⟩ : L < 9 ∧ M < 17 := mem.1 hk
      by_cases g : M < 2 * L + 1
      swap
      --> g : ¬M < 2 * L + 1
      · rw [w0 fun i hi => (cz L hL M hM _ (ob _ (mem.1 hi).1).2.1 _ (ob _ (mem.1 hi).2).2.1).resolve_left g]
        --> ⊢ ∃ y, … ∧ QQ (range fbNS ×ˢ range fbNS) … 0 ≤ 2 * ∑ u ∈ range fbNS ×ˢ range fbNS, y u * 0 u - … - …
        exact ⟨0, fun _ _ => rfl, by simp [QQ]⟩
      --> g : M < 2 * L + 1
      obtain ⟨y, y0, hy⟩ := baz_block (U := range fbNS ×ˢ range fbNS) (par := fun u => fbPar L u.1 u.2) (pos := fun u => fbPos L u.1 u.2)
        (n := fbSize L) (e := fun b i => (fbPa L b i, fbPb L b i)) (W := fun u v => fbW L u.1 u.2 v.1 v.2)
        (R := fun u v => fbR L u.1 u.2 v.1 v.2) (X := fbX L) (A := fbA L) (P := fbP L) (η := fbEta)
        (fun b hb i hi => have h := l1 L hL b hb i hi; ⟨mem.2 ⟨h.1, h.2.1⟩, h.2.2⟩)
        (fun u hu h => have k := (l2 L hL _ (mem.1 hu).1 _ (mem.1 hu).2).resolve_left h.not_ge; ⟨k.1, Prod.ext k.2.1 k.2.2⟩)
        (fun u v h => ⟨by simp only [fbW, W_zero h, W_zero' h]; ring, if_neg h⟩)
        (fun b i hi j hj => by simp only [fbA, fbRB, if_pos (max_lt hi hj), if_pos (max_lt hj hi)])
        (fun b i hi j hj => by
          --> b i : ℕ;  hi : i < fbSize L b;  j : ℕ;  hj : j ≤ i
          --> ⊢ fbP L b i j = ∑ k ∈ range (fbSize L b), fbX L b i k * ∑ l ∈ range (fbSize L b), fbX L b j l * fbA L b k l
          rw [fbP, if_pos ⟨hj, hi⟩]
          --> ⊢ ∑ k ∈ range (fbSize L b), fbX L b i k * fbAX L b j k = …
          exact sum_congr rfl fun k hk => by rw [fbAX, if_pos (max_lt (hj.trans_lt hi) (mem_range.1 hk))])
        (by have := ps (L / 3) (by omega) (L % 3) (by omega); rwa [Nat.div_add_mod] at this) w
      --> y : ℕ × ℕ → ℝ;  y0 : ∀ (u : ℕ × ℕ), ¬fbPar L u.1 u.2 < 2 → y u = 0
      --> hy : QQ (range fbNS ×ˢ range fbNS) (fun u v => fbW L u.1 u.2 v.1 v.2) w ≤ 2 * ∑ u ∈ range fbNS ×ˢ range fbNS, y u * w u - QQ (range fbNS ×ˢ range fbNS) (fun u v => fbR L u.1 u.2 v.1 v.2) y - fbEta * ∑ u ∈ range fbNS ×ˢ range fbNS, y u ^ 2
      exact ⟨y, fun u h => y0 u fun k => h ⟨g, k⟩, hy⟩)
    (by
      --> ⊢ ∀ k ∈ range 9 ×ˢ range 17, ∀ l ∈ range 9 ×ˢ range 17, ∀ u ∈ range fbNS ×ˢ range fbNS, l.2 < 2 * l.1 + 1 ∧ fbPar l.1 u.1 u.2 < 2 → |∑ i ∈ range fbN ×ˢ range fbN with (fbSh i.1, fbSh i.2) = u, hCG k.1 (fbH i.1) (fbH i.2) k.2 * hCG l.1 (fbH i.1) (fbH i.2) l.2 - if k = l then 1 else 0| ≤ hEpsO
      rintro ⟨L, M⟩ hk ⟨K, N⟩ hl ⟨a, b⟩ hu ⟨o1, o2⟩
      --> L M : ℕ;  hk : (L, M) ∈ range 9 ×ˢ range 17;  K N : ℕ;  hl : (K, N) ∈ range 9 ×ˢ range 17;  a b : ℕ
      --> hu : (a, b) ∈ range fbNS ×ˢ range fbNS;  o1 : (K, N).2 < 2 * (K, N).1 + 1
      --> o2 : fbPar (K, N).1 (a, b).1 (a, b).2 < 2
      --> ⊢ |∑ i ∈ range fbN ×ˢ range fbN with (fbSh i.1, fbSh i.2) = (a, b), hCG (L, M).1 (fbH i.1) (fbH i.2) (L, M).2 * hCG (K, N).1 (fbH i.1) (fbH i.2) (K, N).2 - if (L, M) = (K, N) then 1 else 0| ≤ hEpsO
      have re {a : ℕ} (ha : a < fbNS) (G : ℕ → ℝ) :
          ∑ p ∈ range fbN with fbSh p = a, G (fbH p) = ∑ m ∈ range (2 * fbL a + 1), G (fbL a * fbL a + m) :=
        count_sum (fun p hp => (ob p (mem_range.1 (mem_filter.1 hp).1)).2.1)
          (fun m hm => by nlinarith [mem_range.1 hm, (cnt a ha).1])
          (fun m hm => by rw [← (cnt a ha).2 m hm, sum_filter]; simp only [ite_and]) G
      refine le_trans (le_of_eq (congrArg _ ?_)) ((orth L (mem.1 hk).1 M (mem.1 hk).2 K (mem.1 hl).1 N o1
        _ (cnt a (mem.1 hu).1).1 _ (cnt b (mem.1 hu).2).1).resolve_left o2.not_ge)
      --> ⊢ (… - if (L, M) = (K, N) then 1 else 0) = ∑ m ∈ range (2 * fbL a + 1), ∑ n ∈ range (2 * fbL b + 1), hCG L (fbL a * fbL a + m) (fbL b * fbL b + n) M * hCG K (fbL a * fbL a + m) (fbL b * fbL b + n) N - if L = K ∧ M = N then 1 else 0
      simp only [Prod.mk.injEq]
      --> ⊢ (∑ x ∈ range fbN ×ˢ range fbN with fbSh x.1 = a ∧ fbSh x.2 = b, hCG L (fbH x.1) (fbH x.2) M * hCG K (fbH x.1) (fbH x.2) N - if L = K ∧ M = N then 1 else 0) = …
      rw [filter_product (fun p => fbSh p = a) (fun p => fbSh p = b), sum_product,
        re (mem.1 hu).1 fun m => ∑ q ∈ range fbN with fbSh q = b, hCG L m (fbH q) M * hCG K m (fbH q) N]
      --> ⊢ (∑ m ∈ range (2 * fbL (a, b).1 + 1), ∑ q ∈ range fbN with fbSh q = b, hCG L (fbL (a, b).1 * fbL (a, b).1 + m) (fbH q) M * hCG K (fbL (a, b).1 * fbL (a, b).1 + m) (fbH q) N - if L = K ∧ M = N then 1 else 0) = …
      congr 1
      --> ⊢ ∑ m ∈ range (2 * fbL (a, b).1 + 1), ∑ q ∈ range fbN with fbSh q = b, hCG L (fbL (a, b).1 * fbL (a, b).1 + m) (fbH q) M * hCG K (fbL (a, b).1 * fbL (a, b).1 + m) (fbH q) N = ∑ m ∈ range (2 * fbL a + 1), ∑ n ∈ range (2 * fbL b + 1), hCG L (fbL a * fbL a + m) (fbL b * fbL b + n) M * hCG K (fbL a * fbL a + m) (fbL b * fbL b + n) N
      exact sum_congr rfl fun m _ => re (mem.1 hu).2 fun n => hCG L _ n M * hCG K _ n N)
    (fun i hi => by rw [sum_product]; /-> i : ℕ × ℕ;  hi : i ∈ range fbN ×ˢ range fbN  ⊢ ∑ x ∈ range 9, ∑ y ∈ range 17, |hCG (x, y).1 (fbH i.1) (fbH i.2) (x, y).2| ≤ 5 -/ exact c1 _ (ob _ (mem.1 hi).1).2.1 _ (ob _ (mem.1 hi).2).2.1)
    (fun k hk u hu v hv => (bd _ (mem.1 hu).1 _ (mem.1 hu).2 _ (mem.1 hv).1 _ (mem.1 hv).2 _ (mem.1 hk).1).2.2.2)
    (by
      --> ⊢ ∀ i ∈ range fbN ×ˢ range fbN, ∀ j ∈ range fbN ×ˢ range fbN, |∑ n ∈ range 9, fbRad (fbSh i.2) (fbSh j.2) (fbSh i.1) (fbSh j.1) n * hAng (fbH i.1) (fbH i.2) (fbH j.1) (fbH j.2) n - ∑ k ∈ range 9 ×ˢ range 17, fbR k.1 (fbSh i.1, fbSh i.2).1 (fbSh i.1, fbSh i.2).2 (fbSh j.1, fbSh j.2).1 (fbSh j.1, fbSh j.2).2 * (hCG k.1 (fbH i.1) (fbH i.2) k.2 * hCG k.1 (fbH j.1) (fbH j.2) k.2)| ≤ ∑ L ∈ range 9, fbRho 0 L * hEps 0 L
      intro i hi j hj
      --> i : ℕ × ℕ;  hi : i ∈ range fbN ×ˢ range fbN;  j : ℕ × ℕ;  hj : j ∈ range fbN ×ˢ range fbN
      obtain ⟨hp, hq⟩ := mem.1 hi
      --> hp : i.1 < fbN;  hq : i.2 < fbN
      obtain ⟨hr, hs⟩ := mem.1 hj
      --> hr : j.1 < fbN;  hs : j.2 < fbN
      have r0 := recouple (fun L hL => (b4 hp hq hr hs L hL).1) (rc 0 (by omega) hp hq hr hs)
      --> r0 : |∑ t ∈ range 9, fbRad (fbSh i.2) (fbSh j.2) (fbSh i.1) (fbSh j.1) t * hFam 0 (fbH i.1) (fbH i.2) (fbH j.1) (fbH j.2) t - ∑ k ∈ range 9, (∑ t ∈ range 9, hRec 0 (hL (fbH i.1)) (hL (fbH i.2)) (hL (fbH j.1)) (hL (fbH j.2)) t k * fbRad (fbSh i.2) (fbSh j.2) (fbSh i.1) (fbSh j.1) t) * hB (fbH i.1) (fbH i.2) (fbH j.1) (fbH j.2) k| ≤ ∑ t ∈ range 9, fbRho 0 t * hEps 0 t
      rw [(ob _ hp).2.2, (ob _ hq).2.2, (ob _ hr).2.2, (ob _ hs).2.2] at r0
      --> r0 : |… - ∑ k ∈ range 9, (∑ t ∈ range 9, hRec 0 (fbL (fbSh i.1)) (fbL (fbSh i.2)) (fbL (fbSh j.1)) (fbL (fbSh j.2)) t k * …) * …| ≤ ∑ t ∈ range 9, fbRho 0 t * hEps 0 t
      rw [lift fun K => fbR K (fbSh i.1) (fbSh i.2) (fbSh j.1) (fbSh j.2)]
      --> ⊢ |… - ∑ K ∈ range 9, fbR K (fbSh i.1) (fbSh i.2) (fbSh j.1) (fbSh j.2) * hB (fbH i.1) (fbH i.2) (fbH j.1) (fbH j.2) K| ≤ ∑ L ∈ range 9, fbRho 0 L * hEps 0 L
      simp only [R_eq]
      --> ⊢ |… - ∑ x ∈ range 9, (∑ n ∈ range 9, hRec 0 (fbL (fbSh i.1)) (fbL (fbSh i.2)) (fbL (fbSh j.1)) (fbL (fbSh j.2)) n x * fbRad (fbSh i.2) (fbSh j.2) (fbSh i.1) (fbSh j.1) n) * hB (fbH i.1) (fbH i.2) (fbH j.1) (fbH j.2) x| ≤ ∑ L ∈ range 9, fbRho 0 L * hEps 0 L
      exact r0)
    (by simp only [card_product, card_range]; push_cast at eta ⊢; /-> eta : … + 23409 * ↑fbNS ^ 4 * fbRhoR * hEpsO * (2 + 153 * hEpsO) ≤ fbEta  ⊢ (25 * ∑ L ∈ range 9, fbRho 0 L * hEps 0 L) * (↑fbN * ↑fbN) ^ 2 + (153 * (↑fbNS * ↑fbNS)) ^ 2 * fbRhoR * hEpsO * (2 + 153 * hEpsO) ≤ fbEta -/ linarith only [eta])
    fun a => ∫ y, φ a.1 (y 0) * φ a.2 (y 1) * u y
  --> x : ℕ × ℕ → ℝ
  refine le_trans (le_of_eq ?_) (hx.trans (baz_int (K := ker) (Φ := fun a y => φ a.1 (y 0) * φ a.2 (y 1)) hw hu
    (fun a => (t_φ F _).rapid.pair (t_φ F _).rapid) ?_
    (fun i hi j hj => ints A F (mem.1 hi).1 (mem.1 hi).2 (mem.1 hj).1 (mem.1 hj).2) x))
  --> ⊢ … = QQ (range fbN ×ˢ range fbN) (fun i j => ∑ k ∈ range 9 ×ˢ range 17, fbW k.1 (fbSh i.1, fbSh i.2).1 (fbSh i.1, fbSh i.2).2 (fbSh j.1, fbSh j.2).1 (fbSh j.1, fbSh j.2).2 * (hCG k.1 (fbH i.1) (fbH i.2) k.2 * hCG k.1 (fbH j.1) (fbH j.2) k.2)) fun a => ∫ (y : Config 2), φ a.1 (y 0) * φ a.2 (y 1) * u y
  · refine sum_congr rfl fun i hi => sum_congr rfl fun j hj => congrArg (· * _) ?_
    --> i : ℕ × ℕ;  hi : i ∈ range fbN ×ˢ range fbN;  j : ℕ × ℕ;  hj : j ∈ range fbN ×ˢ range fbN  ⊢ (long)
    obtain ⟨hp, hq⟩ := mem.1 hi
    --> hp : i.1 < fbN;  hq : i.2 < fbN  ⊢ (long)
    obtain ⟨hr, hs⟩ := mem.1 hj
    --> hr : j.1 < fbN;  hs : j.2 < fbN  ⊢ (long)
    refine Eq.trans ?_ (lift (fun K => fbW K (fbSh i.1) (fbSh i.2) (fbSh j.1) (fbSh j.2)) _ _ _ _).symm
    --> ⊢ … i j = ∑ K ∈ range 9, fbW K (fbSh i.1) (fbSh i.2) (fbSh j.1) (fbSh j.2) * hB (fbH i.1) (fbH i.2) (fbH j.1) (fbH j.2) K
    beta_reduce
    --> ⊢ (∑ K ∈ range 9, fbW0 K (fbSh i.1) (fbSh i.2) (fbSh j.1) (fbSh j.2) * … + ∑ K ∈ range 9, fbW0 K (fbSh i.2) (fbSh i.1) (fbSh j.2) (fbSh j.1) * hB (fbH i.2) (fbH i.1) (fbH j.2) (fbH j.1) K) / 2 = ∑ K ∈ range 9, fbW K (fbSh i.1) (fbSh i.2) (fbSh j.1) (fbSh j.2) * hB (fbH i.1) (fbH i.2) (fbH j.1) (fbH j.2) K
    rw [← sum_add_distrib, sum_div]
    --> ⊢ ∑ i_1 ∈ range 9, (fbW0 i_1 (fbSh i.1) (fbSh i.2) (fbSh j.1) (fbSh j.2) * hB (fbH i.1) (fbH i.2) (fbH j.1) (fbH j.2) i_1 + fbW0 i_1 (fbSh i.2) (fbSh i.1) (fbSh j.2) (fbSh j.1) * hB (fbH i.2) (fbH i.1) (fbH j.2) (fbH j.1) i_1) / 2 = …
    refine sum_congr rfl fun K hK => ?_
    --> K : ℕ;  hK : K ∈ range 9
    --> ⊢ (fbW0 K (fbSh i.1) (fbSh i.2) (fbSh j.1) (fbSh j.2) * … + fbW0 K (fbSh i.2) (fbSh i.1) (fbSh j.2) (fbSh j.1) * hB (fbH i.2) (fbH i.1) (fbH j.2) (fbH j.1) K) / 2 = fbW K (fbSh i.1) (fbSh i.2) (fbSh j.1) (fbSh j.2) * hB (fbH i.1) (fbH i.2) (fbH j.1) (fbH j.2) K
    by_cases h : fbPar K (fbSh i.1) (fbSh i.2) = fbPar K (fbSh j.1) (fbSh j.2) ∧ fbPar K (fbSh i.1) (fbSh i.2) < 2
    --> h : fbPar K (fbSh i.1) (fbSh i.2) = fbPar K (fbSh j.1) (fbSh j.2) ∧ fbPar K (fbSh i.1) (fbSh i.2) < 2
    · rw [fbW, hB_swap A (mem_range.1 hK) (ob _ hp).2.1 (ob _ hq).2.1 (ob _ hr).2.1 (ob _ hs).2.1
        (by rw [(ob _ hp).2.2, (ob _ hq).2.2, (ob _ hr).2.2, (ob _ hs).2.2]; /-> ⊢ hPar K (fbL (fbSh i.1)) (fbL (fbSh i.2)) = hPar K (fbL (fbSh j.1)) (fbL (fbSh j.2)) -/ exact h.1)]
      --> ⊢ (… + … * …) / 2 = (fbW0 K (fbSh i.1) (fbSh i.2) (fbSh j.1) (fbSh j.2) + fbW0 K (fbSh i.2) (fbSh i.1) (fbSh j.2) (fbSh j.1)) / 2 * hB (fbH i.1) (fbH i.2) (fbH j.1) (fbH j.2) K
      ring
    --> h : ¬(fbPar K (fbSh i.1) (fbSh i.2) = fbPar K (fbSh j.1) (fbSh j.2) ∧ fbPar K (fbSh i.1) (fbSh i.2) < 2)
    · rw [fbW, W_zero h, W_zero' h]; ring
  --> ⊢ ∀ᵐ (y : Config 2), 0 ≤ fragV (ctr fbAt) fbGam fbOff y ∧ 1 ≤ ker y * fragV (ctr fbAt) fbGam fbOff y
  filter_upwards [ae_distinct] with y hy
  --> y : Config 2;  hy : ∀ (i j : Fin 2), i ≠ j → y i ≠ y j
  obtain ⟨v0, v1⟩ := vR_vS B R (norm_sub_pos_iff.2 (hy 0 1 (by decide)))
  --> v0 : 0 ≤ vS ‖y 0 - y 1‖;  v1 : 1 ≤ vR ‖y 0 - y 1‖ * vS ‖y 0 - y 1‖
  have := one_pos.trans_le (iot_ge (ctr fbAt) fbGam fbOff (y 0) (y 1))
  --> this : 0 < iot (ctr fbAt) fbGam fbOff (y 0) (y 1)
  unfold ker fragV
  --> ⊢ 0 ≤ vS ‖y 0 - y 1‖ * (iot (ctr fbAt) fbGam fbOff (y 0) (y 1))⁻¹ ∧ 1 ≤ iot (ctr fbAt) fbGam fbOff (y 0) (y 1) * vR ‖y 0 - y 1‖ * (vS ‖y 0 - y 1‖ * (iot (ctr fbAt) fbGam fbOff (y 0) (y 1))⁻¹)
  exact ⟨by positivity, v1.trans_eq (by field_simp)⟩

end S.FragB
end
end

-- Module Lower
def Lower.Facts : Prop :=
  (∀ «p» : ℕ, «p» < (Numerics.«faN») → (((Numerics.«oCL» (Numerics.«faStart» + «p»)) = (Numerics.«faNE»)) ∧ (∀ «e» : ℕ, «e» < (Numerics.«faNE») → (((Numerics.«oCC» (Numerics.«faStart» + «p») «e») = (Numerics.«faCo» (Numerics.«faSh» «p») «e»)) ∧ (((Numerics.«faCo» … (the rest restates the numerics in Lean)
section
noncomputable section
namespace S
open Real Finset QM Numerics

theorem sep_le {g h : ℝ} (hg : 0 < g) (hh : 0 < h) (a b : ℕ) (R : Space) :
    zSep g h a b ≤ g * ‖R - ctr a‖ ^ 2 + h * ‖R - ctr b‖ ^ 2 := by
  rw [zSep, ← ctr_dist, div_mul_eq_mul_div, div_le_iff₀ (by positivity)]
  --> ⊢ g * h * ‖ctr a - ctr b‖ ^ 2 ≤ (g * ‖R - ctr a‖ ^ 2 + h * ‖R - ctr b‖ ^ 2) * (g + h)
  have t : ‖ctr a - ctr b‖ ≤ ‖R - ctr a‖ + ‖R - ctr b‖ := by
    rw [norm_sub_rev R]; /-> ⊢ ‖ctr a - ctr b‖ ≤ ‖ctr a - R‖ + ‖R - ctr b‖ -/ exact norm_sub_le_norm_sub_add_norm_sub _ _ _
  nlinarith [mul_le_mul_of_nonneg_left (pow_le_pow_left₀ (norm_nonneg _) t 2) (mul_pos hg hh).le,
    sq_nonneg (g * ‖R - ctr a‖ - h * ‖R - ctr b‖)]

theorem shares {a b c : ℝ} (h1 : 0 ≤ a + c) (h2 : 0 ≤ b + c) (h3 : 1000000000000 ≤ exp (a + b)) :
    (1.000001 * (1 + exp a))⁻¹ + (1.000001 * (1 + exp b))⁻¹ + (1.000001 * (1 + exp c))⁻¹ ≤ 1 := by
  have two {a : ℝ} (h : 0 ≤ a + c) : (1 + exp a)⁻¹ + (1 + exp c)⁻¹ ≤ 1 := by
    have := one_le_exp h
    --> this : 1 ≤ rexp (a + c)
    rw [exp_add] at this
    --> this : 1 ≤ rexp a * rexp c
    field_simp; /-> ⊢ 1 + rexp c + (1 + rexp a) ≤ (1 + rexp a) * (1 + rexp c) -/ linarith
  have big {a : ℝ} (h : 1000000 ≤ exp a) : (1 + exp a)⁻¹ ≤ 1000000⁻¹ := inv_anti₀ (by norm_num) (by linarith)
  simp only [mul_inv]
  --> ⊢ 1.000001⁻¹ * (1 + rexp a)⁻¹ + 1.000001⁻¹ * (1 + rexp b)⁻¹ + 1.000001⁻¹ * (1 + rexp c)⁻¹ ≤ 1
  rw [← mul_add, ← mul_add, inv_mul_le_iff₀ (by norm_num)]
  --> ⊢ (1 + rexp a)⁻¹ + (1 + rexp b)⁻¹ + (1 + rexp c)⁻¹ ≤ 1.000001 * 1
  rw [exp_add] at h3
  --> h3 : 1000000000000 ≤ rexp a * rexp b
  rcases le_total 1000000 (exp a) with g | g
  --> g : 1000000 ≤ rexp a
  · linarith [two h2, big g]
  --> g : rexp a ≤ 1000000
  · linarith [two h1, big (a := b) (by nlinarith [exp_pos b])]

def VA := fragV (ctr faAt) faGam faOff
def VO := fragV (ctr foAt) foGam foOff
def VB := fragV (ctr fbAt) fbGam fbOff
def vOne (y : Space) : ℝ := -∑ a ∈ range 5, (aN a y + nucZ a * ykH * (1 / ‖y - ctr a‖ ^ 2))

theorem weight_vOne (B : Base.Facts) : Weight vOne :=
  Weight.neg (Weight.sum _ fun a _ => (slow_aN B a).weight.add (by fun_prop))

theorem window {o n N : ℕ} (h : o + n ≤ N) (f : ℕ → ℕ → ℝ) :
    ∑ k ∈ range N, (if o ≤ k ∧ k < o + n then f (k - o) k else 0) = ∑ k ∈ range n, f k (o + k) := by
  rw [← sum_filter, show filter (fun k => o ≤ k ∧ k < o + n) (range N) = Ico o (o + n) by ext; simp; omega,
    sum_Ico_eq_sum_range]
  simp

theorem window2 {o n N : ℕ} (h : o + n ≤ N) (K G : ℕ → ℕ → ℝ) :
    ∑ k ∈ range N, ∑ l ∈ range N, (if o ≤ k ∧ k < o + n then if o ≤ l ∧ l < o + n then K (k - o) (l - o) else 0 else 0) * G k l =
      ∑ k ∈ range n, ∑ l ∈ range n, K k l * G (o + k) (o + l) := by
  simp only [ite_mul, zero_mul, sum_ite_irrel, sum_const_zero]
  --> ⊢ (∑ x ∈ range N, if o ≤ x ∧ x < o + n then ∑ x_1 ∈ range N, if o ≤ x_1 ∧ x_1 < o + n then K (x - o) (x_1 - o) * G x x_1 else 0 else 0) = …
  rw [window h fun i k => ∑ l ∈ range N, if o ≤ l ∧ l < o + n then K i (l - o) * G k l else 0]
  --> ⊢ (∑ k ∈ range n, ∑ l ∈ range N, if o ≤ l ∧ l < o + n then K k (l - o) * G (o + k) l else 0) = …
  exact sum_congr rfl fun k _ => window h fun j l => K k j * G (o + k) l

theorem link (B : Base.Facts) (O : One.Facts) {o n ne at' : ℕ} {sh H : ℕ → ℕ} {co K : ℕ → ℕ → ℝ} {ex : ℕ → ℝ} {E P : ℝ}
    {ψ : Config 28 → ℝ} (hN : o + n ≤ oNB)
    (h : ∀ p < n, oCL (o + p) = ne ∧ ∀ e < ne, oCC (o + p) e = co (sh p) e ∧ (co (sh p) e = 0 ∨
      oAt (oYS (oCI (o + p) e)) = at' ∧ oEx (oYS (oCI (o + p) e)) = ex e ∧ oYH (oCI (o + p) e) = H p))
    (hS : psd n fun p q => (if p = q then 1 else 0) - oCM 10 (o + p) (o + q)) (φ : ℕ → Space → ℝ)
    (hφ : ∀ p, φ p = orb (ctr at') ne (co (sh p)) ex (H p))
    (bd : (psd n fun p q => SpinOrbitals.δ p q - ov (φ p) (φ q)) → ∑ p ∈ range n, ∑ r ∈ range n, K p r * rdm ψ (φ p) (φ r) - E ≤ P) :
    ∑ k ∈ range oNB, ∑ l ∈ range oNB, (if o ≤ k ∧ k < o + n then if o ≤ l ∧ l < o + n then K (k - o) (l - o) else 0 else 0) *
      rdm ψ (cfun k) (cfun l) - E ≤ P := by
  have e (p : ℕ) (hp : p < n) : φ p = cfun (o + p) := by
    ext x
    --> x : Space  ⊢ φ p x = cfun (o + p) x
    rw [hφ, cfun, (h p hp).1, orb]
    --> ⊢ ∑ e ∈ range ne, co (sh p) e * sph (ctr at') (ex e) (H p) x = ∑ t ∈ range ne, oCC (o + p) t * sprim (oCI (o + p) t) x
    refine sum_congr rfl fun e he => ?_
    --> e : ℕ;  he : e ∈ range ne
    --> ⊢ co (sh p) e * sph (ctr at') (ex e) (H p) x = oCC (o + p) e * sprim (oCI (o + p) e) x
    obtain ⟨a, b | ⟨b, c, d⟩⟩ := (h p hp).2 e (mem_range.1 he)
    --> a : oCC (o + p) e = co (sh p) e;  b : co (sh p) e = 0
    · rw [a, b, zero_mul, zero_mul]
    --> a : oCC (o + p) e = co (sh p) e;  b : oAt (oYS (oCI (o + p) e)) = at'
    --> c : oEx (oYS (oCI (o + p) e)) = ex e;  d : oYH (oCI (o + p) e) = H p
    · rw [a, sprim, b, c, d]
  rw [window2 hN]
  --> ⊢ ∑ k ∈ range n, ∑ l ∈ range n, K k l * rdm ψ (cfun (o + k)) (cfun (o + l)) - E ≤ P
  refine le_trans (le_of_eq ?_) (bd (psd_congr hS fun p hp q hq => ?_))
  --> ⊢ … = ∑ p ∈ range n, ∑ r ∈ range n, K p r * rdm ψ (φ p) (φ r) - E
  · congr 1
    --> ⊢ ∑ k ∈ range n, ∑ l ∈ range n, K k l * rdm ψ (cfun (o + k)) (cfun (o + l)) = ∑ p ∈ range n, ∑ r ∈ range n, K p r * rdm ψ (φ p) (φ r)
    exact sum_congr rfl fun p hp => sum_congr rfl fun q hq => by rw [e p (mem_range.1 hp), e q (mem_range.1 hq)]
  --> p : ℕ;  hp : p < n;  q : ℕ;  hq : q < n
  --> ⊢ (if p = q then 1 else 0) - oCM 10 (o + p) (o + q) = SpinOrbitals.δ p q - ov (φ p) (φ q)
  · rw [e p hp, e q hq, ← b_cfun B O]; /-> ⊢ (if p = q then 1 else 0) - bform 10 (cfun (o + p)) (cfun (o + q)) = SpinOrbitals.δ p q - ov (cfun (o + p)) (cfun (o + q)) -/ rfl

theorem pair_count (c : ℝ) : ∑ i : Fin 28, ∑ _j ∈ Iio i, c = 378 * c := by
  simp only [sum_const, Fin.card_Iio, nsmul_eq_mul, ← sum_mul]
  congr 1
  exact_mod_cast (by decide : ∑ i : Fin 28, (i : ℕ) = 378)

theorem lower (B : Base.Facts) (R : Rad.Facts) (O : One.Facts) (A : Ang.Facts) (FA : FragA.Facts) (FO : FragO.Facts)
    (FB : FragB.Facts) (L : Lower.Facts) : zLower ≤ quantity := by
  obtain ⟨a1, a2, o1, o2, b1, b2, hn, ⟨s1, s2, s3⟩, hpsd, hth, -⟩ := L
  --> a1 : ∀ p < faN, oCL (faStart + p) = faNE ∧ ∀ e < faNE, oCC (faStart + p) e = faCo (faSh p) e ∧ (faCo (faSh p) e = 0 ∨ oAt (oYS (oCI (faStart + p) e)) = faAt ∧ oEx (oYS (oCI (faStart + p) e)) = faEx e ∧ oYH (oCI (faStart + p) e) = faH p)
  --> a2 : psd faN fun p q => (if p = q then 1 else 0) - oCM 10 (faStart + p) (faStart + q)
  --> o1 : ∀ p < foN, oCL (foStart + p) = foNE ∧ ∀ e < foNE, oCC (foStart + p) e = foCo (foSh p) e ∧ (foCo (foSh p) e = 0 ∨ oAt (oYS (oCI (foStart + p) e)) = foAt ∧ oEx (oYS (oCI (foStart + p) e)) = foEx e ∧ oYH (oCI (foStart + p) e) = foH p)
  --> o2 : psd foN fun p q => (if p = q then 1 else 0) - oCM 10 (foStart + p) (foStart + q)
  --> b1 : ∀ p < fbN, oCL (fbStart + p) = fbNE ∧ ∀ e < fbNE, oCC (fbStart + p) e = fbCo (fbSh p) e ∧ (fbCo (fbSh p) e = 0 ∨ oAt (oYS (oCI (fbStart + p) e)) = fbAt ∧ oEx (oYS (oCI (fbStart + p) e)) = fbEx e ∧ oYH (oCI (fbStart + p) e) = fbH p)
  --> b2 : psd fbN fun p q => (if p = q then 1 else 0) - oCM 10 (fbStart + p) (fbStart + q)
  --> hn : faN + foN + fbN ≤ oNB;  s1 : faOff + fbOff ≤ zSep faGam fbGam faAt fbAt
  --> s2 : foOff + fbOff ≤ zSep foGam fbGam foAt fbAt
  --> s3 : 1000000000000 ≤ rexp (zSep faGam foGam faAt foAt - faOff - foOff)
  --> hpsd : psd oNK fun k l => (oMM l k + if k < oNB ∧ l < oNB then zF k l else 0) - if k = l then 1e-9 else 0
  --> hth : oTh0 + ∑ a ∈ range 5, oTh a + 224 * ykH ≤ 1
  rw [quantity_eq, sys_regular.le_groundEnergy_iff_states]
  --> ⊢ ∀ (ψ : (Fin 28 → Space) → ℝ), Sys.IsState ψ → zLower ≤ Sys.energy ψ
  rintro ψ ⟨sm, cs, hP, h1⟩
  --> ψ : (Fin 28 → Space) → ℝ;  sm : ContDiff ℝ (↑⊤) ψ;  cs : HasCompactSupport ψ;  hP : Sys.Allowed ψ
  --> h1 : ∫ (x : Fin 28 → Space), ψ x ^ 2 = 1
  have hψ : Test ψ := ⟨sm, cs⟩
  have hP : Pauli 14 ψ := hP
  have hv := weight_vOne B
  --> hv : Weight vOne
  have fa := link B O (by unfold faStart; omega) a1 a2 FragA.φ (fun _ => rfl) fun h => FragA.bound A FA B R h hψ hP h1
  --> fa : ∑ k ∈ range oNB, ∑ l ∈ range oNB, (if faStart ≤ k ∧ k < faStart + faN then if faStart ≤ l ∧ l < faStart + faN then faK (k - faStart) (l - faStart) else 0 else 0) * rdm ψ (cfun k) (cfun l) - faE ≤ pairE ψ (fragV (ctr faAt) faGam faOff)
  have fo := link B O (by unfold foStart; omega) o1 o2 FragO.φ (fun _ => rfl) fun h => FragO.bound A FO B R h hψ hP h1
  --> fo : ∑ k ∈ range oNB, ∑ l ∈ range oNB, (if foStart ≤ k ∧ k < foStart + foN then if foStart ≤ l ∧ l < foStart + foN then foK (k - foStart) (l - foStart) else 0 else 0) * rdm ψ (cfun k) (cfun l) - foE ≤ pairE ψ (fragV (ctr foAt) foGam foOff)
  have fb := link B O (by unfold fbStart; omega) b1 b2 FragB.φ (fun _ => rfl) fun h => FragB.bound A FB B R h hψ hP h1
  --> fb : ∑ k ∈ range oNB, ∑ l ∈ range oNB, (if fbStart ≤ k ∧ k < fbStart + fbN then if fbStart ≤ l ∧ l < fbStart + fbN then fbK (k - fbStart) (l - fbStart) else 0 else 0) * rdm ψ (cfun k) (cfun l) - fbE ≤ pairE ψ (fragV (ctr fbAt) fbGam fbOff)
  have one (u : Space → ℝ) (hu : Test u) : -((∑ a ∈ range 5, oTh a) * cShift) * ∫ y, u y ^ 2 ≤ form₁ vOne u u +
      ∑ a ∈ range oNB, ∑ b ∈ range oNB, zF a b * ((∫ y, cfun a y * u y) * ∫ y, cfun b y * u y) := by
    have h := one_body B O R (by norm_num) hpsd hu.trial
    --> h : 0 ≤ oneH u + quad oNB zF fun j => ov (cfun j) u
    have e1 : (quad oNB zF fun j => ov (cfun j) u) =
        ∑ a ∈ range oNB, ∑ b ∈ range oNB, zF a b * ((∫ y, cfun a y * u y) * ∫ y, cfun b y * u y) :=
      sum_congr rfl fun _ _ => sum_congr rfl fun _ _ => by simp only [ov]; /-> x✝³ : ℕ;  x✝² : x✝³ ∈ range oNB;  x✝¹ : ℕ;  x✝ : x✝¹ ∈ range oNB  ⊢ (∫ (x : Space), cfun x✝³ x * u x) * zF x✝³ x✝¹ * ∫ (x : Space), cfun x✝¹ x * u x = zF x✝³ x✝¹ * ((∫ (x : Space), cfun x✝³ x * u x) * ∫ (x : Space), cfun x✝¹ x * u x) -/ ring
    have k : kin u u = (∫ x, gradSq u x) / 2 := by rw [kin, form₁_self (Weight.const 0) hu.trial]; /-> ⊢ (∫ (x : Space), gradSq u x) / 2 + ∫ (x : Space), 0 * u x ^ 2 = (∫ (x : Space), gradSq u x) / 2 -/ simp
    have k0 : 0 ≤ kin u u := by rw [k]; unfold gradSq; /-> ⊢ 0 ≤ (∫ (x : Space), ∑ k, pd (unit k) u x ^ 2) / 2 -/ positivity
    have e2 : -∑ a ∈ range 5, (pot (aN a) u u + nucZ a * (ykH * (8 * kin u u))) ≤ pot vOne u u := by
      simp only [pot, vOne, neg_mul, integral_neg, sum_mul, neg_le_neg_iff]
      --> ⊢ ∫ (a : Space), ∑ i ∈ range 5, (aN i a + nucZ i * ykH * (1 / ‖a - ctr i‖ ^ 2)) * (u a * u a) ≤ ∑ a ∈ range 5, ((∫ (x : Space), aN a x * (u x * u x)) + nucZ a * (ykH * (8 * kin u u)))
      rw [integral_finsetSum _ fun a _ => by have := slow_aN B a; /-> a : ℕ;  x✝ : a ∈ range 5;  this : Slow (aN a)  ⊢ Integrable (fun a_1 => (aN a a_1 + nucZ a * ykH * (1 / ‖a_1 - ctr a‖ ^ 2)) * (u a_1 * u a_1)) volume -/ fun_prop]
      --> ⊢ ∑ i ∈ range 5, ∫ (a : Space), … ≤ …
      refine sum_le_sum fun a _ => ?_
      --> a : ℕ;  x✝ : a ∈ range 5
      --> ⊢ ∫ (a_1 : Space), (aN a a_1 + nucZ a * ykH * (1 / ‖a_1 - ctr a‖ ^ 2)) * (u a_1 * u a_1) ≤ … + nucZ a * (ykH * (8 * kin u u))
      have := slow_aN B a
      --> this : Slow (aN a)
      simp only [add_mul, mul_assoc, ← sq]
      --> ⊢ ∫ (a_1 : Space), aN a a_1 * u a_1 ^ 2 + nucZ a * (ykH * (1 / ‖a_1 - ctr a‖ ^ 2 * u a_1 ^ 2)) ≤ (∫ (x : Space), aN a x * u x ^ 2) + nucZ a * (ykH * (8 * kin u u))
      rw [integral_add (by fun_prop) (by fun_prop), integral_const_mul, integral_const_mul]
      --> ⊢ (∫ (a_1 : Space), aN a a_1 * u a_1 ^ 2) + nucZ a * (ykH * ∫ (a_1 : Space), 1 / ‖a_1 - ctr a‖ ^ 2 * u a_1 ^ 2) ≤ …
      exact add_le_add le_rfl (mul_le_mul_of_nonneg_left (mul_le_mul_of_nonneg_left
        (by linarith only [hardy hu (ctr a), k]) B.2.1.1.le) (nucZ_pos a))
    rw [form_split hv hu.trial hu.trial, ← e1, show ∫ y, u y ^ 2 = ov u u by simp only [sq, ov]]
    --> ⊢ -((∑ a ∈ range 5, oTh a) * cShift) * ov u u ≤ kin u u + pot vOne u u + quad oNB zF fun j => ov (cfun j) u
    simp only [oneH, sum_sub_distrib, sum_add_distrib, ← sum_mul, nucZ_sum] at h e2 ⊢
    --> h : 0 ≤ oTh0 * kin u u + ((∑ i ∈ range 5, oTh i) * (kin u u + cShift * ov u u) - ∑ x ∈ range 5, pot (aN x) u u) + quad oNB zF fun j => ov (cfun j) u
    --> e2 : -(∑ x ∈ range 5, pot (aN x) u u + 28 * (ykH * (8 * kin u u))) ≤ pot vOne u u
    linarith only [h, e2, mul_le_mul_of_nonneg_right hth k0]
  have sp (s : ℕ) := lift_spin (up := 14) s (by norm_num) hψ hv (fun a _ => (t_cfun a).rapid) one
  --> sp : ∀ (s : ℕ), (↑(spinCount 28 14 s) * -((∑ a ∈ range 5, oTh a) * cShift) * ∫ (x : Config 28), ψ x ^ 2) - ∑ a ∈ range oNB, ∑ b ∈ range oNB, zF a b * spinRdm₁ 14 ψ s (cfun a) (cfun b) ≤ ∑ i with spin 14 i = s, ((∫ (x : Config 28), gradSqOf i ψ x) / 2 + ∫ (x : Config 28), vOne (x i) * ψ x ^ 2)
  have fill (s : ℕ) : ∑ k ∈ range oNB, ∑ l ∈ range oNB, zM k l * spinRdm₁ 14 ψ s (cfun k) (cfun l) ≤
      ∑ k ∈ range oNB, ∑ l ∈ range oNB, zM k l * oCM 10 k l := by
    refine (sum_spinRdm₁_mem (M := zM) s hP hψ.rapid (fun a _ => (t_cfun a).rapid) (psd_gram oNB (range zR) zL)).2.trans_eq ?_
    --> ⊢ (∑ a ∈ range oNB, ∑ b ∈ range oNB, zM a b * ∫ (y : Space), cfun a y * cfun b y) * ∫ (x : Config 28), ψ x ^ 2 = …
    simp only [h1, mul_one, ← b_cfun B O]; /-> ⊢ ∑ a ∈ range oNB, … = ∑ x ∈ range oNB, ∑ x_1 ∈ range oNB, zM x x_1 * bform 10 (cfun x) (cfun x_1) -/ rfl
  have tot := add_spins (sp 0) (sp 1)
  have sF : ∑ k ∈ range oNB, ∑ l ∈ range oNB, zF k l * spinRdm₁ 14 ψ 0 (cfun k) (cfun l) +
      ∑ k ∈ range oNB, ∑ l ∈ range oNB, zF k l * spinRdm₁ 14 ψ 1 (cfun k) (cfun l) =
      (∑ k ∈ range oNB, ∑ l ∈ range oNB, faKK k l * rdm ψ (cfun k) (cfun l) +
       ∑ k ∈ range oNB, ∑ l ∈ range oNB, foKK k l * rdm ψ (cfun k) (cfun l) +
       ∑ k ∈ range oNB, ∑ l ∈ range oNB, fbKK k l * rdm ψ (cfun k) (cfun l)) / 2 +
      ∑ k ∈ range oNB, ∑ l ∈ range oNB, zM k l * spinRdm₁ 14 ψ 0 (cfun k) (cfun l) +
      ∑ k ∈ range oNB, ∑ l ∈ range oNB, zM k l * spinRdm₁ 14 ψ 1 (cfun k) (cfun l) := by
    simp only [← sum_add_distrib, sum_div]
    --> ⊢ ∑ x ∈ range oNB, ∑ x_1 ∈ range oNB, (zF x x_1 * spinRdm₁ 14 ψ 0 (cfun x) (cfun x_1) + zF x x_1 * spinRdm₁ 14 ψ 1 (cfun x) (cfun x_1)) = ∑ x ∈ range oNB, ∑ x_1 ∈ range oNB, ((faKK x x_1 * rdm ψ (cfun x) (cfun x_1) + foKK x x_1 * rdm ψ (cfun x) (cfun x_1) + fbKK x x_1 * rdm ψ (cfun x) (cfun x_1)) / 2 + zM x x_1 * spinRdm₁ 14 ψ 0 (cfun x) (cfun x_1) + zM x x_1 * spinRdm₁ 14 ψ 1 (cfun x) (cfun x_1))
    exact sum_congr rfl fun _ _ => sum_congr rfl fun _ _ => by simp only [zF, rdm, sum_range_succ, sum_range_zero]; /-> x✝³ : ℕ;  x✝² : x✝³ ∈ range oNB;  x✝¹ : ℕ;  x✝ : x✝¹ ∈ range oNB  ⊢ (long) -/ ring
  have pr (x y : Space) (h : x ≠ y) : lK 0 ‖x - y‖ - (lFloor + ykD) + (VA ![x, y] + VO ![x, y] + VB ![x, y]) ≤ yuk ‖x - y‖ := by
    have r := norm_sub_pos_iff.2 h
    --> r : 0 < ‖x - y‖
    have p := sep_le FA.1.1 FB.1.1 faAt fbAt ((1 / 2 : ℝ) • (x + y))
    --> p : zSep faGam fbGam faAt fbAt ≤ faGam * ‖(1 / 2) • (x + y) - ctr faAt‖ ^ 2 + fbGam * ‖(1 / 2) • (x + y) - ctr fbAt‖ ^ 2
    have q := sep_le FO.1.1 FB.1.1 foAt fbAt ((1 / 2 : ℝ) • (x + y))
    --> q : zSep foGam fbGam foAt fbAt ≤ foGam * ‖(1 / 2) • (x + y) - ctr foAt‖ ^ 2 + fbGam * ‖(1 / 2) • (x + y) - ctr fbAt‖ ^ 2
    have t := sep_le FA.1.1 FO.1.1 faAt foAt ((1 / 2 : ℝ) • (x + y))
    --> t : zSep faGam foGam faAt foAt ≤ faGam * ‖(1 / 2) • (x + y) - ctr faAt‖ ^ 2 + foGam * ‖(1 / 2) • (x + y) - ctr foAt‖ ^ 2
    have : VA ![x, y] + VO ![x, y] + VB ![x, y] ≤ vS ‖x - y‖ := by
      simp only [VA, VO, VB, fragV, Matrix.cons_val_zero, Matrix.cons_val_one, ← mul_add]
      --> ⊢ vS ‖x - y‖ * ((iot (ctr faAt) faGam faOff x y)⁻¹ + (iot (ctr foAt) foGam foOff x y)⁻¹ + (iot (ctr fbAt) fbGam fbOff x y)⁻¹) ≤ vS ‖x - y‖
      exact mul_le_of_le_one_right (vR_vS B R r).1 (shares (by linarith only [p, s1]) (by linarith only [q, s2])
        (s3.trans (exp_le_exp.2 (by linarith only [t]))))
    linarith only [this, vS_eq ‖x - y‖, (yuk_bounds B r).2]
  let W (w : Config 2 → ℝ) (x : Config 28) : ℝ := ∑ i, ∑ j ∈ Iio i, (w ![x i, x j] + w ![x j, x i])
  have sW (a : Space) (g s : ℝ) : Slow (W (fragV a g s)) :=
    Slow.sum _ fun i _ => Slow.sum _ fun j _ => (slow_fragV B a g s i j).add (slow_fragV B a g s j i)
  have mi {V : Config 28 → ℝ} (h : Weight V) : Integrable fun x => V x * ψ x ^ 2 := by fun_prop
  have ma {U V : Config 28 → ℝ} {a b : ℝ} (g : Weight U ∧ mean U ψ = a) (h : Weight V ∧ mean V ψ = b) :
      (Weight fun x => U x + V x) ∧ mean (fun x => U x + V x) ψ = a + b :=
    ⟨g.1.add h.1, by rw [← g.2, ← h.2]; simp only [mean, add_mul]; /-> U V : Config 28 → ℝ;  a b : ℝ;  g : Weight U ∧ mean U ψ = a;  h : Weight V ∧ mean V ψ = b  ⊢ ∫ (x : Fin 28 → Space), U x * ψ x ^ 2 + V x * ψ x ^ 2 = (∫ (x : Fin 28 → Space), U x * ψ x ^ 2) + ∫ (x : Fin 28 → Space), V x * ψ x ^ 2 -/ exact integral_add (mi g.1) (mi h.1)⟩
  have ms (s : Finset (Fin 28)) {V : Fin 28 → Config 28 → ℝ} {a : Fin 28 → ℝ} (h : ∀ i, Weight (V i) ∧ mean (V i) ψ = a i) :
      (Weight fun x => ∑ i ∈ s, V i x) ∧ mean (fun x => ∑ i ∈ s, V i x) ψ = ∑ i ∈ s, a i :=
    ⟨Weight.sum _ fun i _ => (h i).1, by
      --> s : Finset (Fin 28);  V : Fin 28 → Config 28 → ℝ;  a : Fin 28 → ℝ
      --> h : ∀ (i : Fin 28), Weight (V i) ∧ mean (V i) ψ = a i
      --> ⊢ mean (fun x => ∑ i ∈ s, V i x) ψ = ∑ i ∈ s, a i
      simp only [← (h _).2, mean, sum_mul]; /-> ⊢ ∫ (x : Fin 28 → Space), ∑ i ∈ s, V i x * ψ x ^ 2 = ∑ i ∈ s, ∫ (x : Fin 28 → Space), V i x * ψ x ^ 2 -/ exact integral_finsetSum _ fun i _ => mi (h i).1⟩
  have mW (a : Space) (g s : ℝ) : (Weight fun x => W (fragV a g s) x / 2) ∧
      mean (fun x => W (fragV a g s) x / 2) ψ = pairE ψ (fragV a g s) / 2 := by
    have := ms univ fun i => ms (Iio i) fun j => ma ⟨(slow_fragV B a g s i j).weight, rfl⟩ ⟨(slow_fragV B a g s j i).weight, rfl⟩
    --> this : (Weight fun x => ∑ i, ∑ i_1 < i, (fragV a g s ![x i, x i_1] + fragV a g s ![x i_1, x i])) ∧ mean (fun x => ∑ i, ∑ i_1 < i, (fragV a g s ![x i, x i_1] + fragV a g s ![x i_1, x i])) ψ = ∑ i, ∑ i_1 < i, (mean (fun x => fragV a g s ![x i, x i_1]) ψ + mean (fun x => fragV a g s ![x i_1, x i]) ψ)
    refine ⟨this.1.div_const 2, ?_⟩
    --> ⊢ mean (fun x => W (fragV a g s) x / 2) ψ = pairE ψ (fragV a g s) / 2
    simp only [mean, div_mul_eq_mul_div, integral_div]
    --> ⊢ (∫ (a_1 : Fin 28 → Space), W (fragV a g s) a_1 * ψ a_1 ^ 2) / 2 = pairE ψ (fragV a g s) / 2
    exact congrArg (· / 2) this.2
  have mc (c : ℝ) : (Weight fun _ : Config 28 => c) ∧ mean (fun _ => c) ψ = c :=
    ⟨Weight.const c, by simp only [mean, integral_const_mul, h1, mul_one]⟩
  --> mc : ∀ (c : ℝ), (Weight fun x => c) ∧ mean (fun x => c) ψ = c
  obtain ⟨w, m⟩ := ma (ma (mc (nucE - 1162 * ykD - 378 * lFloor - 14 * lK 0 0 - lE / 2 + 28 * ∑ a ∈ range 5, aFloor a))
    (ms univ (V := fun i x => vOne (x i)) fun i => ⟨hv.comp (Onto.apply i), rfl⟩))
    (ma (ma (mW (ctr faAt) faGam faOff) (mW (ctr foAt) foGam foOff)) (mW (ctr fbAt) fbGam fbOff))
  --> w : Weight fun x => nucE - 1162 * ykD - 378 * lFloor - 14 * lK 0 0 - lE / 2 + 28 * ∑ a ∈ range 5, aFloor a + ∑ i, vOne (x i) + (W (fragV (ctr faAt) faGam faOff) x / 2 + W (fragV (ctr foAt) foGam foOff) x / 2 + W (fragV (ctr fbAt) fbGam fbOff) x / 2)
  have pw := m.symm.trans_le (integral_mono_ae (mi w) (mi sys_regular.weight) (by
    --> ⊢ (fun x => (fun x => nucE - 1162 * ykD - 378 * lFloor - 14 * lK 0 0 - lE / 2 + 28 * ∑ a ∈ range 5, aFloor a + ∑ i, vOne (x i) + (W (fragV (ctr faAt) faGam faOff) x / 2 + W (fragV (ctr foAt) foGam foOff) x / 2 + W (fragV (ctr fbAt) fbGam fbOff) x / 2)) x * ψ x ^ 2) ≤ᵐ[volume] fun x => Sys.potential x * ψ x ^ 2
    filter_upwards [ae_distinct, ae_all_iff.2 fun a : ℕ => ae_all_iff.2 fun i : Fin 28 => ae_particle (volume.ae_ne (ctr a)) i] with x d n
    --> x : Fin 28 → Space;  d : ∀ (i j : Fin 28), i ≠ j → x i ≠ x j
    --> n : ∀ (i : ℕ) (i_1 : Fin 28), x i_1 ≠ ctr i  ⊢ (… + …) * ψ x ^ 2 ≤ Sys.potential x * ψ x ^ 2
    refine mul_le_mul_of_nonneg_right ?_ (sq_nonneg _)
    --> ⊢ … + … ≤ Sys.potential x
    have p1 : ∑ i, ∑ j ∈ Iio i, (lK 0 ‖x i - x j‖ - (lFloor + ykD) + ((VA ![x i, x j] + VA ![x j, x i]) +
        (VO ![x i, x j] + VO ![x j, x i]) + (VB ![x i, x j] + VB ![x j, x i])) / 2) ≤ ∑ i, ∑ j ∈ Iio i, yuk ‖x i - x j‖ :=
      sum_le_sum fun i _ => sum_le_sum fun j hj => by
        --> i : Fin 28;  x✝ : i ∈ univ;  j : Fin 28;  hj : j ∈ Iio i
        --> ⊢ lK 0 ‖x i - x j‖ - (lFloor + ykD) + (VA ![x i, x j] + VA ![x j, x i] + (VO ![x i, x j] + VO ![x j, x i]) + (VB ![x i, x j] + VB ![x j, x i])) / 2 ≤ yuk ‖x i - x j‖
        have ne := d i j (mem_Iio.1 hj).ne'
        --> ne : x i ≠ x j
        have := pr _ _ ne.symm
        --> this : lK 0 ‖x j - x i‖ - (lFloor + ykD) + (VA ![x j, x i] + VO ![x j, x i] + VB ![x j, x i]) ≤ yuk ‖x j - x i‖
        rw [norm_sub_rev] at this
        --> this : lK 0 ‖x i - x j‖ - (lFloor + ykD) + (VA ![x j, x i] + VO ![x j, x i] + VB ![x j, x i]) ≤ yuk ‖x i - x j‖
        linarith only [pr _ _ ne, this]
    have p2 : ∑ i, ∑ a ∈ range 5, nucZ a * yuk ‖x i - ctr a‖ ≤ ∑ i, ∑ a ∈ range 5, ((aN a (x i) + nucZ a * ykH * (1 / ‖x i - ctr a‖ ^ 2)) +
        ∑ b ∈ range 4, lQ a b * lK (lW b) ‖x i - ctr a‖ - aFloor a + nucZ a * ykD) :=
      sum_le_sum fun i _ => sum_le_sum fun a _ => by
        --> i : Fin 28;  x✝¹ : i ∈ univ;  a : ℕ;  x✝ : a ∈ range 5
        --> ⊢ nucZ a * yuk ‖x i - ctr a‖ ≤ aN a (x i) + nucZ a * ykH * (1 / ‖x i - ctr a‖ ^ 2) + ∑ b ∈ range 4, lQ a b * lK (lW b) ‖x i - ctr a‖ - aFloor a + nucZ a * ykD
        linarith only [aN_eq a (x i), mul_le_mul_of_nonneg_left (yuk_bounds B (norm_sub_pos_iff.2 (n a i))).1 (nucZ_pos a)]
    have p3 := onsager_l x
    --> p3 : ∑ i, (∑ a ∈ range 5, ∑ b ∈ range 4, lQ a b * lK (lW b) ‖x i - ctr a‖ - lK 0 0 / 2) - lE / 2 ≤ ∑ i, ∑ j < i, lK 0 ‖x i - x j‖
    have cc (c : ℝ) : ∑ _i : Fin 28, c = 28 * c := by simp
    simp only [sum_sub_distrib, sum_add_distrib, ← sum_div, pair_count, VA, VO, VB] at p1
    simp only [sum_sub_distrib, sum_add_distrib, cc, ← sum_mul, nucZ_sum] at p2 p3
    --> p2 : … ≤ ∑ x_1, ∑ x_2 ∈ range 5, aN x_2 (x x_1) + ∑ x_1, ∑ x_2 ∈ range 5, nucZ x_2 * ykH * (1 / ‖x x_1 - ctr x_2‖ ^ 2) + ∑ x_1, ∑ x_2 ∈ range 5, ∑ b ∈ range 4, lQ x_2 b * lK (lW b) ‖x x_1 - ctr x_2‖ - 28 * ∑ x ∈ range 5, aFloor x + 28 * (28 * ykD)
    --> p3 : ∑ x_1, ∑ a ∈ range 5, ∑ b ∈ range 4, lQ a b * lK (lW b) ‖x x_1 - ctr a‖ - 28 * (lK 0 0 / 2) - lE / 2 ≤ ∑ i, ∑ j < i, lK 0 ‖x i - x j‖
    simp only [sys_potential, W, vOne, sum_sub_distrib, sum_add_distrib, sum_neg_distrib]
    linarith only [p1, p2, p3]))
  --> pw : nucE - 1162 * ykD - 378 * lFloor - 14 * lK 0 0 - lE / 2 + 28 * ∑ a ∈ range 5, aFloor a + ∑ i, mean (fun x => vOne (x i)) ψ + (pairE ψ (fragV (ctr faAt) faGam faOff) / 2 + pairE ψ (fragV (ctr foAt) foGam foOff) / 2 + pairE ψ (fragV (ctr fbAt) fbGam fbOff) / 2) ≤ ∫ (x : Fin 28 → Space), Sys.potential x * ψ x ^ 2
  rw [energy_eq sys_regular.weight hψ.trial]
  --> ⊢ zLower ≤ ∑ i, (∫ (x : Config 28), gradSqOf i ψ x) / (2 * Sys.mass i) + ∫ (x : Fin 28 → Space), Sys.potential x * ψ x ^ 2
  simp only [show ∀ i, Sys.mass i = 1 from fun _ => rfl, mul_one]
  --> ⊢ zLower ≤ ∑ x, (∫ (x_1 : Config 28), gradSqOf x ψ x_1) / 2 + ∫ (x : Fin 28 → Space), Sys.potential x * ψ x ^ 2
  simp only [mean] at pw
  --> pw : (… + ∑ i, ∫ (x : Fin 28 → Space), vOne (x i) * ψ x ^ 2) + … ≤ …
  rw [sum_add_distrib, h1, show spinCount 28 14 0 = 14 from rfl, show spinCount 28 14 1 = 14 from rfl] at tot
  --> tot : ↑14 * -((∑ a ∈ range 5, oTh a) * cShift) * 1 - ∑ a ∈ range oNB, ∑ b ∈ range oNB, zF a b * spinRdm₁ 14 ψ 0 (cfun a) (cfun b) + (↑14 * -((∑ a ∈ range 5, oTh a) * cShift) * 1 - ∑ a ∈ range oNB, ∑ b ∈ range oNB, zF a b * spinRdm₁ 14 ψ 1 (cfun a) (cfun b)) ≤ ∑ x, (∫ (x_1 : Config 28), gradSqOf x ψ x_1) / 2 + ∑ x, ∫ (x_1 : Config 28), vOne (x_1 x) * ψ x_1 ^ 2
  simp only [faKK, foKK, fbKK] at sF
  push_cast at tot
  --> tot : 14 * -((∑ a ∈ range 5, oTh a) * cShift) * 1 - … + (14 * -((∑ a ∈ range 5, oTh a) * cShift) * 1 - …) ≤ …
  rw [zLower, zMu, sum_sub_distrib, ← sum_mul]
  --> ⊢ nucE - 1162 * ykD - 378 * lFloor - 14 * lK 0 0 - lE / 2 + 28 * (∑ x ∈ range 5, aFloor x - (∑ i ∈ range 5, oTh i) * cShift) - 2 * ∑ k ∈ range oNB, ∑ l ∈ range oNB, zM k l * oCM 10 k l - (faE + foE + fbE) / 2 ≤ …
  linarith only [pw, tot, sF, fa, fo, fb, fill 0, fill 1]

end S
end
end

-- Module Main
def Main.Facts : Prop :=
  ((-(325.651154 : ℝ)) ≤ (Numerics.«zLower»)) ∧
  ((Numerics.«uUpper») < (-(321.05843 : ℝ))) ∧
  True
theorem Facts.Base (h : _root_.Facts) : Base.Facts :=
  ⟨h.1, h.2.1, h.2.2.1, h.2.2.2.1, trivial⟩
theorem Facts.Upper (h : _root_.Facts) : Upper.Facts := …  -- left out, as it's much like another proof
theorem Facts.Rad (h : _root_.Facts) : Rad.Facts := …  -- left out, as it's much like another proof
theorem Facts.One (h : _root_.Facts) : One.Facts := …  -- left out, as it's much like another proof
theorem Facts.Ang (h : _root_.Facts) : Ang.Facts := …  -- left out, as it's much like another proof
theorem Facts.FragA (h : _root_.Facts) : FragA.Facts := …  -- left out, as it's much like another proof
theorem Facts.FragO (h : _root_.Facts) : FragO.Facts :=
  ⟨h.2.2.2.2.2.2.2.2.2.2.2.2.2.2.2.2.2.2.2.2.2.2.2.2.2.2.2.2.2.2.2.2.2.2.2.2.2.2.1, h.2.2.2.2.2.2.2.2.2.2.2.2.2.2.2.2.2.2.2.2.2.2.2.2.2.2.2.2.2.2.2.2.2.2.2.2.2.2.2.1, h.2.2.2.2.2.2.2.2.2.2.2.2.2.2.2.2.2.2.2.2.2.2.2.2.2.2.2.2.2.2.2.2.2.2.2.2.2.2.2.2.1, h.2.2.2.2.2.2.2.2.2.2.2.2.2.2.2.2.2.2.2.2.2.2.2.2.2.2.2.2.2.2.2.2.2.2.2.2.2.2.2.2.2.1, h.2.2.2.2.2.2.2.2.2.2.2.2.2.2.2.2.2.2.2.2.2.2.2.2.2.2.2.2.2.2.2.2.2.2.2.2.2.2.2.2.2.2.1, h.2.2.2.2.2.2.2.2.2.2.2.2.2.2.2.2.2.2.2.2.2.2.2.2.2.2.2.2.2.2.2.2.2.2.2.2.2.2.2.2.2.2.2.1, h.2.2.2.2.2.2.2.2.2.2.2.2.2.2.2.2.2.2.2.2.2.2.2.2.2.2.2.2.2.2.2.2.2.2.2.2.2.2.2.2.2.2.2.2.1, h.2.2.2.2.2.2.2.2.2.2.2.2.2.2.2.2.2.2.2.2.2.2.2.2.2.2.2.2.2.2.2.2.2.2.2.2.2.2.2.2.2.2.2.2.2.1, trivial⟩
theorem Facts.FragB (h : _root_.Facts) : FragB.Facts :=
  ⟨h.2.2.2.2.2.2.2.2.2.2.2.2.2.2.2.2.2.2.2.2.2.2.2.2.2.2.2.2.2.2.2.2.2.2.2.2.2.2.2.2.2.2.2.2.2.2.1, h.2.2.2.2.2.2.2.2.2.2.2.2.2.2.2.2.2.2.2.2.2.2.2.2.2.2.2.2.2.2.2.2.2.2.2.2.2.2.2.2.2.2.2.2.2.2.2.1, h.2.2.2.2.2.2.2.2.2.2.2.2.2.2.2.2.2.2.2.2.2.2.2.2.2.2.2.2.2.2.2.2.2.2.2.2.2.2.2.2.2.2.2.2.2.2.2.2.1, h.2.2.2.2.2.2.2.2.2.2.2.2.2.2.2.2.2.2.2.2.2.2.2.2.2.2.2.2.2.2.2.2.2.2.2.2.2.2.2.2.2.2.2.2.2.2.2.2.2.1, h.2.2.2.2.2.2.2.2.2.2.2.2.2.2.2.2.2.2.2.2.2.2.2.2.2.2.2.2.2.2.2.2.2.2.2.2.2.2.2.2.2.2.2.2.2.2.2.2.2.2.1, h.2.2.2.2.2.2.2.2.2.2.2.2.2.2.2.2.2.2.2.2.2.2.2.2.2.2.2.2.2.2.2.2.2.2.2.2.2.2.2.2.2.2.2.2.2.2.2.2.2.2.2.1, h.2.2.2.2.2.2.2.2.2.2.2.2.2.2.2.2.2.2.2.2.2.2.2.2.2.2.2.2.2.2.2.2.2.2.2.2.2.2.2.2.2.2.2.2.2.2.2.2.2.2.2.2.1, h.2.2.2.2.2.2.2.2.2.2.2.2.2.2.2.2.2.2.2.2.2.2.2.2.2.2.2.2.2.2.2.2.2.2.2.2.2.2.2.2.2.2.2.2.2.2.2.2.2.2.2.2.2.1, trivial⟩
theorem Facts.Lower (h : _root_.Facts) : Lower.Facts := …  -- left out, as it's much like another proof
theorem Facts.Main (h : _root_.Facts) : Main.Facts :=
  ⟨h.2.2.2.2.2.2.2.2.2.2.2.2.2.2.2.2.2.2.2.2.2.2.2.2.2.2.2.2.2.2.2.2.2.2.2.2.2.2.2.2.2.2.2.2.2.2.2.2.2.2.2.2.2.2.2.2.2.2.2.2.2.2.2.2.1, h.2.2.2.2.2.2.2.2.2.2.2.2.2.2.2.2.2.2.2.2.2.2.2.2.2.2.2.2.2.2.2.2.2.2.2.2.2.2.2.2.2.2.2.2.2.2.2.2.2.2.2.2.2.2.2.2.2.2.2.2.2.2.2.2.2.1, trivial⟩
section
theorem main : Facts → Claim (-325.651154) ∧ ¬Claim (-321.05843) := fun h =>
  ⟨le_trans h.Main.1 (S.lower h.Base h.Rad h.One h.Ang h.FragA h.FragO h.FragB h.Lower),
    not_le.2 (lt_of_le_of_lt (S.Up.upper h.Upper h.Base) h.Main.2.1)⟩
end
```
